# The first excited Efimov trimer: bounds proved in Lean

## Problem

I want a rigorous lower bound on the energy of the first excited Efimov state of three identical bosons. Each pair has the Pöschl–Teller potential −2/cosh²(r), and the kinetic energy is the sum of p²/2 over the particles, with ħ = 1. At exactly this depth a pair has an infinite scattering length and no bound state, while three particles have infinitely many, whose energies approach 0 in ratios of about 515. I mean the second level among the states that are invariant under all rotations and reflections, with the centre of mass at rest. It is symmetric in the particles of its own accord, so no such symmetry is imposed. The known value, from my own variational calculation with explicitly correlated Gaussians, is -0.000264594. The lowest level is at -0.134711.

Please use the hyperspherical adiabatic approach. I want the tightest bound that this approach can give.

## Result

The exact value is -0.00026459365826170702518658422652357644897984744921791331388031448541356165257… The proved lower and upper bounds agree to 109 decimal places. The bounds differ by 8.5e-107 of the size of the lower one. The known value quoted above is only approximate. The proof may go beyond the method asked for, which alone could give a much weaker bound.

## The claim in Lean 4

```lean
import Mathlib

open MeasureTheory

abbrev Space := EuclideanSpace ℝ (Fin 3)

/-- The depth of the pair potential. -/
noncomputable def depth : ℝ := 2

/-- The level, counted from 0. -/
abbrev level : ℕ := 1

/-- The kinetic energy with the centre of mass at rest. Here `x` has the positions of `N` particles
relative to one more, whose mass is `m`. -/
noncomputable def kinetic {N : ℕ} (mass : Fin N → ℝ) (m : ℝ) (ψ : (Fin N → Space) → ℝ)
    (x : Fin N → Space) : ℝ :=
  let d (i : Fin N) (k : Fin 3) := fderiv ℝ ψ x (Pi.single i (EuclideanSpace.single k 1))
  ∑ k, ((∑ i, d i k ^ 2 / (2 * mass i)) + (∑ i, d i k) ^ 2 / (2 * m))

noncomputable def force (r : Space) : ℝ := -depth / Real.cosh ‖r‖ ^ 2

/-- Here `x` has the positions of two particles relative to the third. -/
noncomputable def energy (ψ : (Fin 2 → Space) → ℝ) : ℝ :=
  ∫ x, (kinetic (fun _ => 1) 1 ψ x + (force (x 0) + force (x 1) + force (x 0 - x 1)) * ψ x ^ 2)

/-- Any `n + 1` states of `sector` have a combination of energy at least `E`. By the min–max
principle, this says that the sector's level `n`, counted from 0, is at least `E`. If the sector has
no such bound level, its threshold for breaking up takes that place. -/
def LevelAtLeast (sector : ((Fin 2 → Space) → ℝ) → Prop) (n : ℕ) (E : ℝ) : Prop :=
  ∀ φ : Fin (n + 1) → (Fin 2 → Space) → ℝ,
    (∀ a, ContDiff ℝ (⊤ : ℕ∞) (φ a) ∧ HasCompactSupport (φ a) ∧ sector (φ a)) →
    ∃ c : Fin (n + 1) → ℝ, c ≠ 0 ∧
      E * (∫ x, (∑ a, c a * φ a x) ^ 2) ≤ energy fun x => ∑ a, c a * φ a x

def IsScalar (ψ : (Fin 2 → Space) → ℝ) : Prop := ∀ (R : Space ≃ₗᵢ[ℝ] Space) x, ψ (R ∘ x) = ψ x

def Claim (bound : ℝ) : Prop :=
  LevelAtLeast IsScalar level bound
```

## Numerical facts

These assertions were checked in ball arithmetic. The proof assumes them, as the proposition `Facts` about exact real numbers, with their definitions in the namespace `Numerics`. A body of `...` stands for an array in the certificate.

```python
bits = 576
strength = real(2)

# No more than cuts() levels lie below this energy, by the hyperspherical adiabatic bound.
ceiling = -0.000022201500030
lower = -0.00026459365826170702518658422652357644897984744921791331388031448541356165257485831183970271487638082038755775199

# Trial function s has about this energy, and puts a level between upper(s) and upper(s + 1).
def centre(s: Nat) -> Real:
    return -0.134711445064 if s == 0 else -0.000264593658261707025186…(117 characters)
def upper(s: Nat) -> Real:
    return -1000.0 if s == 0 else -0.1347113061 if s == 1 else -0.000264593658261707025186…(115 characters)

def ch(x: Real) -> Real:
    return (exp(x) + exp(-x)) / 2
def sh(x: Real) -> Real:
    return (exp(x) - exp(-x)) / 2

# ---- 1. On each shell of squared hyperradius t, the hyperangular operator is at least b + U t - sigma P0. ----

def shells() -> Nat: ...
def st(j: Nat) -> Real: ...
def sb(j: Nat) -> Real: ...
def sU(j: Nat) -> Real: ...
def sigma(j: Nat) -> Real: ...
def sm(j: Nat) -> Real: ...
def mu(j: Nat) -> Real: ...
def nu(j: Nat) -> Real: ...
def sc(j: Nat) -> Real: ...
def se(j: Nat) -> Real: ...
def pace(j: Nat) -> Real: ...
def flare(j: Nat) -> Real: ...
def cells(j: Nat) -> Nat: ...
def gn(j: Nat, w: Nat) -> Nat: ...
def gc(j: Nat, w: Nat, k: Nat) -> Real: ...
def ga(j: Nat, w: Nat, k: Nat) -> Real: ...

def spot(j: Nat, i: Nat) -> Real:
    return (exp(i * pace(j) + (i * flare(j)) ** 6) - 1) ** 2
def mix(j: Nat, w: Nat, o: Nat, s: Real) -> Real:
    return sum(gc(j, w, k) * ga(j, w, k) ** o * exp(-ga(j, w, k) * s) for k in range(gn(j, w)))
def well(s: Real) -> Real:
    return strength / ch(sqrt(s)) ** 2
def top(j: Nat, h: Real) -> Real:
    y = max(0, (sqrt(3 * (st(j) - h)) - sqrt(h)) / 2) ** 2
    return 3 * sc(j) + mix(j, 0, 0, y) + mix(j, 0, 0, max(0, 3 / 2 * st(j) - h - y))

def shell(j: Nat) -> Nat:
    @table(cells(j) + 1)
    def S(i: Nat) -> Real:
        return spot(j, i)
    @table(cells(j) + 1)
    def W(i: Nat) -> Real:
        return well(S(i))
    @table(2, cells(j) + 1, max(gn(j, 0), gn(j, 1)))
    def X(w: Nat, i: Nat, k: Nat) -> Real:
        return exp(-ga(j, w, k) * S(i))
    @table(2, 5, max(gn(j, 0), gn(j, 1)))
    def Y(w: Nat, o: Nat, k: Nat) -> Real:
        return gc(j, w, k) * ga(j, w, k) ** o
    @table(2, 5, cells(j) + 1)
    def F(w: Nat, o: Nat, i: Nat) -> Real:
        return sum(Y(w, o, k) * X(w, i, k) for k in range(gn(j, w)))
    def lap(w: Nat, t: Real, e: Real, b: Real, i: Nat) -> Real:
        return (6 * t - 12 * e * S(i)) * F(w, 1, i) - 4 * S(i) * (t - e * S(i)) * F(w, 2, i) - b * F(w, 0, i)
    def low(w: Nat, t: Real, e: Real, b: Real, i: Nat, A: Real, B: Real) -> Real:
        K = (32 * e + abs(b)) * F(w, 2, i) + 14 * t * F(w, 3, i) + 4 * e * S(i + 1) ** 2 * F(w, 4, i)
        return min(lap(w, t, e, b, i) + A, lap(w, t, e, b, i + 1) + B) - K * (S(i + 1) - S(i)) ** 2 / 8
    def fadC(most: Real, t: Real, e: Real, b: Real, i: Nat) -> Real:
        return e * sigma(j) / 3 + mu(j) * (e * S(i) - t / 2) - b * sc(j) - t * W(i) * (most + F(0, 0, i))
    def fad(most: Real, t: Real, e: Real, b: Real, i: Nat) -> Real:
        return low(0, t, e, b, i, fadC(most, t, e, b, i), fadC(most, t, e, b, i + 1))
    def harC(t: Real, i: Nat) -> Real:
        return 4 * sm(j) - sigma(j) * (sc(j) + F(0, 0, i)) + nu(j) * (S(i) - t / 2)
    def face(most: Real, least: Real, t: Real, i: Nat) -> Real:
        har = low(1, t, 1, 0, i, harC(t, i), harC(t, i + 1))
        flux = 12 * (S(i + 1) * t - S(i) ** 2) * max(F(1, 1, i) - se(j), se(j) - F(1, 1, i + 1)) ** 2
        return min(fad(most, t, 1, sb(j) + sU(j) * t, i), min(har, har * (least ** 2 - sm(j)) - flux))
    def inner(i: Nat) -> Real:
        most = top(j, S(i + 1))
        least = 3 * sc(j) + F(0, 0, i + 1) + 2 * mix(j, 0, 0, (3 / 2 * st(j + 1) - S(i)) / 2)
        return min(min(least - 1, most + F(0, 0, i + 1)), min(face(most, least, st(j), i), face(most, least, st(j + 1), i)))
    def outer(i: Nat) -> Real:
        most = top(j, S(i + 1))
        return min(fad(most, st(j), 1, sU(j) * st(j), i), fad(most, 1, 0, sU(j), i))
    return 1 if all(0 <= (inner(i) if j < shells() else outer(i)) for i in range(cells(j))) else 0

last = shells()
assert all(0 <= gc(j, w, k) and 0 <= ga(j, w, k) for j in range(last + 1) for w in range(2) for k in range(gn(j, w)))
assert all(st(j + 1) < spot(j, cells(j)) and 0 <= st(j) and 0 <= sigma(j) and 0 <= sm(j) and sm(j) <= 1 for j in range(last))
assert 0 <= st(last) and 0 < sc(last) and sU(last) <= 0 and sigma(last) == 0 and mu(last) == 0 and sb(last) == 0
assert 8 * mix(last, 0, 1, spot(last, cells(last)) / 2) + well(spot(last, cells(last))) * (3 * (sc(last) + mix(last, 0, 0, 0))) + sU(last) * sc(last) <= 0
def harmonic(j: Nat) -> Nat: ...
assert all(0 < harmonic(j) or shell(j) == 1 for j in range(last + 1))

# ---- 2. Riccati fields for the two hyperradial curves. The lower curve's field may jump up at the cuts. ----

def steps() -> Nat: ...
def radius(j: Nat) -> Real: ...
def within(j: Nat) -> Nat: ...
def field(w: Nat, j: Nat) -> Real: ...
def slope(w: Nat, j: Nat) -> Real: ...
def cut(a: Nat) -> Nat: ...
def which(j: Nat) -> Nat: ...
def cuts() -> Nat:
    return 2

def riccati(w: Nat, j: Nat, r: Real) -> Real:
    P = field(w, j) + slope(w, j) * (r - radius(j))
    return r * slope(w, j) + 4 * P + P ** 2
def room(w: Nat, j: Nat) -> Real:
    return sb(within(j)) - w * sigma(within(j)) + (sU(within(j)) - ceiling) * radius(j) ** 2
def arrival(w: Nat, j: Nat) -> Real:
    return field(w, j) + slope(w, j) * (radius(j + 1) - radius(j))

assert radius(0) == 0 and within(steps()) == last and all(slope(w, steps()) == 0 for w in range(2))
assert all(within(j) <= last and st(within(j)) <= radius(j) ** 2 and ceiling <= sU(within(j))
           and all(riccati(w, j, radius(j)) <= room(w, j) for w in range(2)) for j in range(steps() + 1))
assert all(radius(j) <= radius(j + 1) and (within(j) == last or radius(j + 1) ** 2 <= st(within(j) + 1))
           and all(riccati(w, j, radius(j + 1)) <= room(w, j) for w in range(2)) and field(0, j + 1) <= arrival(0, j)
           and (field(1, j + 1) <= arrival(1, j) or which(j) < cuts() and cut(which(j)) == j + 1) for j in range(steps()))

# ---- 3. Trial functions for the Temple-Lehmann inequality, in Tucker form in perimetric coordinates. ----

trials = 2
# The last row of size has the largest of each.
def size(s: Nat, k: Nat) -> Nat: ...
def knob(s: Nat, k: Nat) -> Real: ...
def chart(s: Nat, k: Nat) -> Real: ...
def reach(s: Nat, r: Nat, q: Nat) -> Nat: ...
def hint(s: Nat, w: Nat, i: Nat) -> Real: ...
def word(i: Nat) -> Nat: ...
def pool(s: Nat, w: Nat, k: Nat) -> Nat: ...

def terms(s: Nat) -> Nat:
    return size(s, 0)
def degree(s: Nat) -> Nat:
    return size(s, 1)
def rank(s: Nat) -> Nat:
    return size(s, 2)
def nodes(s: Nat) -> Nat:
    return size(s, 3)
def moments(s: Nat) -> Nat:
    return size(s, 4)
def scale(s: Nat) -> Real:
    return knob(s, 0)
def corner(s: Nat) -> Real:
    return knob(s, 1)
def zeta(s: Nat) -> Real:
    return knob(s, 2)
def eta(s: Nat) -> Real:
    return exp(knob(s, 3)) / 4
def slack(s: Nat) -> Real:
    return knob(s, 4)
# Here w = 0 is the real interval, and w = 1 is the ellipse.
def tau(s: Nat, w: Nat) -> Real:
    return w * knob(s, 5)
def height(s: Nat, w: Nat) -> Real:
    return knob(s, 6 + w)
def delta(s: Nat, w: Nat) -> Real:
    return knob(s, 8 + w)
def near(s: Nat, w: Nat, k: Nat) -> Real:
    return knob(s, 10 + 4 * w + k)
big = trials - 1
@table(trials)
def energy(s: Nat) -> Real:
    return centre(s)

# Long numbers are stored as planes of 32-bit words. The proof doesn't care how.
@table(40)
def place(l: Nat) -> Real:
    return real(2) ** (32 * l + 31)
@table(trials, 4)
def unit(s: Nat, w: Nat) -> Real:
    return 1 / real(2) ** pool(s, w, 3)
def number(s: Nat, w: Nat, i: Nat) -> Real:
    first = pool(s, w, 0) + i
    whole = word(first) // 2 + sum(word(first + (l + 1) * pool(s, w, 1)) * place(l) for l in range(pool(s, w, 2) - 1))
    return (whole if word(first) % 2 == 0 else -whole) * unit(s, w)
def angle(s: Nat, i: Nat) -> Real:
    return number(s, 0, i) if i < nodes(s) else 0
@table(trials, nodes(trials))
def weight(s: Nat, i: Nat) -> Real:
    return number(s, 1, i) if i < nodes(s) else 0
@table(trials, rank(trials), degree(trials))
def B0(s: Nat, j: Nat, k: Nat) -> Real:
    return number(s, 2, j * degree(s) + k) if j < rank(s) and k < degree(s) else 0
def sorted(s: Nat, hi: Nat, lo: Nat, total: Nat) -> Real:
    mid = total - hi - lo
    return number(s, 3, hi * (hi + 1) * (hi + 2) // 6 + mid * (mid + 1) // 2 + lo) if hi < rank(s) else 0
@table(trials, rank(trials), rank(trials), rank(trials))
def C(s: Nat, r: Nat, q: Nat, p: Nat) -> Real:
    return sorted(s, max(r, max(q, p)), min(r, min(q, p)), r + q + p)

# Chebyshev coefficients of derivatives.
@table(trials, rank(trials), degree(trials))
def B1(s: Nat, j: Nat, k: Nat) -> Real:
    return (1 if k == 0 else 2) * sum(l * B0(s, j, l) if k < l and (l + k) % 2 == 1 else 0 for l in range(degree(s)))
@table(trials, rank(trials), degree(trials))
def B2(s: Nat, j: Nat, k: Nat) -> Real:
    return (1 if k == 0 else 2) * sum(l * B1(s, j, l) if k < l and (l + k) % 2 == 1 else 0 for l in range(degree(s)))
@table(trials, terms(trials))
def chart1(s: Nat, k: Nat) -> Real:
    return (1 if k == 0 else 2) * sum(l * chart(s, l) if k < l and (l + k) % 2 == 1 else 0 for l in range(terms(s)))
@table(trials, terms(trials))
def chart2(s: Nat, k: Nat) -> Real:
    return (1 if k == 0 else 2) * sum(l * chart1(s, l) if k < l and (l + k) % 2 == 1 else 0 for l in range(terms(s)))

assert all(reach(s, r, q) <= rank(s) and all(p < reach(s, r, q) or C(s, r, q, p) == 0 for p in range(rank(s)))
           for s in range(trials) for r in range(rank(s)) for q in range(rank(s)))
assert all(sum(B0(s, j, k) * (-1) ** k for k in range(degree(s))) == 0 and sum(B1(s, j, k) * (-1) ** k for k in range(degree(s))) == 0
           for s in range(trials) for j in range(rank(s)))

# The map u = scale * sinh t(x) keeps the ellipse away from the poles of the potential.
grid = 1000
def half(s: Nat, o: Nat, t: Real, a: Real, b: Real, i: Nat) -> Real:
    def c(k: Nat) -> Real:
        return chart(s, k) if o == 0 else chart1(s, k)
    x = i * (2 * pi / grid)
    bend = sum(abs(c(k) * k ** 2) * (abs(a * ch(k * t)) + abs(b * sh(k * t))) for k in range(terms(s)))
    return sum(c(k) * (a * ch(k * t) * cos(k * x) - b * sh(k * t) * sin(k * x)) for k in range(terms(s))) + bend * (2 * pi / grid) ** 2 / 8

assert all(0 <= height(s, w) and height(s, w) < pi / 2 and 0 < delta(s, w)
           and all(half(s, 0, tau(s, w), 0, 1, i) <= height(s, w) for i in range(grid + 1))
           and all(half(s, 0, tau(s, w), 0, -1, i) <= height(s, w) for i in range(grid + 1))
           and all(half(s, 0, tau(s, w), -1, 1, i) <= pi / 2 for i in range(grid + 1))
           and all(half(s, 0, tau(s, w), -1, -1, i) <= pi / 2 for i in range(grid + 1))
           and all(half(s, 1, tau(s, w), 1, 0, i) <= -delta(s, w) for i in range(grid + 1))
           and 0 < near(s, w, 0) and 0 <= near(s, w, 1) and near(s, w, 2) + near(s, w, 1) * near(s, w, 3) <= pi
           and near(s, w, 0) <= cos(near(s, w, 2) + near(s, w, 1) * near(s, w, 3)) and near(s, w, 0) * ch(near(s, w, 3)) <= sh(near(s, w, 3))
           and all(half(s, 0, tau(s, w), -near(s, w, 1), 1, i) <= near(s, w, 2) for i in range(grid + 1))
           and all(half(s, 0, tau(s, w), -near(s, w, 1), -1, i) <= near(s, w, 2) for i in range(grid + 1))
           and sum(abs(chart(s, k)) * ch(k * tau(s, w)) for k in range(terms(s))) <= 32 for s in range(trials) for w in range(2))
assert all(0 < tau(s, 1) and 0 < scale(s) and 1 <= scale(s) * delta(s, 0) and sum(chart(s, k) for k in range(terms(s))) == 0
           and 0 < corner(s) and 0 < zeta(s) and scale(s) * ch(corner(s)) <= pi and zeta(s) <= cos(scale(s) * ch(corner(s)))
           and zeta(s) <= scale(s) * (corner(s) * cos(height(s, 1))) for s in range(trials))

# The quadrature rule is Gauss's, with one more node at u = 0.
@table(trials, nodes(trials), moments(trials))
def T(s: Nat, i: Nat, k: Nat) -> Real:
    return cos(k * angle(s, i))
@table(trials, nodes(trials))
def gauss(s: Nat, i: Nat) -> Real:
    return weight(s, i) * (1 - cos(angle(s, i)))
def mass(s: Nat) -> Real:
    return log((2 + eta(s)) / eta(s))

assert all(eta(s) * (mass(s) + 1) <= slack(s) and sum(abs(weight(s, i)) for i in range(nodes(s))) <= mass(s) + 1
           and sum(abs(gauss(s, i)) for i in range(nodes(s))) <= 3 and abs(mass(s) - sum(weight(s, i) for i in range(nodes(s)))) <= slack(s)
           and all(abs((0 if k == 1 else (1 + (-1) ** k) / (1 - real(k) ** 2)) - sum(gauss(s, i) * T(s, i, k) for i in range(nodes(s)))) <= slack(s)
                   for k in range(moments(s))) for s in range(trials))

@table(trials, 3, nodes(trials))
def tt(s: Nat, o: Nat, i: Nat) -> Real:
    return sum((chart(s, k) if o == 0 else chart1(s, k) if o == 1 else chart2(s, k)) * T(s, i, k) for k in range(terms(s)))
@table(trials, 3, 2)
def tB(s: Nat, o: Nat, w: Nat) -> Real:
    return sum(abs(chart(s, k) if o == 0 else chart1(s, k) if o == 1 else chart2(s, k)) * ch(k * tau(s, w)) for k in range(terms(s)))
@table(trials, nodes(trials))
def uu(s: Nat, i: Nat) -> Real:
    return scale(s) * sh(tt(s, 0, i))
@table(trials, nodes(trials))
def W1(s: Nat, i: Nat) -> Real:
    return gauss(s, i) * (-scale(s) * ch(tt(s, 0, i)) * tt(s, 1, i))
@table(trials, nodes(trials))
def W2(s: Nat, i: Nat) -> Real:
    return weight(s, i) * (tB(s, 1, 0) * (1 / delta(s, 0) + 1 - cos(angle(s, i))))
@table(trials, nodes(trials), nodes(trials))
def pair(s: Nat, i: Nat, j: Nat) -> Real:
    return strength / ch(uu(s, i) + uu(s, j)) ** 2

# The basis functions f at the nodes, then u f' and (u f')'.
@table(trials, nodes(trials), rank(trials))
def e0(s: Nat, i: Nat, j: Nat) -> Real:
    return sum(B0(s, j, k) * T(s, i, k) for k in range(degree(s)))
@table(trials, nodes(trials), rank(trials))
def d1(s: Nat, i: Nat, j: Nat) -> Real:
    return sum(B1(s, j, k) * T(s, i, k) for k in range(degree(s)))
@table(trials, nodes(trials))
def hh(s: Nat, i: Nat) -> Real:
    return sh(tt(s, 0, i)) / ch(tt(s, 0, i)) * (1 / tt(s, 1, i))
@table(trials, nodes(trials))
def sech(s: Nat, i: Nat) -> Real:
    return 1 / ch(tt(s, 0, i))
@table(trials, nodes(trials), rank(trials))
def e1(s: Nat, i: Nat, j: Nat) -> Real:
    return hh(s, i) * d1(s, i, j)
@table(trials, nodes(trials), rank(trials))
def e2(s: Nat, i: Nat, j: Nat) -> Real:
    d2 = sum(B2(s, j, k) * T(s, i, k) for k in range(degree(s)))
    inv = 1 / tt(s, 1, i)
    return (hh(s, i) * d2 + (sech(s, i) * sech(s, i) - hh(s, i) * tt(s, 2, i) * inv) * d1(s, i, j)) * (sech(s, i) * inv * (1 / scale(s)))

# The Chebyshev coefficients of u, from sinh's Taylor series, and of u and u^2 times the polynomials and their derivatives.
@table(trials, 64, 56 + 64 * terms(trials))
def power(s: Nat, N: Nat, k: Nat) -> Real:
    return ((1 if k == 0 else 0) if N == 0 else sum(chart(s, i) * (
        ((2 * power(s, N - 1, k + i) if k + i == 0 else power(s, N - 1, k + i)) if k + i < (N - 1) * terms(s) + 1 else 0)
        + ((2 * power(s, N - 1, k - i + (i - k)) if k - i + (i - k) == 0 else power(s, N - 1, k - i + (i - k))) if k - i + (i - k) < (N - 1) * terms(s) + 1 else 0))
        for i in range(terms(s))) / (4 if k == 0 else 2))
@table(trials, 56 + 64 * terms(trials))
def gamma(s: Nat, k: Nat) -> Real:
    return sum(scale(s) * (1 - (-1) ** N) / (2 * factorial(N)) * power(s, N, k) for N in range(64))
def side0(s: Nat, o: Nat, j: Nat, k: Nat) -> Real:
    def b(l: Nat) -> Real:
        return B0(s, j, l) if o == 0 else B1(s, j, l) if o == 1 else B2(s, j, l)
    return (2 * b(k) if k == 0 else b(k)) if k < degree(s) else 0
@table(trials, 3, rank(trials), 56 + degree(trials))
def uB(s: Nat, o: Nat, j: Nat, k: Nat) -> Real:
    return sum(gamma(s, i) * (side0(s, o, j, k + i) + side0(s, o, j, k - i + (i - k))) for i in range(56)) / (4 if k == 0 else 2)
def side1(s: Nat, o: Nat, j: Nat, k: Nat) -> Real:
    return (2 * uB(s, o, j, k) if k == 0 else uB(s, o, j, k)) if k < 56 + degree(s) else 0
@table(trials, 3, rank(trials), 112 + degree(trials))
def uuB(s: Nat, o: Nat, j: Nat, k: Nat) -> Real:
    return sum(gamma(s, i) * (side1(s, o, j, k + i) + side1(s, o, j, k - i + (i - k))) for i in range(56)) / (4 if k == 0 else 2)

# Bounds on u^d times the basis functions, and on their combinations when one variable is complex.
def gB(s: Nat, w: Nat) -> Real:
    return scale(s) * ch(tB(s, 0, w))
@table(trials, 2, 112 + degree(trials) + 64 * terms(trials))
def growth(s: Nat, w: Nat, k: Nat) -> Real:
    return ch(k * tau(s, w))
@table(trials, 2)
def miss(s: Nat, w: Nat) -> Real:
    return scale(s) * (tB(s, 0, w) ** 64 / factorial(64) * 2) + sum(abs(0 if k < 56 else gamma(s, k)) * growth(s, w, k) for k in range(56 + 64 * terms(s)))
@table(trials, 2, 3, 3, rank(trials))
def wn(s: Nat, w: Nat, d: Nat, o: Nat, j: Nat) -> Real:
    n0 = sum(abs(B0(s, j, k) if o == 0 else B1(s, j, k) if o == 1 else B2(s, j, k)) * growth(s, w, k) for k in range(degree(s)))
    n1 = sum(abs(uB(s, o, j, k)) * growth(s, w, k) for k in range(56 + degree(s)))
    n2 = sum(abs(uuB(s, o, j, k)) * growth(s, w, k) for k in range(56 + (56 + degree(s))))
    return n0 if d == 0 else n1 + miss(s, w) * n0 if d == 1 else n2 + miss(s, w) * n1 + gB(s, w) * (miss(s, w) * n0)
@table(trials, 2, 3, 3, rank(trials))
def eB(s: Nat, w: Nat, d: Nat, o: Nat, j: Nat) -> Real:
    c = 1 / near(s, w, 0)
    h = c * (1 / delta(s, w))
    return (wn(s, w, d, 0, j) if o == 0 else h * wn(s, w, d, 1, j) if o == 1
            else (h * wn(s, w, d, 2, j) + (c * c + h * tB(s, 2, w) * (1 / delta(s, w))) * wn(s, w, d, 1, j)) * (h * (1 / scale(s))))
@table(trials, rank(trials), rank(trials), 3, 3)
def partB(s: Nat, r: Nat, q: Nat, i: Nat, a: Nat) -> Real:
    return sum(abs(C(s, r, q, p)) * eB(s, 1, i, a, p) for p in range(rank(s))) if q <= r else 0
def J(s: Nat, i: Nat, j: Nat, k: Nat, a: Nat, b: Nat, c: Nat) -> Real:
    return sum((partB(s, r, q, i, a) if q <= r else partB(s, q, r, i, a)) * eB(s, 0, j, b, q) * eB(s, 0, k, c, r) for r in range(rank(s)) for q in range(rank(s)))

def vol(u: Real, v: Real, w: Real) -> Real:
    return (v + w) * (u + w) * (u + v)
def cf(u: Real, v: Real, w: Real) -> Real:
    return w * (u + v + w) + v * (u + v)
def mult(i: Nat, j: Nat, k: Nat) -> Nat:
    return ((3 if i == j else 6) if (i + k) % 2 == 1 or k < j else (1 if i == j else 3) if k == j else 0) if j <= i and (i + j) % 2 == 0 else 0

# This is x, but ball arithmetic drops the digits that are negligible beside c, which makes products faster.
def trim(x: Real, c: Real) -> Real:
    return x + c - c
def coarse(s: Nat, j: Nat) -> Real: ...
@table(trials, nodes(trials), 3, rank(trials))
def ee(s: Nat, i: Nat, a: Nat, j: Nat) -> Real:
    return trim(e0(s, i, j) if a == 0 else e1(s, i, j) if a == 1 else e2(s, i, j), coarse(s, j))

# One slice of the sum for <psi, (E - H) psi>, if its sums for the residual's and psi's squares obey the hints, and otherwise 2.
def slice(s: Nat, i: Nat) -> Real:
    n = rank(s)
    m = nodes(s)
    u = uu(s, i)
    @table(n, n, 3)
    def A0(r: Nat, q: Nat, a: Nat) -> Real:
        return sum(C(s, r, q, p) * ee(s, i, a, p) for p in range(reach(s, r, q))) if q <= r else 0
    @table(n, 3, n)
    def A(r: Nat, a: Nat, q: Nat) -> Real:
        return trim(A0(r, q, a) if q <= r else A0(q, r, a), coarse(s, 0))
    @table(m, n, 6)
    def Y(j: Nat, r: Nat, f: Nat) -> Real:
        return (0 if mult(i, j, j) == 0 else sum(A(r, f, q) * ee(s, j, 0, q) for q in range(n)) if f < 3
                else sum(A(r, f - 3, q) * ee(s, j, 1, q) for q in range(n)) if f < 5 else sum(A(r, 0, q) * ee(s, j, 2, q) for q in range(n)))
    @table(m, 5, n)
    def Z(j: Nat, f: Nat, r: Nat) -> Real:
        return 0 if mult(i, j, j) == 0 else trim(Y(j, r, 0) if f == 0 else Y(j, r, 2) + Y(j, r, 5) if f == 1
                else (u + uu(s, j)) * (uu(s, j) * Y(j, r, 2) + u * Y(j, r, 5) - Y(j, r, 4)) - (u * Y(j, r, 1) + uu(s, j) * Y(j, r, 3)) if f == 2
                else u * Y(j, r, 1) + uu(s, j) * Y(j, r, 3) if f == 3 else Y(j, r, 0) + Y(j, r, 1) + Y(j, r, 3), coarse(s, 0))
    @table(m, m)
    def P(j: Nat, k: Nat) -> Real:
        return 0 if mult(i, j, k) == 0 else sum(Z(j, 0, r) * ee(s, k, 0, r) for r in range(n))
    def residual(j: Nat, k: Nat) -> Real:
        v = uu(s, j)
        w = uu(s, k)
        return ((pair(s, j, k) + pair(s, i, k) + pair(s, i, j) + energy(s)) * vol(u, v, w) * P(j, k)
                + w * (u + v + w) * sum(Z(j, 1, r) * ee(s, k, 0, r) for r in range(n)) + sum(Z(j, 2, r) * ee(s, k, 0, r) for r in range(n))
                - sum(Z(j, 3, r) * ee(s, k, 1, r) for r in range(n)) - w * sum(Z(j, 4, r) * ee(s, k, 1, r) for r in range(n))
                + cf(w, u, v) * sum(Z(j, 0, r) * ee(s, k, 2, r) for r in range(n)))
    @table(m, m)
    def R(j: Nat, k: Nat) -> Real:
        return 0 if mult(i, j, k) == 0 else residual(j, k)
    S1 = sum(0 if mult(i, j, k) == 0 else mult(i, j, k) * (W1(s, i) * W1(s, j) * W1(s, k) * (R(j, k) * P(j, k))) for j in range(m) for k in range(m))
    S2 = sum(0 if mult(i, j, k) == 0 else mult(i, j, k) * (W2(s, i) * W2(s, j) * W2(s, k) * (R(j, k) * R(j, k))) for j in range(m) for k in range(m))
    S3 = sum(0 if mult(i, j, k) == 0 else mult(i, j, k) * (W1(s, i) * W1(s, j) * W1(s, k) * (vol(u, uu(s, j), uu(s, k)) * (P(j, k) * P(j, k))))
             for j in range(m) for k in range(m))
    return S1 if S2 <= hint(s, 0, i) and hint(s, 1, i) <= S3 else 2

@table(nodes(trials), trials)
def slices(i: Nat, s: Nat) -> Real:
    return slice(s, nodes(s) - 1 - i) if i < nodes(s) else 0
assert all(slices(i, s) < 2 for s in range(trials) for i in range(nodes(s)))

def resB(s: Nat, u: Real, v: Real, w: Real) -> Real:
    def K(a: Nat, b: Nat, c: Nat) -> Real:
        return J(s, 0, 0, 0, a, b, c)
    return ((3 * strength + abs(centre(s))) * vol(u, v, w) * K(0, 0, 0) + cf(u, v, w) * K(2, 0, 0) + cf(v, u, w) * K(0, 2, 0) + cf(w, u, v) * K(0, 0, 2)
            + (u * K(1, 0, 0) + v * K(0, 1, 0) + w * K(0, 0, 1) + (u + v) * K(1, 1, 0) + (u + w) * K(1, 0, 1) + (v + w) * K(0, 1, 1)))
def part(s: Nat, turn: Nat, P: Real) -> Real:
    def K(i: Nat, j: Nat, k: Nat, a: Nat, b: Nat, c: Nat) -> Real:
        return J(s, i, j, k, a, b, c) if turn == 0 else J(s, j, i, k, b, a, c) if turn == 1 else J(s, j, k, i, b, c, a)
    return (P * (K(2, 0, 0, 0, 0, 0) + K(1, 1, 0, 0, 0, 0) + K(1, 0, 1, 0, 0, 0) + K(0, 1, 1, 0, 0, 0))
            + abs(centre(s)) * (K(2, 1, 0, 0, 0, 0) + K(2, 0, 1, 0, 0, 0) + 2 / 3 * K(1, 1, 1, 0, 0, 0))
            + (K(1, 1, 0, 2, 0, 0) + K(1, 0, 1, 2, 0, 0) + K(0, 2, 0, 2, 0, 0) + K(0, 1, 1, 2, 0, 0) + K(0, 0, 2, 2, 0, 0))
            + (K(1, 0, 0, 1, 0, 0) + K(0, 1, 0, 0, 1, 1) + K(0, 0, 1, 0, 1, 1)))

# An upper bound on <(H - L) psi, (H - E) psi>, with the errors of the quadrature.
def lehmann(s: Nat, L: Real, E: Real) -> Real:
    q = exp(-tau(s, 1))
    K = moments(s)
    P = strength * (1 + 1 / cos(height(s, 1)) + scale(s) * ch(corner(s)) / zeta(s)) / zeta(s)
    M = part(s, 0, strength) + part(s, 1, P) + part(s, 2, P)
    err1 = 27 * (2 * (slack(s) + 2 * 3 * q ** K) / (1 - q)) * (gB(s, 1) * tB(s, 1, 1)) ** 3
    err2 = 3 * (2 * ((1 + 2 * K ** 2) * slack(s) + 2 * (mass(s) + 1) * q ** K) / (1 - q)) * (1 / delta(s, 0) * (mass(s) + 1) + 3) ** 2 * tB(s, 1, 0) ** 3 * (1 / delta(s, 0) + 1 + ch(tau(s, 1)))
    layer = (gB(s, 0) * tB(s, 1, 0)) ** 3 * (resB(s, gB(s, 0), gB(s, 0), gB(s, 0)) / gB(s, 0)) ** 2 * gB(s, 0) * exp(knob(s, 3) * (49 / 100)) * 200 ** 3
    square = sum(hint(s, 0, i) for i in range(nodes(s))) + err2 * M ** 2 + layer
    norm = sum(hint(s, 1, i) for i in range(nodes(s))) - err1 * vol(gB(s, 1), gB(s, 0), gB(s, 0)) * J(s, 0, 0, 0, 0, 0, 0) ** 2
    tilt = L + E - 2 * centre(s)
    return square + tilt * sum(slices(i, s) for i in range(nodes(s))) + abs(tilt) * (err1 * M * J(s, 0, 0, 0, 0, 0, 0)) - (centre(s) - L) * (E - centre(s)) * norm

assert all(upper(s) < centre(s) and centre(s) < upper(s + 1) and lehmann(s, upper(s), upper(s + 1)) < 0 for s in range(trials))
assert trials == 0 or lower < centre(big) and centre(big) < ceiling and lehmann(big, lower, ceiling) < 0

# ---- 4. For deep potentials, the inner shells use hyperspherical harmonics instead of a supersolution. ----
# These are the polynomials of degree below hN in x, y and z = -x - y, where a pair's squared distance is t (1 + x) / 2.

def knots() -> Nat: ...
def hN() -> Nat: ...
def hn() -> Nat: ...
def hd() -> Nat: ...
def hG() -> Nat: ...
def ea(i: Nat) -> Nat: ...
def eb(i: Nat) -> Nat: ...
def index(a: Nat, b: Nat) -> Nat: ...
def kt(j: Nat) -> Real: ...
def kk(j: Nat) -> Real: ...
def kb(j: Nat) -> Real: ...
def ks(j: Nat) -> Real: ...
def km(j: Nat) -> Real: ...
def cap(j: Nat) -> Real: ...
def kw(j: Nat, k: Nat) -> Real: ...
span = 2 * hN() + 2 * hd() + 2

# Averages of x^a y^b, and of x^a y^b z^c.
@table(span, span)
def mean(a: Nat, b: Nat) -> Real:
    return 1 if a + b == 0 else ((a * (a - 1) * mean(a - 1 - 1, b) if 0 < a else 0) + (b * (b - 1) * mean(a, b - 1 - 1) if 0 < b else 0)
                                 - (a * b * mean(a - 1, b - 1) if 0 < a else 0)) / ((a + b) * (a + b + 2))
@table(2 * hd(), span, span)
def mean3(c: Nat, a: Nat, b: Nat) -> Real:
    return mean(a, b) if c == 0 else -mean3(c - 1, a + 1, b) - mean3(c - 1, a, b + 1) if a + b + c < span else 0
@table(hd(), hd())
def expand(k: Nat, l: Nat) -> Real:
    return (1 if l == k else 0) if k < 2 else (2 * expand(k - 1, l - 1) if 0 < l else 0) - expand(k - 2, l)

# A polynomial above each pair's well, in powers, and averages with one and two factors of the sum W over pairs.
@table(knots(), hd())
def kv(j: Nat, l: Nat) -> Real:
    return sum(kw(j, k) * expand(k, l) for k in range(hd()))
def once(j: Nat, c: Nat, a: Nat, b: Nat) -> Real:
    return sum(kv(j, l) * (mean3(c, a + l, b) + mean3(c, a, b + l) + mean3(c + l, a, b)) for l in range(hd()))
@table(knots(), span, span)
def meanW(j: Nat, a: Nat, b: Nat) -> Real:
    return once(j, 0, a, b) if a + b + hd() < span else 0
@table(knots(), 2 * hN(), 2 * hN())
def meanWW(j: Nat, a: Nat, b: Nat) -> Real:
    return sum(kv(j, l) * (meanW(j, a + l, b) + meanW(j, a, b + l) + once(j, l, a, b)) for l in range(hd())) if a + b < 2 * hN() else 0
@table(hn(), hn())
def grand(i: Nat, j: Nat) -> Real:
    a = ea(j)
    b = eb(j)
    return 4 * ((a + b) * (a + b + 2) * mean(ea(i) + a, eb(i) + b) - a * (a - 1) * mean(ea(i) + (a - 1 - 1), eb(i) + b)
                - b * (b - 1) * mean(ea(i) + a, eb(i) + (b - 1 - 1)) + a * b * mean(ea(i) + (a - 1), eb(i) + (b - 1)))

# Orthonormal harmonics, shrunk a little: Chebyshev polynomials of the second kind in evenly spaced directions.
@table(hn(), hn())
def ortho(i: Nat, p: Nat) -> Real:
    n = ea(i) + eb(i)
    k = ea(p) + eb(p)
    y = sin(pi * eb(i) / (n + 1)) * 2 / sqrt(3)
    x = cos(pi * eb(i) / (n + 1)) + y / 2
    return (0.999999999 * (-1) ** ((n - k) // 2) * choose((n + k) // 2, k) * choose(k, ea(p)) * (2 * x) ** ea(p) * (2 * y) ** eb(p)
            if k <= n and (n + k) % 2 == 0 else 0)
@table(hn(), hn())
def overlap(j: Nat, p: Nat) -> Real:
    return sum(ortho(j, q) * mean(ea(p) + ea(q), eb(p) + eb(q)) for q in range(hn()))
@table(hG() + 2, hd() + 2)
def wave(i: Nat, k: Nat) -> Real:
    return cos(k * (pi - pi * i / (hG() + 1)))

@table(knots(), hd())
def kw1(j: Nat, k: Nat) -> Real:
    return (1 if k == 0 else 2) * sum(l * kw(j, l) if k < l and (l + k) % 2 == 1 else 0 for l in range(hd()))
@table(knots())
def kbend(j: Nat) -> Real:
    return sum(abs((1 if k == 0 else 2) * sum(l * kw1(j, l) if k < l and (l + k) % 2 == 1 else 0 for l in range(hd()))) for k in range(hd()))
@table(knots(), hG() + 2)
def value(j: Nat, i: Nat) -> Real:
    return sum(kw(j, k) * wave(i, k) for k in range(hd()))
def sag(j: Nat, i: Nat) -> Real:
    return kbend(j) * (wave(i + 1, 1) - wave(i, 1)) ** 2 / 8
@table(knots(), hn(), hn())
def coupling(j: Nat, i: Nat, l: Nat) -> Real:
    return sum(ortho(l, p) * meanW(j, ea(i) + ea(p), eb(i) + eb(p)) for p in range(hn()))
@table(knots())
def kgap(j: Nat) -> Real:
    return kk(j) * (4 * hN() * (hN() + 2)) - (sum(abs(kw(j, k)) for k in range(hd())) + 2 * cap(j)) - kb(j)
def share(h: Nat, t: Real) -> Real:
    return (t - kt(h - 1)) / (kt(h) - kt(h - 1))

assert (all(ea(i) + eb(i) < hN() for i in range(hn())) and 0 < hN()
        and all(index(a, b) < hn() and ea(index(a, b)) == a and eb(index(a, b)) == b for a in range(hN()) for b in range(hN() - a))
        and psd(hn(), lambda i, j: real(1 if i == j else 0) - sum(ortho(i, p) * overlap(j, p) for p in range(hn()))))
assert all(0 <= kt(j) and 0 <= kk(j) and 0 < kgap(j)
           and all(well(kt(j) / 2 * (1 + wave(i + e, 1))) + sag(j, i) <= value(j, i + e) and (wave(i + 1, 1) < -1 / 2 or value(j, i + e) + sag(j, i) <= cap(j))
                   for i in range(hG() + 1) for e in range(2))
           and psd(hn(), lambda p, q: kk(j) * grand(p, q) - meanW(j, ea(p) + ea(q), eb(p) + eb(q)) - kb(j) * mean(ea(p) + ea(q), eb(p) + eb(q))
                   + ks(j) * (mean(ea(p), eb(p)) * mean(ea(q), eb(q)))
                   - (meanWW(j, ea(p) + ea(q), eb(p) + eb(q)) - sum(coupling(j, p, l) * coupling(j, q, l) for l in range(hn()))) / kgap(j)) for j in range(knots()))
assert all(kt(h) < kt(h + 1) and kk(h) <= km(h) * (2 - km(h) * kt(h)) and kk(h + 1) <= km(h) * (2 - km(h) * kt(h + 1)) for h in range(knots() - 1))
assert all(harmonic(j) == 0 or j < last and harmonic(j) < knots() and kt(harmonic(j) - 1) <= st(j) and st(j + 1) <= kt(harmonic(j))
           and all(sb(j) + sU(j) * st(j + a) <= st(j + a) * (kb(harmonic(j) - 1) + share(harmonic(j), st(j + b)) * (kb(harmonic(j)) - kb(harmonic(j) - 1)))
                   and st(j + a) * (ks(harmonic(j) - 1) + share(harmonic(j), st(j + b)) * (ks(harmonic(j)) - ks(harmonic(j) - 1))) <= sigma(j)
                   for a in range(2) for b in range(2)) for j in range(last + 1))
```

The certificate's arrays, by value or by size: st: 287; sb: 287; sU: 287; sigma: 287; sm: 287; mu: 287; nu: 287; sc: 287; se: 287; pace: 287; flare: 287; cells: 287; shells = 286; gn: 287 × 2; gc: 287 × 2 × 42; ga: 287 × 2 × 42; knots = 0; hN = 1; hn = 1; hd = 1; hG = 1; ea = [0]; eb = [0]; index = [[0]]; kt: 0; kk: 0; kb: 0; ks: 0; km: 0; cap: 0; kw: 0 × 46; harmonic: 287; steps = 11633; radius: 11634; within: 11634; field: 2 × 11634; slope: 2 × 11634; cut = [3098, 5217, 0]; which: 11634; size = [[16, 42, 15, 54, 106], [12, 347, 231, 394, 786], [16, 347, 231, 394, 786]]; knob: 2 × 18; chart: 2 × 24; reach: 2 × 231 × 231; hint: 2 × 2 × 394; coarse: 2 × 231; pool: 2 × 4 × 4; word: 17390986.

## Proof

Comments that start with `-->` or `/->` are Lean's own output: what is new in the first goal and its hypotheses before the next tactic, apart from very long entries. In them, … is a subterm that hasn't changed since that goal or hypothesis was last shown.

```lean
/-! # Scalar functions depend only on the Gram matrix, in which the volume is flat -/
noncomputable section
namespace Efimov
open MeasureTheory Set Real
open scoped ENNReal InnerProductSpace

abbrev Cfg := Fin 2 → Space
abbrev R3 := ℝ × ℝ × ℝ

def gram (x : Cfg) : R3 := (‖x 0‖ ^ 2, ⟪x 0, x 1⟫_ℝ, ‖x 1‖ ^ 2)
def cone : Set R3 := {p | 0 < p.1 ∧ p.2.1 ^ 2 < p.1 * p.2.2}
def planar (a b c d : ℝ) : Cfg := ![!₂[a, b, 0], !₂[c, d, 0]]

lemma nsq (y : Space) : ‖y‖ ^ 2 = y 0 ^ 2 + y 1 ^ 2 + y 2 ^ 2 := by
  simp [EuclideanSpace.norm_sq_eq, Fin.sum_univ_three]

lemma inn (y z : Space) : ⟪y, z⟫_ℝ = y 0 * z 0 + y 1 * z 1 + y 2 * z 2 := by
  simp [PiLp.inner_apply, Fin.sum_univ_three, mul_comm]

lemma gram_planar (a b c d : ℝ) : gram (planar a b c d) = (a ^ 2 + b ^ 2, a * c + b * d, c ^ 2 + d ^ 2) := by
  simp only [gram, nsq, inn]; /-> ⊢ ((planar a b c d 0).ofLp 0 ^ 2 + (planar a b c d 0).ofLp 1 ^ 2 + (planar a b c d 0).ofLp 2 ^ 2, (planar a b c d 0).ofLp 0 * (planar a b c d 1).ofLp 0 + (planar a b c d 0).ofLp 1 * (planar a b c d 1).ofLp 1 + (planar a b c d 0).ofLp 2 * (planar a b c d 1).ofLp 2, (planar a b c d 1).ofLp 0 ^ 2 + (planar a b c d 1).ofLp 1 ^ 2 + (planar a b c d 1).ofLp 2 ^ 2) = … -/ simp [planar]

lemma cone_meas : MeasurableSet cone := by
  unfold cone; rw [ofPred_and]; /-> ⊢ MeasurableSet ({a | 0 < a.1} ∩ {a | a.2.1 ^ 2 < a.1 * a.2.2}) -/ apply MeasurableSet.inter <;> apply measurableSet_lt <;> fun_prop

lemma scalar_eq {F : Cfg → ℝ} (hF : IsScalar F) {x y : Cfg} (h : gram x = gram y) : F x = F y := by
  simp only [gram, Prod.mk.injEq, sq_eq_sq₀ (norm_nonneg _) (norm_nonneg _)] at h
  --> h : ‖x 0‖ = ‖y 0‖ ∧ ⟪x 0, x 1⟫_ℝ = ⟪y 0, y 1⟫_ℝ ∧ ‖x 1‖ = ‖y 1‖
  obtain ⟨h0, h1, h2⟩ := h
  --> h0 : ‖x 0‖ = ‖y 0‖;  h1 : ⟪x 0, x 1⟫_ℝ = ⟪y 0, y 1⟫_ℝ;  h2 : ‖x 1‖ = ‖y 1‖
  obtain ⟨R, hR⟩ : ∃ R : Space ≃ₗᵢ[ℝ] Space, R (x 0) = y 0 := ⟨_, Submodule.reflection_sub h0⟩
  have h3 : ‖R (x 1)‖ = ‖y 1‖ := by simpa using h2
  rw [← hF R, ← hF (ℝ ∙ (R (x 1) - y 1))ᗮ.reflection]
  --> ⊢ F (⇑(ℝ ∙ (R (x 1) - y 1))ᗮ.reflection ∘ ⇑R ∘ x) = F y
  congr 1
  --> ⊢ ⇑(ℝ ∙ (R (x 1) - y 1))ᗮ.reflection ∘ ⇑R ∘ x = y
  funext i
  --> i : Fin 2  ⊢ (⇑(ℝ ∙ (R (x 1) - y 1))ᗮ.reflection ∘ ⇑R ∘ x) i = y i
  fin_cases i
  --> ⊢ (⇑(ℝ ∙ (R (x 1) - y 1))ᗮ.reflection ∘ ⇑R ∘ x) ((fun i => i) ⟨0, ⋯⟩) = y ((fun i => i) ⟨0, ⋯⟩)
  · simp only [Function.comp, Fin.zero_eta, hR]
    --> ⊢ (ℝ ∙ (R (x 1) - y 1))ᗮ.reflection (y 0) = y 0
    apply Submodule.reflection_mem_subspace_eq_self
    --> ⊢ y 0 ∈ (ℝ ∙ (R (x 1) - y 1))ᗮ
    rw [Submodule.mem_orthogonal_singleton_iff_inner_left, inner_sub_right, ← h1, ← hR]
    --> ⊢ ⟪R (x 0), R (x 1)⟫_ℝ - ⟪x 0, x 1⟫_ℝ = 0
    simp
  --> ⊢ (⇑(ℝ ∙ (R (x 1) - y 1))ᗮ.reflection ∘ ⇑R ∘ x) ((fun i => i) ⟨1, ⋯⟩) = y ((fun i => i) ⟨1, ⋯⟩)
  · exact Submodule.reflection_sub h3

lemma lint_plane (t : ℝ) (H : ℝ → ℝ≥0∞) (hH : Measurable H) :
    ∫⁻ p : ℝ × ℝ, H (t + (p.1 ^ 2 + p.2 ^ 2)) = ENNReal.ofReal π * ∫⁻ b in Ioi t, H b := by
  have im : (fun r : ℝ => t + r ^ 2) '' Ioi 0 = Ioi t := by
    ext b
    --> b : ℝ  ⊢ b ∈ (fun r => t + r ^ 2) '' Ioi 0 ↔ b ∈ Ioi t
    constructor
    --> ⊢ b ∈ (fun r => t + r ^ 2) '' Ioi 0 → b ∈ Ioi t
    · rintro ⟨r, hr, rfl⟩; have := pow_pos (mem_Ioi.1 hr) 2; /-> r : ℝ;  hr : r ∈ Ioi 0;  this : 0 < r ^ 2  ⊢ (fun r => t + r ^ 2) r ∈ Ioi t -/ simpa using this
    --> ⊢ b ∈ Ioi t → b ∈ (fun r => t + r ^ 2) '' Ioi 0
    · intro hb
      --> hb : b ∈ Ioi t
      exact ⟨√(b - t), by simpa using hb, by simp [sq_sqrt (sub_pos.2 (mem_Ioi.1 hb)).le]⟩
  rw [← lintegral_comp_polarCoord_symm, ← im,
    lintegral_image_eq_lintegral_abs_deriv_mul (f' := fun r => 2 * r) measurableSet_Ioi
      (fun r _ => by simpa using ((hasDerivAt_pow 2 r).const_add t).hasDerivWithinAt)
      (fun a ha b hb h => by simpa [sq_eq_sq₀ (mem_Ioi.1 ha).le (mem_Ioi.1 hb).le] using h)]
  --> ⊢ ∫⁻ (p : ℝ × ℝ) in polarCoord.target, ENNReal.ofReal p.1 • H (t + ((↑polarCoord.symm p).1 ^ 2 + (↑polarCoord.symm p).2 ^ 2)) = ENNReal.ofReal π * ∫⁻ (x : ℝ) in Ioi 0, ENNReal.ofReal |2 * x| * H (t + x ^ 2)
  simp only [polarCoord_symm_apply, mul_pow, ← mul_add, cos_sq_add_sin_sq, mul_one, polarCoord_target, smul_eq_mul]
  --> ⊢ ∫⁻ (p : ℝ × ℝ) in Ioi 0 ×ˢ Ioo (-π) π, ENNReal.ofReal p.1 * H (t + p.1 ^ 2) = …
  rw [Measure.volume_eq_prod, setLIntegral_prod _ (by fun_prop), ← lintegral_const_mul' _ _ (by simp)]
  --> ⊢ ∫⁻ (x : ℝ) in Ioi 0, ∫⁻ (y : ℝ) in Ioo (-π) π, ENNReal.ofReal (x, y).1 * H (t + (x, y).1 ^ 2) = ∫⁻ (a : ℝ) in Ioi 0, ENNReal.ofReal π * (ENNReal.ofReal |2 * a| * H (t + a ^ 2))
  refine setLIntegral_congr_fun measurableSet_Ioi fun r hr => ?_
  --> r : ℝ;  hr : r ∈ Ioi 0
  --> ⊢ ∫⁻ (y : ℝ) in Ioo (-π) π, ENNReal.ofReal (r, y).1 * H (t + (r, y).1 ^ 2) = ENNReal.ofReal π * (ENNReal.ofReal |2 * r| * H (t + r ^ 2))
  have hr : 0 < r := hr
  simp only [lintegral_const, Measure.restrict_apply_univ, Real.volume_Ioo]
  --> ⊢ ENNReal.ofReal r * H (t + r ^ 2) * ENNReal.ofReal (π - -π) = …
  rw [abs_of_pos (by positivity), show π - -π = 2 * π by ring, ENNReal.ofReal_mul two_pos.le, ENNReal.ofReal_mul two_pos.le]
  --> ⊢ ENNReal.ofReal r * H (t + r ^ 2) * (ENNReal.ofReal 2 * ENNReal.ofReal π) = ENNReal.ofReal π * (ENNReal.ofReal 2 * ENNReal.ofReal r * H (t + r ^ 2))
  ring

lemma lint_space (H : ℝ × ℝ → ℝ≥0∞) (hH : Measurable H) :
    ∫⁻ y : Space, H (y 0, ‖y‖ ^ 2) = ENNReal.ofReal π * ∫⁻ t, ∫⁻ b in Ioi (t ^ 2), H (t, b) := by
  have m : MeasurePreserving (fun y : Space => ((y 0, y 1, y 2) : R3)) :=
    (((MeasurePreserving.id (volume : Measure ℝ)).prod (volume_preserving_finTwoArrow ℝ)).comp
      (volume_preserving_piFinSuccAbove (fun _ : Fin 3 => ℝ) 0)).comp (PiLp.volume_preserving_ofLp (Fin 3))
  have := m.lintegral_comp (f := fun p => H (p.1, p.1 ^ 2 + (p.2.1 ^ 2 + p.2.2 ^ 2))) (by fun_prop)
  --> this : ∫⁻ (a : Space), H ((a.ofLp 0, a.ofLp 1, a.ofLp 2).1, (a.ofLp 0, a.ofLp 1, a.ofLp 2).1 ^ 2 + ((a.ofLp 0, a.ofLp 1, a.ofLp 2).2.1 ^ 2 + (a.ofLp 0, a.ofLp 1, a.ofLp 2).2.2 ^ 2)) ∂volume = ∫⁻ (b : ℝ × ℝ × ℝ), H (b.1, b.1 ^ 2 + (b.2.1 ^ 2 + b.2.2 ^ 2)) ∂volume
  simp only [nsq, add_assoc]
  --> ⊢ ∫⁻ (y : Space), H (y.ofLp 0, y.ofLp 0 ^ 2 + (y.ofLp 1 ^ 2 + y.ofLp 2 ^ 2)) = …
  rw [this, Measure.volume_eq_prod, lintegral_prod _ (by fun_prop), ← lintegral_const_mul' _ _ (by simp)]
  --> ⊢ ∫⁻ (x : ℝ) (y : ℝ × ℝ), H ((x, y).1, (x, y).1 ^ 2 + ((x, y).2.1 ^ 2 + (x, y).2.2 ^ 2)) = ∫⁻ (a : ℝ), ENNReal.ofReal π * ∫⁻ (b : ℝ) in Ioi (a ^ 2), H (a, b)
  exact lintegral_congr fun t => lint_plane (t ^ 2) (fun b => H (t, b)) (by fun_prop)

lemma lint_radial (K : ℝ → ℝ≥0∞) (hK : Measurable K) :
    ∫⁻ y : Space, K (‖y‖ ^ 2) = ENNReal.ofReal π * ∫⁻ b, ENNReal.ofReal (2 * √b) * K b := by
  rw [lint_space (fun p => K p.2) (by fun_prop)]
  --> ⊢ ENNReal.ofReal π * ∫⁻ (t : ℝ), ∫⁻ (b : ℝ) in Ioi (t ^ 2), K (t, b).2 = …
  congr 1
  --> ⊢ ∫⁻ (t : ℝ), ∫⁻ (b : ℝ) in Ioi (t ^ 2), K (t, b).2 = ∫⁻ (b : ℝ), ENNReal.ofReal (2 * √b) * K b
  simp only [← lintegral_indicator measurableSet_Ioi, indicator, mem_Ioi]
  --> ⊢ (∫⁻ (t : ℝ) (a : ℝ), if t ^ 2 < a then K a else 0) = ∫⁻ (b : ℝ), ENNReal.ofReal (2 * √b) * K b
  rw [lintegral_lintegral_swap]
  --> ⊢ (∫⁻ (y : ℝ) (x : ℝ), if x ^ 2 < y then K y else 0) = ∫⁻ (b : ℝ), ENNReal.ofReal (2 * √b) * K b
  · refine lintegral_congr fun b => ?_
    --> b : ℝ  ⊢ (∫⁻ (x : ℝ), if x ^ 2 < b then K b else 0) = ENNReal.ofReal (2 * √b) * K b
    have : ∀ t : ℝ, (if t ^ 2 < b then K b else 0) = (Ioo (-√b) √b).indicator (fun _ => K b) t := by
      intro t; /-> t : ℝ -/ simp only [indicator, mem_Ioo, Real.sq_lt]
    --> this : ∀ (t : ℝ), (if t ^ 2 < b then K b else 0) = (Ioo (-√b) √b).indicator (fun x => K b) t
    simp only [this, lintegral_indicator_const measurableSet_Ioo, Real.volume_Ioo]
    --> ⊢ K b * ENNReal.ofReal (√b - -√b) = ENNReal.ofReal (2 * √b) * K b
    rw [mul_comm]; congr 2; /-> ⊢ √b - -√b = 2 * √b -/ ring
  --> ⊢ AEMeasurable (Function.uncurry fun t a => if t ^ 2 < a then K a else 0) (volume.prod volume)
  · exact (Measurable.ite (measurableSet_lt (by fun_prop) (by fun_prop)) (by fun_prop) (by fun_prop)).aemeasurable

lemma lint_inner (x : Space) (hx : x ≠ 0) (G : R3 → ℝ≥0∞) (hG : Measurable G) :
    ∫⁻ y : Space, G (‖x‖ ^ 2, ⟪x, y⟫_ℝ, ‖y‖ ^ 2) =
      ENNReal.ofReal π * (ENNReal.ofReal (√(‖x‖ ^ 2))⁻¹ * ∫⁻ q, cone.indicator G (‖x‖ ^ 2, q)) := by
  have hp : 0 < ‖x‖ := norm_pos_iff.2 hx
  obtain ⟨R, hR⟩ : ∃ R : Space ≃ₗᵢ[ℝ] Space, R (EuclideanSpace.single 0 ‖x‖) = x :=
    ⟨_, Submodule.reflection_sub (by simp)⟩
  rw [← R.measurePreserving.lintegral_comp (by fun_prop)]
  --> ⊢ ∫⁻ (a : Space), G (‖x‖ ^ 2, ⟪x, R a⟫_ℝ, ‖R a‖ ^ 2) ∂volume = …
  have : ∀ y, ⟪x, R y⟫_ℝ = ‖x‖ * y 0 := fun y => by
    --> y : Space  ⊢ ⟪x, R y⟫_ℝ = ‖x‖ * y.ofLp 0
    conv_lhs => rw [← hR, R.inner_map_map, inn]
    --> ⊢ (EuclideanSpace.single 0 ‖x‖).ofLp 0 * y.ofLp 0 + (EuclideanSpace.single 0 ‖x‖).ofLp 1 * y.ofLp 1 + (EuclideanSpace.single 0 ‖x‖).ofLp 2 * y.ofLp 2 = ‖x‖ * y.ofLp 0
    simp
  simp only [this, R.norm_map]
  --> ⊢ ∫⁻ (a : Space), G (‖x‖ ^ 2, ‖x‖ * a.ofLp 0, ‖a‖ ^ 2) ∂volume = …
  have hI := hG.indicator cone_meas
  --> hI : Measurable (cone.indicator G)
  rw [lint_space (fun p => G (‖x‖ ^ 2, ‖x‖ * p.1, p.2)) (by fun_prop), Measure.volume_eq_prod,
    lintegral_prod _ (by fun_prop), sqrt_sq hp.le]
  --> ⊢ ENNReal.ofReal π * ∫⁻ (t : ℝ), ∫⁻ (b : ℝ) in Ioi (t ^ 2), G (‖x‖ ^ 2, ‖x‖ * (t, b).1, (t, b).2) = ENNReal.ofReal π * (ENNReal.ofReal ‖x‖⁻¹ * ∫⁻ (x_1 : ℝ) (y : ℝ), cone.indicator G (‖x‖ ^ 2, x_1, y))
  congr 1
  --> ⊢ … = ENNReal.ofReal ‖x‖⁻¹ * …
  rw [← smul_eq_mul, ← lintegral_smul_measure, ← abs_of_pos (inv_pos.2 hp), ← Real.map_volume_mul_left hp.ne',
    lintegral_map (Measurable.lintegral_prod_right' (f := fun q => cone.indicator G (‖x‖ ^ 2, q)) (by fun_prop)) (by fun_prop)]
  --> ⊢ … = ∫⁻ (a : ℝ), ∫⁻ (y : ℝ), cone.indicator G (‖x‖ ^ 2, ‖x‖ * a, y) ∂volume
  refine lintegral_congr fun t => ?_
  --> t : ℝ  ⊢ … = ∫⁻ (y : ℝ), cone.indicator G (‖x‖ ^ 2, ‖x‖ * t, y) ∂volume
  rw [← lintegral_indicator measurableSet_Ioi]
  --> ⊢ ∫⁻ (a : ℝ), (Ioi (t ^ 2)).indicator (fun b => …) a = …
  refine lintegral_congr fun b => ?_
  --> b : ℝ  ⊢ (Ioi (t ^ 2)).indicator … b = cone.indicator G (‖x‖ ^ 2, ‖x‖ * t, b)
  simp [indicator, cone, mul_pow, pow_pos hp 2]

lemma gram_map : Measure.map gram volume = ENNReal.ofReal (2 * π ^ 2) • volume.restrict cone := by
  refine Measure.ext_of_lintegral _ fun G hG => ?_
  --> G : R3 → ℝ≥0∞;  hG : Measurable G  ⊢ ∫⁻ (a : R3), G a ∂Measure.map gram volume = ∫⁻ (a : R3), G a ∂…
  have hI := hG.indicator cone_meas
  --> hI : Measurable (cone.indicator G)
  have := (volume_preserving_finTwoArrow Space).lintegral_comp
    (f := fun p => G (‖p.1‖ ^ 2, ⟪p.1, p.2⟫_ℝ, ‖p.2‖ ^ 2)) (by fun_prop)
  --> this : ∫⁻ (a : Fin 2 → Space), G (‖(MeasurableEquiv.finTwoArrow a).1‖ ^ 2, ⟪(MeasurableEquiv.finTwoArrow a).1, (MeasurableEquiv.finTwoArrow a).2⟫_ℝ, ‖(MeasurableEquiv.finTwoArrow a).2‖ ^ 2) = ∫⁻ (b : Space × Space), G (‖b.1‖ ^ 2, ⟪b.1, b.2⟫_ℝ, ‖b.2‖ ^ 2)
  rw [lintegral_map hG (by unfold gram; /-> ⊢ Measurable fun x => (‖x 0‖ ^ 2, ⟪x 0, x 1⟫_ℝ, ‖x 1‖ ^ 2) -/ fun_prop)]
  --> ⊢ ∫⁻ (a : Cfg), G (gram a) = ∫⁻ (a : R3), G a ∂ENNReal.ofReal (2 * π ^ 2) • volume.restrict cone
  refine this.trans ?_
  --> ⊢ ∫⁻ (b : Space × Space), G (‖b.1‖ ^ 2, ⟪b.1, b.2⟫_ℝ, ‖b.2‖ ^ 2) = …
  have hm := hI.lintegral_prod_right' (ν := volume)
  --> hm : Measurable fun x => ∫⁻ (y : ℝ × ℝ), cone.indicator G (x, y)
  rw [Measure.volume_eq_prod, lintegral_prod _ (by fun_prop),
    lintegral_congr_ae ((Measure.ae_ne volume (0 : Space)).mono fun x hx => lint_inner x hx G hG),
    lint_radial (fun a => ENNReal.ofReal π * (ENNReal.ofReal (√a)⁻¹ * ∫⁻ q, cone.indicator G (a, q))) (by fun_prop),
    lintegral_smul_measure, ← lintegral_indicator cone_meas, Measure.volume_eq_prod ℝ (ℝ × ℝ), lintegral_prod _ hI.aemeasurable,
    smul_eq_mul, ← lintegral_const_mul' _ _ ENNReal.ofReal_ne_top, ← lintegral_const_mul' _ _ ENNReal.ofReal_ne_top]
  --> ⊢ ∫⁻ (a : ℝ), ENNReal.ofReal π * (ENNReal.ofReal (2 * √a) * (ENNReal.ofReal π * (ENNReal.ofReal (√a)⁻¹ * ∫⁻ (q : ℝ × ℝ), cone.indicator G (a, q)))) = ∫⁻ (a : ℝ), ENNReal.ofReal (2 * π ^ 2) * ∫⁻ (y : ℝ × ℝ), cone.indicator G (a, y) ∂volume ∂volume
  refine lintegral_congr fun a => ?_
  --> a : ℝ
  --> ⊢ ENNReal.ofReal π * (ENNReal.ofReal (2 * √a) * (ENNReal.ofReal π * (ENNReal.ofReal (√a)⁻¹ * ∫⁻ (q : ℝ × ℝ), cone.indicator G (a, q)))) = ENNReal.ofReal (2 * π ^ 2) * ∫⁻ (y : ℝ × ℝ), cone.indicator G (a, y) ∂volume
  by_cases ha : 0 < a
  --> ha : 0 < a
  · simp only [← mul_assoc]
    --> ⊢ ENNReal.ofReal π * ENNReal.ofReal (2 * √a) * ENNReal.ofReal π * ENNReal.ofReal (√a)⁻¹ * … = ENNReal.ofReal (2 * π ^ 2) * ∫⁻ (q : ℝ × ℝ), cone.indicator G (a, q) ∂volume
    rw [← ENNReal.ofReal_mul (by positivity), ← ENNReal.ofReal_mul (by positivity), ← ENNReal.ofReal_mul (by positivity)]
    --> ⊢ ENNReal.ofReal (π * (2 * √a) * π * (√a)⁻¹) * … = …
    congr 2; /-> ⊢ π * (2 * √a) * π * (√a)⁻¹ = 2 * π ^ 2 -/ field_simp
  --> ha : ¬0 < a
  · simp [indicator, cone, ha]

def det3 (a b c : R3) : ℝ :=
  a.1 * (b.2.1 * c.2.2 - b.2.2 * c.2.1) - b.1 * (a.2.1 * c.2.2 - a.2.2 * c.2.1) + c.1 * (a.2.1 * b.2.2 - a.2.2 * b.2.1)

/-- `T` has the Jacobian `J` at `p`. -/
def HasJac (T : R3 → R3) (J : ℝ) (p : R3) : Prop :=
  DifferentiableAt ℝ T p ∧ ∃ a b c, HasDerivAt (fun t => T (t, p.2.1, p.2.2)) a p.1 ∧
    HasDerivAt (fun t => T (p.1, t, p.2.2)) b p.2.1 ∧ HasDerivAt (fun t => T (p.1, p.2.1, t)) c p.2.2 ∧ |det3 a b c| = J

def equiv3 : R3 ≃ₗ[ℝ] (Fin 3 → ℝ) where
  toFun p := ![p.1, p.2.1, p.2.2]
  invFun v := (v 0, v 1, v 2)
  map_add' _ _ := by simp
  map_smul' _ _ := by simp
  left_inv _ := rfl
  right_inv v := by ext i; fin_cases i <;> rfl

lemma det_eq (L : R3 →L[ℝ] R3) : L.det = det3 (L (1, 0, 0)) (L (0, 1, 0)) (L (0, 0, 1)) := by
  rw [ContinuousLinearMap.det, ← LinearMap.det_conj _ equiv3, ← LinearMap.det_toMatrix', Matrix.det_fin_three]
  have h1 : ∀ p, equiv3 p = ![p.1, p.2.1, p.2.2] := fun _ => rfl
  have h2 : ∀ v, equiv3.symm v = (v 0, v 1, v 2) := fun _ => rfl
  simp [LinearMap.toMatrix'_apply, h1, h2, det3]
  ring

instance : (volume : Measure (ℝ × ℝ)).IsAddHaarMeasure := Measure.prod.instIsAddHaarMeasure _ _
instance : (volume : Measure R3).IsAddHaarMeasure := Measure.prod.instIsAddHaarMeasure _ _

lemma cov3 {s : Set R3} (hs : MeasurableSet s) {T : R3 → R3} {J : R3 → ℝ} (hT : ∀ p ∈ s, HasJac T (J p) p)
    (hi : InjOn T s) (G : R3 → ℝ) : ∫ p in T '' s, G p = ∫ p in s, J p * G (T p) := by
  rw [integral_image_eq_integral_abs_det_fderiv_smul volume hs (fun p hp => (hT p hp).1.hasFDerivAt.hasFDerivWithinAt) hi]
  --> ⊢ ∫ (x : R3) in s, |(fderiv ℝ T x).det| • G (T x) = ∫ (p : R3) in s, J p * G (T p)
  refine setIntegral_congr_fun hs fun ⟨x, y, z⟩ hp => ?_
  --> x✝ : R3;  x y z : ℝ;  hp : (x, y, z) ∈ s
  --> ⊢ |(fderiv ℝ T (x, y, z)).det| • G (T (x, y, z)) = J (x, y, z) * G (T (x, y, z))
  obtain ⟨hd, a, b, c, ha, hb, hc, h⟩ := hT _ hp
  --> hd : DifferentiableAt ℝ T (x, y, z);  a b c : R3
  --> ha : HasDerivAt (fun t => T (t, (x, y, z).2.1, (x, y, z).2.2)) a (x, y, z).1
  --> hb : HasDerivAt (fun t => T ((x, y, z).1, t, (x, y, z).2.2)) b (x, y, z).2.1
  --> hc : HasDerivAt (fun t => T ((x, y, z).1, (x, y, z).2.1, t)) c (x, y, z).2.2
  --> h : |det3 a b c| = J (x, y, z)
  have hd := hd.hasFDerivAt
  --> hd : HasFDerivAt T (fderiv ℝ T (x, y, z)) (x, y, z)
  rw [← h, det_eq,
    ha.unique (hd.comp_hasDerivAt x ((hasDerivAt_id x).prodMk ((hasDerivAt_const x y).prodMk (hasDerivAt_const x z)))),
    hb.unique (hd.comp_hasDerivAt y ((hasDerivAt_const y x).prodMk ((hasDerivAt_id y).prodMk (hasDerivAt_const y z)))),
    hc.unique (hd.comp_hasDerivAt z ((hasDerivAt_const z x).prodMk ((hasDerivAt_const z y).prodMk (hasDerivAt_id z))))]
  --> ⊢ |det3 ((fderiv ℝ T (x, y, z)) (1, 0, 0)) ((fderiv ℝ T (x, y, z)) (0, 1, 0)) ((fderiv ℝ T (x, y, z)) (0, 0, 1))| • G (T (x, y, z)) = |det3 ((fderiv ℝ T (x, y, z)) (1, 0, 0)) ((fderiv ℝ T (x, y, z)) (0, 1, 0)) ((fderiv ℝ T (x, y, z)) (0, 0, 1))| * G (T (x, y, z))
  rfl

/-- The integral of a scalar function in any chart of the cone of Gram matrices. -/
theorem scalar_integral {F : Cfg → ℝ} (hF : IsScalar F) (hm : Measurable F) {s : Set R3} (hs : MeasurableSet s)
    {T : R3 → R3} {J f : R3 → ℝ} (hT : ∀ p ∈ s, HasJac T (J p) p) (hi : InjOn T s) (hc : MapsTo T s cone)
    (ho : ∀ᵐ q, q ∈ cone → q ∈ T '' s) (hf : ∀ p ∈ s, ∀ x, gram x = T p → F x = f p) :
    ∫ x, F x = 2 * π ^ 2 * ∫ p in s, J p * f p := by
  let S : R3 → Cfg := fun p => planar √p.1 0 (p.2.1 / √p.1) √(p.2.2 - p.2.1 ^ 2 / p.1)
  have hS : ∀ p ∈ cone, gram (S p) = p := by
    rintro ⟨a, c, b⟩ ⟨ha, hb⟩
    --> a c b : ℝ;  ha : 0 < (a, c, b).1;  hb : (a, c, b).2.1 ^ 2 < (a, c, b).1 * (a, c, b).2.2
    --> ⊢ gram (S (a, c, b)) = (a, c, b)
    dsimp only at ha hb
    --> ha : 0 < a;  hb : c ^ 2 < a * b
    have : 0 ≤ b - c ^ 2 / a := by rw [sub_nonneg, div_le_iff₀ ha]; /-> ⊢ c ^ 2 ≤ b * a -/ linarith
    simp only [S, gram_planar, div_pow, sq_sqrt ha.le, sq_sqrt this]
    --> ⊢ (a + 0 ^ 2, √a * (c / √a) + 0 * √(b - c ^ 2 / a), c ^ 2 / a + (b - c ^ 2 / a)) = (a, c, b)
    simp; /-> ⊢ √a * (c / √a) = c -/ field_simp
  have mS : Measurable S := by
    have : Continuous fun p : R3 => planar p.1 0 p.2.1 p.2.2 := by unfold planar; /-> ⊢ Continuous fun p => ![!₂[p.1, 0, 0], !₂[p.2.1, p.2.2, 0]] -/ fun_prop
    exact this.measurable.comp (f := fun p : R3 => (√p.1, p.2.1 / √p.1, √(p.2.2 - p.2.1 ^ 2 / p.1))) (by fun_prop)
  have mg : Measurable gram := by unfold gram; fun_prop
  have ae : ∀ᵐ x : Cfg, gram x ∈ cone := by
    apply ae_of_ae_map mg.aemeasurable
    --> ⊢ ∀ᵐ (y : R3) ∂Measure.map gram volume, y ∈ cone
    rw [gram_map]; /-> ⊢ ∀ᵐ (y : R3) ∂ENNReal.ofReal (2 * π ^ 2) • volume.restrict cone, y ∈ cone -/ exact Measure.ae_smul_measure (ae_restrict_mem cone_meas) _
  rw [integral_congr_ae (g := fun x => F (S (gram x))) (ae.mono fun x hx => scalar_eq hF (hS _ hx).symm),
    ← integral_map (f := fun p => F (S p)) mg.aemeasurable (hm.comp mS).aestronglyMeasurable, gram_map,
    integral_smul_measure, ENNReal.toReal_ofReal (by positivity), smul_eq_mul,
    setIntegral_congr_set (s := cone) (t := T '' s) (ho.mono fun q hq => propext ⟨hq, fun h => hc.image_subset h⟩), cov3 hs hT hi]
  --> ⊢ 2 * π ^ 2 * ∫ (p : R3) in s, J p * F (S (T p)) = 2 * π ^ 2 * ∫ (p : R3) in s, J p * f p
  congr 1
  --> ⊢ ∫ (p : R3) in s, J p * F (S (T p)) = ∫ (p : R3) in s, J p * f p
  exact setIntegral_congr_fun hs fun p hp => by rw [hf p hp _ (hS _ (hc hp))]

/-- Differentiates an explicit real expression. -/
macro "diff_step" : tactic => `(tactic| with_reducible_and_instances first
  | exact hasDerivAt_const _ _ | exact hasDerivAt_id' _ | (apply_assumption <;> fail) | apply HasDerivAt.prodMk
  | apply HasDerivAt.fun_add | apply HasDerivAt.fun_sub | apply HasDerivAt.div_const | apply HasDerivAt.fun_mul
  | apply HasDerivAt.fun_neg | apply HasDerivAt.fun_pow | apply HasDerivAt.sin | apply HasDerivAt.cos
  | apply HasDerivAt.sinh | apply HasDerivAt.cosh | apply HasDerivAt.exp)
macro "diff_all" : tactic => `(tactic| repeat' diff_step)
macro "diff" : tactic => `(tactic| (apply HasDerivAt.congr_deriv; (focus (diff_all; done))))

example (x a : ℝ) (f f' : ℝ → ℝ) (h : ∀ x, HasDerivAt f (f' x) x) :
    HasDerivAt (fun t => a * sin (t / 2) * f t ^ 2) (a * cos (x / 2) / 2 * f x ^ 2 + 2 * a * sin (x / 2) * f x * f' x) x := by
  diff; norm_num; ring

def pot (x : Cfg) : ℝ := force (x 0) + force (x 1) + force (x 0 - x 1)

lemma pot_cont : Continuous pot := by
  have : Continuous force := continuous_const.div (by fun_prop) fun r => (pow_pos (cosh_pos _) 2).ne'
  unfold pot; /-> ⊢ Continuous fun x => force (x 0) + force (x 1) + force (x 0 - x 1) -/ fun_prop

lemma pot_scalar : IsScalar pot := fun R x => by simp [pot, force, ← map_sub]

def Test (φ : Cfg → ℝ) : Prop := ContDiff ℝ (⊤ : ℕ∞) φ ∧ HasCompactSupport φ ∧ IsScalar φ

lemma Test.sum {n : ℕ} {φ : Fin n → Cfg → ℝ} (h : ∀ a, Test (φ a)) (c : Fin n → ℝ) : Test fun x => ∑ a, c a * φ a x := by
  refine ⟨ContDiff.sum fun a _ => contDiff_const.mul (h a).1, ?_, fun R x => by simp only [(h _).2.2 R x]⟩
  --> ⊢ HasCompactSupport fun x => ∑ a, c a * φ a x
  refine HasCompactSupport.intro (isCompact_iUnion fun a => (h a).2.1) fun x hx => Finset.sum_eq_zero fun a _ => ?_
  --> x : Cfg;  hx : x ∉ ⋃ i, tsupport (φ i);  a : Fin n;  x✝ : a ∈ Finset.univ  ⊢ c a * φ a x = 0
  rw [image_eq_zero_of_notMem_tsupport fun h => hx (mem_iUnion.2 ⟨a, h⟩), mul_zero]

end Efimov
end

/-! # The hyperangular problem on the disk of shapes: Poincaré's inequality and supersolutions -/
noncomputable section
namespace Efimov
open MeasureTheory Set Real

notation "Fn" => ℝ × ℝ → ℝ
def box : Set (ℝ × ℝ) := Icc 0 (π / 2) ×ˢ Icc (-π) π
lemma box_compact : IsCompact box := isCompact_Icc.prod isCompact_Icc
lemma box_int {f : Fn} (h : Continuous f) : IntegrableOn f box := h.continuousOn.integrableOn_compact box_compact

/-- The average over the hypersphere. -/
def av (f : Fn) : ℝ := (∫ p in box, sin p.1 * cos p.1 * f p) / π

lemma box_iter {f : Fn} (h : Continuous f) : ∫ p in box, f p = ∫ ξ in 0..π / 2, ∫ θ in -π..π, f (ξ, θ) := by
  simp only [intervalIntegral.integral_of_le pi_div_two_pos.le, intervalIntegral.integral_of_le (neg_le_self pi_pos.le),
    ← integral_Icc_eq_integral_Ioc]
  --> ⊢ ∫ (p : ℝ × ℝ) in box, f p = ∫ (ξ : ℝ) in Icc 0 (π / 2), ∫ (θ : ℝ) in Icc (-π) π, f (ξ, θ) ∂volume ∂volume
  exact setIntegral_prod f (box_int h)

lemma box_iter' {f : Fn} (h : Continuous f) : ∫ p in box, f p = ∫ θ in -π..π, ∫ ξ in 0..π / 2, f (ξ, θ) := by
  simp only [intervalIntegral.integral_of_le pi_div_two_pos.le, intervalIntegral.integral_of_le (neg_le_self pi_pos.le),
    ← integral_Icc_eq_integral_Ioc]
  --> ⊢ ∫ (p : ℝ × ℝ) in box, f p = ∫ (θ : ℝ) in Icc (-π) π, ∫ (ξ : ℝ) in Icc 0 (π / 2), f (ξ, θ) ∂volume ∂volume
  have := box_int h
  --> this : IntegrableOn f box volume
  rw [IntegrableOn] at this
  --> this : Integrable f (volume.restrict box)
  rw [box, Measure.volume_eq_prod, ← Measure.prod_restrict] at this ⊢
  --> this : Integrable f ((volume.restrict (Icc 0 (π / 2))).prod (volume.restrict (Icc (-π) π)))
  --> ⊢ ∫ (p : ℝ × ℝ), f p ∂(volume.restrict (Icc 0 (π / 2))).prod (volume.restrict (Icc (-π) π)) = …
  exact integral_prod_symm f this

lemma av_iter {f : Fn} (h : Continuous f) : av f = (∫ ξ in 0..π / 2, sin ξ * cos ξ * ∫ θ in -π..π, f (ξ, θ)) / π := by
  rw [av, box_iter (by fun_prop)]; /-> ⊢ (∫ (ξ : ℝ) in 0..π / 2, ∫ (θ : ℝ) in -π..π, sin (ξ, θ).1 * cos (ξ, θ).1 * f (ξ, θ)) / π = … -/ simp only [intervalIntegral.integral_const_mul]

lemma av_add {f g : Fn} (hf : Continuous f) (hg : Continuous g) : av (fun p => f p + g p) = av f + av g := by
  simp only [av, mul_add]; /-> ⊢ (∫ (p : ℝ × ℝ) in box, sin p.1 * cos p.1 * f p + sin p.1 * cos p.1 * g p) / π = (∫ (p : ℝ × ℝ) in box, sin p.1 * cos p.1 * f p) / π + (∫ (p : ℝ × ℝ) in box, sin p.1 * cos p.1 * g p) / π -/ rw [integral_add (box_int (by fun_prop)) (box_int (by fun_prop)), add_div]
lemma av_sub {f g : Fn} (hf : Continuous f) (hg : Continuous g) : av (fun p => f p - g p) = av f - av g := by
  simp only [av, mul_sub]; /-> ⊢ (∫ (p : ℝ × ℝ) in box, sin p.1 * cos p.1 * f p - sin p.1 * cos p.1 * g p) / π = (∫ (p : ℝ × ℝ) in box, sin p.1 * cos p.1 * f p) / π - (∫ (p : ℝ × ℝ) in box, sin p.1 * cos p.1 * g p) / π -/ rw [integral_sub (box_int (by fun_prop)) (box_int (by fun_prop)), sub_div]
lemma av_mul (c : ℝ) (f : Fn) : av (fun p => c * f p) = c * av f := by
  simp only [av, mul_left_comm _ c, integral_const_mul, mul_div_assoc]
lemma av_const (c : ℝ) : av (fun _ => c) = c := by
  rw [av_iter continuous_const]; simp [integral_sin_mul_cos₁]; field_simp; /-> ⊢ (1 + 1) * c = 2 * c -/ ring
lemma av_mono {f g : Fn} (h : ∀ p, f p ≤ g p) (hf : Continuous f) (hg : Continuous g) : av f ≤ av g := by
  refine div_le_div_of_nonneg_right (setIntegral_mono_on (box_int (by fun_prop)) (box_int (by fun_prop))
    box_compact.measurableSet fun p hp => mul_le_mul_of_nonneg_left (h p) (mul_nonneg ?_ ?_)) pi_pos.le
  --> p : ℝ × ℝ;  hp : p ∈ box  ⊢ 0 ≤ sin p.1
  · exact sin_nonneg_of_nonneg_of_le_pi hp.1.1 (by linarith [hp.1.2, pi_pos])
  --> p : ℝ × ℝ;  hp : p ∈ box  ⊢ 0 ≤ cos p.1
  · exact cos_nonneg_of_mem_Icc ⟨by linarith [hp.1.1, pi_pos], hp.1.2⟩

lemma deriv_under {Y : Type} [TopologicalSpace Y] [MeasureSpace Y] [OpensMeasurableSpace Y] [T2Space Y]
    [IsFiniteMeasureOnCompacts (volume : Measure Y)] {K : Set Y} (hK : IsCompact K) {f f' : ℝ × Y → ℝ}
    (hf : Continuous f) (hf' : Continuous f') (h : ∀ x y, HasDerivAt (fun x => f (x, y)) (f' (x, y)) x) (x : ℝ) :
    HasDerivAt (fun x => ∫ y in K, f (x, y)) (∫ y in K, f' (x, y)) x := by
  obtain ⟨C, hC⟩ := ((isCompact_closedBall x 1).prod hK).exists_bound_of_continuousOn hf'.continuousOn
  --> C : ℝ;  hC : ∀ x_1 ∈ Metric.closedBall x 1 ×ˢ K, ‖f' x_1‖ ≤ C
  exact (hasDerivAt_integral_of_dominated_loc_of_deriv_le (F := fun x y => f (x, y)) (F' := fun x y => f' (x, y))
    (bound := fun _ => C) (Metric.closedBall_mem_nhds x one_pos)
    (.of_forall fun x => Continuous.aestronglyMeasurable (by fun_prop))
    (ContinuousOn.integrableOn_compact hK (by fun_prop)) (Continuous.aestronglyMeasurable (by fun_prop))
    ((ae_restrict_mem hK.measurableSet).mono fun y hy z hz => hC _ ⟨hz, hy⟩)
    (ContinuousOn.integrableOn_compact hK (by fun_prop)) (.of_forall fun y z _ => h z y)).2

lemma ftc_le {F F' g : ℝ → ℝ} {a b : ℝ} (hab : a ≤ b) (hF : ∀ x, HasDerivAt F (F' x) x) (hg : Continuous g)
    (h : ∀ x ∈ Ioo a b, F' x ≤ g x) : F b - F a ≤ ∫ x in a..b, g x :=
  intervalIntegral.sub_le_integral_of_hasDeriv_right_of_le hab (fun x _ => (hF x).continuousAt.continuousWithinAt)
    (fun x _ => (hF x).hasDerivWithinAt) hg.integrableOn_Icc h

lemma ii_add {f g : ℝ → ℝ} (hf : Continuous f) (hg : Continuous g) (a b : ℝ) :
    ∫ x in a..b, f x + g x = (∫ x in a..b, f x) + ∫ x in a..b, g x :=
  intervalIntegral.integral_add (hf.intervalIntegrable _ _) (hg.intervalIntegrable _ _)
lemma ii_sub {f g : ℝ → ℝ} (hf : Continuous f) (hg : Continuous g) (a b : ℝ) :
    ∫ x in a..b, f x - g x = (∫ x in a..b, f x) - ∫ x in a..b, g x :=
  intervalIntegral.integral_sub (hf.intervalIntegrable _ _) (hg.intervalIntegrable _ _)

lemma ii_eq {f g : ℝ → ℝ} {a b c : ℝ} (h : ∫ x in a..b, g x = c) (e : ∀ x, f x = g x) : ∫ x in a..b, f x = c := by
  simp only [e, h]

lemma wirtinger {f f' : ℝ → ℝ} (hf : ∀ x, HasDerivAt f (f' x) x) (hc : Continuous f') (hp : f π = f (-π))
    (h0 : ∫ x in -π..π, f x = 0) : ∫ x in -π..π, f x ^ 2 ≤ ∫ x in -π..π, f' x ^ 2 := …  -- left out, as it's proved elsewhere

/-- `g` has the gradient `(X, Y)` in an orthonormal frame of the shape hemisphere. -/
structure Sm (g X Y : Fn) : Prop where
  c : Continuous g
  cx : Continuous X
  cy : Continuous Y
  dx : ∀ ξ θ, HasDerivAt (fun ξ => g (ξ, θ)) (X (ξ, θ)) ξ
  dy : ∀ ξ θ, HasDerivAt (fun θ => g (ξ, θ)) (cos ξ * Y (ξ, θ)) θ
  per : ∀ ξ, g (ξ, π) = g (ξ, -π)

lemma half_legendre {k k' : ℝ → ℝ} (hk : ∀ x, HasDerivAt k (k' x) x) (hc : Continuous k') (h0 : k (π / 4) = 0) :
    0 ≤ ∫ ξ in 0..π / 4, sin ξ * cos ξ * (k' ξ ^ 2 - 3 * k ξ ^ 2) := by
  have ck : Continuous k := continuous_iff_continuousAt.2 fun x => (hk x).continuousAt
  refine le_trans ?_ (ftc_le (F := fun ξ => -(9 / 5 * sin ξ ^ 2 + 6 * sin ξ ^ 8) * k ξ ^ 2)
    (F' := fun ξ => -(18 / 5 * sin ξ + 48 * sin ξ ^ 7) * cos ξ * k ξ ^ 2 - (9 / 5 * sin ξ ^ 2 + 6 * sin ξ ^ 8) * (2 * k ξ * k' ξ))
    (by positivity) (fun x => by diff; push_cast; ring) (by fun_prop) fun x hx => ?_)
  --> ⊢ 0 ≤ -(9 / 5 * sin (π / 4) ^ 2 + 6 * sin (π / 4) ^ 8) * k (π / 4) ^ 2 - -(9 / 5 * sin 0 ^ 2 + 6 * sin 0 ^ 8) * k 0 ^ 2
  · simp [h0]
  --> x : ℝ;  hx : x ∈ Ioo 0 (π / 4)
  --> ⊢ -(18 / 5 * sin x + 48 * sin x ^ 7) * cos x * k x ^ 2 - (9 / 5 * sin x ^ 2 + 6 * sin x ^ 8) * (2 * k x * k' x) ≤ sin x * cos x * (k' x ^ 2 - 3 * k x ^ 2)
  have hs : 0 < sin x := sin_pos_of_pos_of_lt_pi hx.1 (by linarith [hx.2, pi_pos])
  have hc : 0 < cos x := cos_pos_of_mem_Ioo ⟨by linarith [hx.1, pi_pos], by linarith [hx.2, pi_pos]⟩
  have h2 : 0 < cos (2 * x) := cos_pos_of_mem_Ioo ⟨by linarith [hx.1, pi_pos], by linarith [hx.2, pi_pos]⟩
  rw [cos_two_mul, cos_sq'] at h2
  --> h2 : 0 < 2 * (1 - sin x ^ 2) - 1
  have key : ∀ y : ℝ, 0 ≤ y → y ≤ 1 / 2 → y * (9 / 5 + 6 * y ^ 3) ^ 2 ≤ (3 / 5 + 48 * y ^ 3) * (1 - y) := by
    intro y h0 h1
    --> y : ℝ;  h0 : 0 ≤ y;  h1 : y ≤ 1 / 2
    have h1 := sub_nonneg.2 h1
    --> h1 : 0 ≤ 1 / 2 - y
    have q := fun k => mul_nonneg (mul_nonneg (sq_nonneg (y - 1 / 5)) h1) (pow_nonneg h0 k)
    --> q : ∀ (k : ℕ), 0 ≤ (y - 1 / 5) ^ 2 * (1 / 2 - y) * y ^ k
    have r := fun k => mul_nonneg h1 (pow_nonneg h0 k)
    --> r : ∀ (k : ℕ), 0 ≤ (1 / 2 - y) * y ^ k
    linarith [q 0, q 1, q 2, q 3, q 4, r 0, r 1, r 2, r 3, r 4, r 5, r 6, sq_nonneg (y - 1 / 5)]
  have := key (sin x ^ 2) (sq_nonneg _) (by linarith)
  --> this : sin x ^ 2 * (9 / 5 + 6 * (sin x ^ 2) ^ 3) ^ 2 ≤ (3 / 5 + 48 * (sin x ^ 2) ^ 3) * (1 - sin x ^ 2)
  rw [← cos_sq'] at this
  --> this : sin x ^ 2 * (9 / 5 + 6 * (sin x ^ 2) ^ 3) ^ 2 ≤ (3 / 5 + 48 * (sin x ^ 2) ^ 3) * cos x ^ 2
  refine le_of_mul_le_mul_left ?_ hc
  --> ⊢ cos x * (… - …) ≤ cos x * (sin x * cos x * (k' x ^ 2 - 3 * k x ^ 2))
  linarith [mul_le_mul_of_nonneg_left this (mul_nonneg hs.le (sq_nonneg (k x))),
    mul_nonneg hs.le (sq_nonneg (cos x * k' x + sin x * (9 / 5 + 6 * sin x ^ 6) * k x))]

lemma legendre {k k' : ℝ → ℝ} (hk : ∀ x, HasDerivAt k (k' x) x) (hc : Continuous k') (h0 : k (π / 4) = 0) :
    0 ≤ ∫ ξ in 0..π / 2, sin ξ * cos ξ * (k' ξ ^ 2 - 3 * k ξ ^ 2) := by
  have ck : Continuous k := continuous_iff_continuousAt.2 fun x => (hk x).continuousAt
  have e : π / 2 - π / 4 = π / 4 := by ring
  rw [← intervalIntegral.integral_add_adjacent_intervals (b := π / 4) (Continuous.intervalIntegrable (by fun_prop) _ _)
    (Continuous.intervalIntegrable (by fun_prop) _ _)]
  --> ⊢ 0 ≤ (∫ (x : ℝ) in 0..π / 4, sin x * cos x * (k' x ^ 2 - 3 * k x ^ 2)) + ∫ (x : ℝ) in π / 4..π / 2, sin x * cos x * (k' x ^ 2 - 3 * k x ^ 2)
  refine add_nonneg (half_legendre hk hc h0) ?_
  --> ⊢ 0 ≤ ∫ (x : ℝ) in π / 4..π / 2, sin x * cos x * (k' x ^ 2 - 3 * k x ^ 2)
  have h := half_legendre (k := fun x => k (π / 2 - x)) (fun x => (hk _).comp_const_sub _ x) (by fun_prop) (by rwa [e])
  --> h : 0 ≤ ∫ (ξ : ℝ) in 0..π / 4, sin ξ * cos ξ * ((-k' (π / 2 - ξ)) ^ 2 - 3 * k (π / 2 - ξ) ^ 2)
  have := intervalIntegral.integral_comp_sub_left (a := 0) (b := π / 4) (fun ξ => sin ξ * cos ξ * (k' ξ ^ 2 - 3 * k ξ ^ 2)) (π / 2)
  --> this : ∫ (x : ℝ) in 0..π / 4, sin (π / 2 - x) * cos (π / 2 - x) * (k' (π / 2 - x) ^ 2 - 3 * k (π / 2 - x) ^ 2) = ∫ (x : ℝ) in π / 2 - π / 4..π / 2 - 0, sin x * cos x * (k' x ^ 2 - 3 * k x ^ 2)
  rw [e, sub_zero] at this
  --> this : … = ∫ (x : ℝ) in π / 4..π / 2, …
  rw [← this]
  --> ⊢ 0 ≤ ∫ (x : ℝ) in 0..π / 4, sin (π / 2 - x) * cos (π / 2 - x) * (k' (π / 2 - x) ^ 2 - 3 * k (π / 2 - x) ^ 2)
  simpa only [sin_pi_div_two_sub, cos_pi_div_two_sub, neg_sq, mul_comm (cos _)] using h

/-- The gap of the grand angular momentum above `K = 0` is `4 * 3`. -/
theorem poincare {g X Y : Fn} (h : Sm g X Y) : ∃ c, 0 ≤ av fun p => X p ^ 2 + Y p ^ 2 - 3 * (g p - c) ^ 2 := by
  obtain ⟨cg, cx, cy, dx, dy, per⟩ := h
  --> cg : Continuous g;  cx : Continuous X;  cy : Continuous Y
  --> dx : ∀ (ξ θ : ℝ), HasDerivAt (fun ξ => g (ξ, θ)) (X (ξ, θ)) ξ
  --> dy : ∀ (ξ θ : ℝ), HasDerivAt (fun θ => g (ξ, θ)) (cos ξ * Y (ξ, θ)) θ
  --> per : ∀ (ξ : ℝ), g (ξ, π) = g (ξ, -π)
  obtain ⟨I, hI⟩ : ∃ I : Fn → ℝ → ℝ, ∀ f ξ, I f ξ = (∫ θ in -π..π, f (ξ, θ)) / (2 * π) := ⟨_, fun _ _ => rfl⟩
  have hI' : ∀ f, I f = fun ξ => (∫ θ in Icc (-π) π, f (ξ, θ)) / (2 * π) := fun f => funext fun ξ => by
    --> f : ℝ × ℝ → ℝ;  ξ : ℝ  ⊢ I f ξ = (∫ (θ : ℝ) in Icc (-π) π, f (ξ, θ)) / (2 * π)
    rw [hI, intervalIntegral.integral_of_le (neg_le_self pi_pos.le), integral_Icc_eq_integral_Ioc]
  have cI : ∀ f, Continuous f → Continuous (I f) := fun f hf => hI' f ▸
    (continuous_parametric_integral_of_continuous (f := fun ξ θ => f (ξ, θ)) hf isCompact_Icc).div_const _
  have dm : ∀ ξ, HasDerivAt (I g) (I X ξ) ξ := fun ξ => by
    --> ξ : ℝ  ⊢ HasDerivAt (I g) (I X ξ) ξ
    simp only [hI']; /-> ⊢ HasDerivAt (fun ξ => (∫ (θ : ℝ) in Icc (-π) π, g (ξ, θ)) / (2 * π)) ((∫ (θ : ℝ) in Icc (-π) π, X (ξ, θ)) / (2 * π)) ξ -/ exact (deriv_under isCompact_Icc cg cx dx ξ).div_const _
  have dN : ∀ ξ, HasDerivAt (I fun p => g p ^ 2) (I (fun p => 2 * (g p * X p)) ξ) ξ := fun ξ => by
    --> ξ : ℝ  ⊢ HasDerivAt (I fun p => g p ^ 2) (I (fun p => 2 * (g p * X p)) ξ) ξ
    rw [hI', hI']
    --> ⊢ HasDerivAt (fun ξ => (∫ (θ : ℝ) in Icc (-π) π, g (ξ, θ) ^ 2) / (2 * π)) ((fun ξ => (∫ (θ : ℝ) in Icc (-π) π, 2 * (g (ξ, θ) * X (ξ, θ))) / (2 * π)) ξ) ξ
    exact (deriv_under (f := fun p => g p ^ 2) (f' := fun p => 2 * (g p * X p)) isCompact_Icc (by fun_prop) (by fun_prop)
      (fun x y => ((dx x y).fun_pow 2).congr_deriv (by norm_num; ring)) ξ).div_const _
  have lin : ∀ ξ a b c d e f k, (∫ θ in -π..π, a * X (ξ, θ) ^ 2 + b * Y (ξ, θ) ^ 2 + c * g (ξ, θ) ^ 2 + d * (2 * (g (ξ, θ) * X (ξ, θ)))
      + e * g (ξ, θ) + f * X (ξ, θ) + k) = 2 * π * (a * I (fun p => X p ^ 2) ξ + b * I (fun p => Y p ^ 2) ξ + c * I (fun p => g p ^ 2) ξ
      + d * I (fun p => 2 * (g p * X p)) ξ + e * I g ξ + f * I X ξ + k) := by
    intros
    --> ξ✝ a✝ b✝ c✝ d✝ e✝ f✝ k✝ : ℝ
    --> ⊢ ∫ (θ : ℝ) in -π..π, a✝ * X (ξ✝, θ) ^ 2 + b✝ * Y (ξ✝, θ) ^ 2 + c✝ * g (ξ✝, θ) ^ 2 + d✝ * (2 * (g (ξ✝, θ) * X (ξ✝, θ))) + e✝ * g (ξ✝, θ) + f✝ * X (ξ✝, θ) + k✝ = 2 * π * (a✝ * I (fun p => X p ^ 2) ξ✝ + b✝ * I (fun p => Y p ^ 2) ξ✝ + c✝ * I (fun p => g p ^ 2) ξ✝ + d✝ * I (fun p => 2 * (g p * X p)) ξ✝ + e✝ * I g ξ✝ + f✝ * I X ξ✝ + k✝)
    simp (disch := fun_prop) only [hI, ii_add, intervalIntegral.integral_const_mul, intervalIntegral.integral_const, smul_eq_mul]
    field_simp; ring
  have c1 := cI g cg
  --> c1 : Continuous (I g)
  have c2 := cI X cx
  --> c2 : Continuous (I X)
  have c3 := cI (fun p => X p ^ 2) (by fun_prop)
  --> c3 : Continuous (I fun p => X p ^ 2)
  have c4 := cI (fun p => Y p ^ 2) (by fun_prop)
  --> c4 : Continuous (I fun p => Y p ^ 2)
  have c5 := cI (fun p => g p ^ 2) (by fun_prop)
  --> c5 : Continuous (I fun p => g p ^ 2)
  clear hI hI' cI
  generalize I g = m, I X = m', I (fun p => X p ^ 2) = K, I (fun p => Y p ^ 2) = A, I (fun p => g p ^ 2) = N,
    I (fun p => 2 * (g p * X p)) = N' at *
  --> m m' K A N N' : ℝ → ℝ;  dm : ∀ (ξ : ℝ), HasDerivAt m (m' ξ) ξ;  dN : ∀ (ξ : ℝ), HasDerivAt N (N' ξ) ξ
  --> lin : ∀ (ξ a b c d e f k : ℝ), … = 2 * π * (a * K ξ + b * A ξ + c * N ξ + d * N' ξ + e * m ξ + f * m' ξ + k)
  --> c1 : Continuous m;  c2 : Continuous m';  c3 : Continuous K;  c4 : Continuous A;  c5 : Continuous N
  have wi : ∀ ξ, N ξ - m ξ ^ 2 ≤ cos ξ ^ 2 * A ξ := fun ξ => by
    --> ξ : ℝ  ⊢ N ξ - m ξ ^ 2 ≤ cos ξ ^ 2 * A ξ
    refine le_of_mul_le_mul_left ?_ two_pi_pos
    --> ⊢ 2 * π * (N ξ - m ξ ^ 2) ≤ 2 * π * (cos ξ ^ 2 * A ξ)
    have := wirtinger (fun θ => (dy ξ θ).sub_const (m ξ)) (by fun_prop) (by rw [per])
      (by rw [ii_eq (lin ξ 0 0 0 0 1 0 (-m ξ))] <;> intros <;> ring)
    --> this : ∫ (x : ℝ) in -π..π, (g (ξ, x) - m ξ) ^ 2 ≤ ∫ (x : ℝ) in -π..π, (cos ξ * Y (ξ, x)) ^ 2
    rw [ii_eq (lin ξ 0 0 1 0 (-2 * m ξ) 0 (m ξ ^ 2)), ii_eq (lin ξ 0 (cos ξ ^ 2) 0 0 0 0 0)] at this
    --> this : 2 * π * (0 * K ξ + 0 * A ξ + 1 * N ξ + 0 * N' ξ + -2 * m ξ * m ξ + 0 * m' ξ + m ξ ^ 2) ≤ 2 * π * (0 * K ξ + cos ξ ^ 2 * A ξ + 0 * N ξ + 0 * N' ξ + 0 * m ξ + 0 * m' ξ + 0)
    · linarith
    --> this : 2 * π * (0 * K ξ + 0 * A ξ + 1 * N ξ + 0 * N' ξ + -2 * m ξ * m ξ + 0 * m' ξ + m ξ ^ 2) ≤ …
    --> ⊢ ∀ (x : ℝ), (cos ξ * Y (ξ, x)) ^ 2 = 0 * X (ξ, x) ^ 2 + cos ξ ^ 2 * Y (ξ, x) ^ 2 + 0 * g (ξ, x) ^ 2 + 0 * (2 * (g (ξ, x) * X (ξ, x))) + 0 * g (ξ, x) + 0 * X (ξ, x) + 0
    all_goals intros; ring
  have sq : ∀ ξ a b, 0 ≤ a ^ 2 * (K ξ - m' ξ ^ 2) + a * b * (N' ξ - 2 * m ξ * m' ξ) + b ^ 2 * (N ξ - m ξ ^ 2) := fun ξ a b => by
    --> ξ a b : ℝ  ⊢ 0 ≤ a ^ 2 * (K ξ - m' ξ ^ 2) + a * b * (N' ξ - 2 * m ξ * m' ξ) + b ^ 2 * (N ξ - m ξ ^ 2)
    refine nonneg_of_mul_nonneg_right ?_ two_pi_pos
    --> ⊢ 0 ≤ 2 * π * (a ^ 2 * (K ξ - m' ξ ^ 2) + a * b * (N' ξ - 2 * m ξ * m' ξ) + b ^ 2 * (N ξ - m ξ ^ 2))
    have := intervalIntegral.integral_nonneg (μ := volume) (neg_le_self pi_pos.le)
      fun θ _ => sq_nonneg (a * X (ξ, θ) + b * g (ξ, θ) - (a * m' ξ + b * m ξ))
    --> this : 0 ≤ ∫ (u : ℝ) in -π..π, (a * X (ξ, u) + b * g (ξ, u) - (a * m' ξ + b * m ξ)) ^ 2
    rw [ii_eq (lin ξ (a ^ 2) 0 (b ^ 2) (a * b) (-2 * b * (a * m' ξ + b * m ξ)) (-2 * a * (a * m' ξ + b * m ξ))
      ((a * m' ξ + b * m ξ) ^ 2))] at this
    --> this : 0 ≤ 2 * π * (a ^ 2 * K ξ + 0 * A ξ + b ^ 2 * N ξ + a * b * N' ξ + -2 * b * (a * m' ξ + b * m ξ) * m ξ + -2 * a * (a * m' ξ + b * m ξ) * m' ξ + (a * m' ξ + b * m ξ) ^ 2)
    · linarith
    --> ⊢ ∀ (x : ℝ), (a * X (ξ, x) + b * g (ξ, x) - (a * m' ξ + b * m ξ)) ^ 2 = a ^ 2 * X (ξ, x) ^ 2 + 0 * Y (ξ, x) ^ 2 + b ^ 2 * g (ξ, x) ^ 2 + a * b * (2 * (g (ξ, x) * X (ξ, x))) + -2 * b * (a * m' ξ + b * m ξ) * g (ξ, x) + -2 * a * (a * m' ξ + b * m ξ) * X (ξ, x) + (a * m' ξ + b * m ξ) ^ 2
    intros; /-> ⊢ (a * X (ξ, x✝) + b * g (ξ, x✝) - (a * m' ξ + b * m ξ)) ^ 2 = a ^ 2 * X (ξ, x✝) ^ 2 + 0 * Y (ξ, x✝) ^ 2 + b ^ 2 * g (ξ, x✝) ^ 2 + a * b * (2 * (g (ξ, x✝) * X (ξ, x✝))) + -2 * b * (a * m' ξ + b * m ξ) * g (ξ, x✝) + -2 * a * (a * m' ξ + b * m ξ) * X (ξ, x✝) + (a * m' ξ + b * m ξ) ^ 2 -/ ring
  refine ⟨m (π / 4), ?_⟩
  --> ⊢ 0 ≤ av fun p => X p ^ 2 + Y p ^ 2 - 3 * (g p - m (π / 4)) ^ 2
  have h1 := legendre (fun ξ => (dm ξ).sub_const (m (π / 4))) c2 (sub_self _)
  --> h1 : 0 ≤ ∫ (ξ : ℝ) in 0..π / 2, sin ξ * cos ξ * (m' ξ ^ 2 - 3 * (m ξ - m (π / 4)) ^ 2)
  have h2 := ftc_le (F := fun ξ => -(sin ξ ^ 2 * (N ξ - m ξ ^ 2)))
    (F' := fun ξ => -(2 * sin ξ * cos ξ * (N ξ - m ξ ^ 2) + sin ξ ^ 2 * (N' ξ - 2 * m ξ * m' ξ)))
    (g := fun ξ => sin ξ * cos ξ * (K ξ - m' ξ ^ 2 + A ξ - 3 * (N ξ - m ξ ^ 2))) pi_div_two_pos.le
    (fun x => by diff; push_cast; ring) (by fun_prop) fun x hx => by
      --> x : ℝ;  hx : x ∈ Ioo 0 (π / 2)
      --> ⊢ -(2 * sin x * cos x * (N x - m x ^ 2) + sin x ^ 2 * (N' x - 2 * m x * m' x)) ≤ sin x * cos x * (K x - m' x ^ 2 + A x - 3 * (N x - m x ^ 2))
      have hs : 0 < sin x := sin_pos_of_pos_of_lt_pi hx.1 (by linarith [hx.2, pi_pos])
      have hc : 0 < cos x := cos_pos_of_mem_Ioo ⟨by linarith [hx.1, pi_pos], hx.2⟩
      refine le_of_mul_le_mul_left ?_ hc
      --> ⊢ cos x * … ≤ cos x * (sin x * cos x * …)
      linear_combination sin x * (sq x (cos x) (sin x)) + sin x * wi x + sin x * (N x - m x ^ 2) * sin_sq_add_cos_sq x
  --> h2 : -(sin (π / 2) ^ 2 * (N (π / 2) - m (π / 2) ^ 2)) - -(sin 0 ^ 2 * (N 0 - m 0 ^ 2)) ≤ ∫ (x : ℝ) in 0..π / 2, sin x * cos x * (K x - m' x ^ 2 + A x - 3 * (N x - m x ^ 2))
  have h3 := wi (π / 2)
  --> h3 : N (π / 2) - m (π / 2) ^ 2 ≤ cos (π / 2) ^ 2 * A (π / 2)
  simp only [sin_pi_div_two, cos_pi_div_two, sin_zero] at h2 h3
  --> h2 : -(1 ^ 2 * (N (π / 2) - m (π / 2) ^ 2)) - -(0 ^ 2 * (N 0 - m 0 ^ 2)) ≤ …
  --> h3 : N (π / 2) - m (π / 2) ^ 2 ≤ 0 ^ 2 * A (π / 2)
  have h4 := add_nonneg h1 (le_trans (by linarith) h2)
  --> h4 : 0 ≤ (∫ (ξ : ℝ) in 0..π / 2, sin ξ * cos ξ * (m' ξ ^ 2 - 3 * (m ξ - m (π / 4)) ^ 2)) + ∫ (x : ℝ) in 0..π / 2, sin x * cos x * (K x - m' x ^ 2 + A x - 3 * (N x - m x ^ 2))
  rw [← ii_add (by fun_prop) (by fun_prop)] at h4
  --> h4 : 0 ≤ ∫ (x : ℝ) in 0..π / 2, sin x * cos x * (m' x ^ 2 - 3 * (m x - m (π / 4)) ^ 2) + …
  rw [av_iter (by fun_prop)]
  --> ⊢ 0 ≤ (∫ (ξ : ℝ) in 0..π / 2, sin ξ * cos ξ * ∫ (θ : ℝ) in -π..π, X (ξ, θ) ^ 2 + Y (ξ, θ) ^ 2 - 3 * (g (ξ, θ) - m (π / 4)) ^ 2) / π
  refine div_nonneg ((mul_nonneg two_pi_pos.le h4).trans_eq ?_) pi_pos.le
  --> ⊢ 2 * π * ∫ (x : ℝ) in 0..π / 2, sin x * cos x * (m' x ^ 2 - 3 * (m x - m (π / 4)) ^ 2) + sin x * cos x * (K x - m' x ^ 2 + A x - 3 * (N x - m x ^ 2)) = ∫ (ξ : ℝ) in 0..π / 2, …
  rw [← intervalIntegral.integral_const_mul]
  --> ⊢ ∫ (x : ℝ) in 0..π / 2, 2 * π * (… + …) = …
  congr 1; ext ξ
  --> ξ : ℝ
  --> ⊢ 2 * π * (sin ξ * cos ξ * (m' ξ ^ 2 - 3 * (m ξ - m (π / 4)) ^ 2) + sin ξ * cos ξ * (K ξ - m' ξ ^ 2 + A ξ - 3 * (N ξ - m ξ ^ 2))) = …
  rw [ii_eq (lin ξ 1 1 (-3) 0 (6 * m (π / 4)) 0 (-3 * m (π / 4) ^ 2))] <;> intros <;> ring

section
variable {f X Y g X' Y' L L' : Fn}
lemma Sm.add (h : Sm f X Y) (k : Sm g X' Y') : Sm (fun p => f p + g p) (fun p => X p + X' p) (fun p => Y p + Y' p) :=
  ⟨h.c.add k.c, h.cx.add k.cx, h.cy.add k.cy, fun ξ θ => (h.dx ξ θ).add (k.dx ξ θ),
    fun ξ θ => ((h.dy ξ θ).add (k.dy ξ θ)).congr_deriv (by ring), fun ξ => by rw [h.per, k.per]⟩
lemma Sm.mul (h : Sm f X Y) (k : Sm g X' Y') :
    Sm (fun p => f p * g p) (fun p => X p * g p + f p * X' p) (fun p => Y p * g p + f p * Y' p) :=
  ⟨h.c.mul k.c, (h.cx.mul k.c).add (h.c.mul k.cx), (h.cy.mul k.c).add (h.c.mul k.cy), fun ξ θ => (h.dx ξ θ).mul (k.dx ξ θ),
    fun ξ θ => ((h.dy ξ θ).mul (k.dy ξ θ)).congr_deriv (by ring), fun ξ => by rw [h.per, k.per]⟩
lemma Sm.comp (h : Sm f X Y) {F : ℝ → ℝ} {F' : Fn} (hF : ∀ p, HasDerivAt F (F' p) (f p)) (hc : Continuous F') :
    Sm (fun p => F (f p)) (fun p => F' p * X p) (fun p => F' p * Y p) :=
  ⟨continuous_iff_continuousAt.2 fun p => (hF p).continuousAt.comp h.c.continuousAt, hc.mul h.cx, hc.mul h.cy,
    fun ξ θ => (hF (ξ, θ)).comp ξ (h.dx ξ θ), fun ξ θ => ((hF (ξ, θ)).comp θ (h.dy ξ θ)).congr_deriv (by ring), fun ξ => by rw [h.per]⟩

/-- `L` is the grand angular momentum squared of `f`. -/
def HasLap (f X Y L : Fn) : Prop :=
  Sm f X Y ∧ Continuous L ∧ ∀ k U V, Sm k U V → av (fun p => 4 * (U p * X p + V p * Y p) - k p * L p) = 0

lemma HasLap.add (h : HasLap f X Y L) (k : HasLap g X' Y' L') :
    HasLap (fun p => f p + g p) (fun p => X p + X' p) (fun p => Y p + Y' p) (fun p => L p + L' p) := by
  refine ⟨h.1.add k.1, h.2.1.add k.2.1, fun u U V hu => ?_⟩
  --> u U V : ℝ × ℝ → ℝ;  hu : Sm u U V
  --> ⊢ (av fun p => 4 * (U p * (fun p => X p + X' p) p + V p * (fun p => Y p + Y' p) p) - u p * (fun p => L p + L' p) p) = 0
  have := congrArg₂ (· + ·) (h.2.2 u U V hu) (k.2.2 u U V hu)
  --> this : ((av fun p => 4 * (U p * X p + V p * Y p) - u p * L p) + av fun p => 4 * (U p * X' p + V p * Y' p) - u p * L' p) = 0 + 0
  obtain ⟨⟨_, _, _, -, -, -⟩, _, -⟩ := h
  --> c✝ : Continuous f;  cx✝ : Continuous X;  cy✝ : Continuous Y;  left✝ : Continuous L
  obtain ⟨⟨_, _, _, -, -, -⟩, _, -⟩ := k
  --> c✝ : Continuous g;  cx✝ : Continuous X';  cy✝ : Continuous Y';  left✝ : Continuous L'
  obtain ⟨_, _, _, -, -, -⟩ := hu
  --> c✝ : Continuous u;  cx✝ : Continuous U;  cy✝ : Continuous V
  rw [← av_add (by fun_prop) (by fun_prop), add_zero] at this
  --> this : (av fun p => 4 * (U p * X p + V p * Y p) - u p * L p + (4 * (U p * X' p + V p * Y' p) - u p * L' p)) = 0
  rw [← this]; congr 1; ext; /-> x✝ : ℝ × ℝ  ⊢ 4 * (U x✝ * (fun p => X p + X' p) x✝ + V x✝ * (fun p => Y p + Y' p) x✝) - u x✝ * (fun p => L p + L' p) x✝ = 4 * (U x✝ * X x✝ + V x✝ * Y x✝) - u x✝ * L x✝ + (4 * (U x✝ * X' x✝ + V x✝ * Y' x✝) - u x✝ * L' x✝) -/ ring
end

/-- A pair's squared distance at squared hyperradius `t`. -/
def side (t α β : ℝ) (p : ℝ × ℝ) : ℝ := t / 2 * (1 + cos p.1 * (α * cos p.2 + β * sin p.2))

lemma side_sq {α β : ℝ} (h : α ^ 2 + β ^ 2 = 1) (p : ℝ × ℝ) :
    (sin p.1 * (α * cos p.2 + β * sin p.2)) ^ 2 + (β * cos p.2 - α * sin p.2) ^ 2 = 1 - (cos p.1 * (α * cos p.2 + β * sin p.2)) ^ 2 := by
  linear_combination (α * cos p.2 + β * sin p.2) ^ 2 * sin_sq_add_cos_sq p.1 + (α ^ 2 + β ^ 2) * sin_sq_add_cos_sq p.2 + h

def lap (t : ℝ) (f' f'' : ℝ → ℝ) (s : ℝ) : ℝ := -4 * s * (t - s) * f'' s + (12 * s - 6 * t) * f' s
def Twice (f f' f'' : ℝ → ℝ) : Prop := (∀ s, HasDerivAt f (f' s) s) ∧ (∀ s, HasDerivAt f' (f'' s) s) ∧ Continuous f''

lemma ridge' {f f' f'' : ℝ → ℝ} (hf : Twice f f' f'') (t : ℝ) {α β : ℝ} (h : α ^ 2 + β ^ 2 = 1) :
    HasLap (fun p => f (side t α β p)) (fun p => f' (side t α β p) * (-(t / 2) * (sin p.1 * (α * cos p.2 + β * sin p.2))))
      (fun p => f' (side t α β p) * (t / 2 * (β * cos p.2 - α * sin p.2))) (fun p => lap t f' f'' (side t α β p)) := by
  obtain ⟨d1, d2, c2⟩ := hf
  --> d1 : ∀ (s : ℝ), HasDerivAt f (f' s) s;  d2 : ∀ (s : ℝ), HasDerivAt f' (f'' s) s;  c2 : Continuous f''
  have c1 : Continuous f' := continuous_iff_continuousAt.2 fun x => (d2 x).continuousAt
  have cs : Continuous (side t α β) := by unfold side; /-> ⊢ Continuous fun p => t / 2 * (1 + cos p.1 * (α * cos p.2 + β * sin p.2)) -/ fun_prop
  have hs : Sm (side t α β) (fun p => -(t / 2) * (sin p.1 * (α * cos p.2 + β * sin p.2))) (fun p => t / 2 * (β * cos p.2 - α * sin p.2)) :=
    ⟨cs, by fun_prop, by fun_prop, fun ξ θ => by dsimp only [side]; diff; ring, fun ξ θ => by dsimp only [side]; diff; ring, by simp [side]⟩
  refine ⟨hs.comp (fun p => d1 _) (by fun_prop), by unfold lap; fun_prop, fun k U V hk => ?_⟩
  --> k U V : ℝ × ℝ → ℝ;  hk : Sm k U V
  --> ⊢ (av fun p => 4 * (U p * … p + V p * … p) - k p * (fun p => lap t f' f'' (side t α β p)) p) = 0
  · have key : ∀ g X Y, Sm g X Y → av (fun p => 2 * t * (-X p * (sin p.1 * (α * cos p.2 + β * sin p.2)) + Y p * (β * cos p.2 - α * sin p.2)
        - 3 * g p * (cos p.1 * (α * cos p.2 + β * sin p.2)))) = 0 := by
      rintro g X Y ⟨cg, cx, cy, dx, dy, per⟩
      --> g X Y : ℝ × ℝ → ℝ;  cg : Continuous g;  cx : Continuous X;  cy : Continuous Y
      --> dx : ∀ (ξ θ : ℝ), HasDerivAt (fun ξ => g (ξ, θ)) (X (ξ, θ)) ξ
      --> dy : ∀ (ξ θ : ℝ), HasDerivAt (fun θ => g (ξ, θ)) (cos ξ * Y (ξ, θ)) θ
      --> per : ∀ (ξ : ℝ), g (ξ, π) = g (ξ, -π)
      have h1 : ∫ p in box, (α * cos p.2 + β * sin p.2) * ((sin p.1 ^ 3 - 2 * sin p.1 * cos p.1 ^ 2) * g p - sin p.1 ^ 2 * cos p.1 * X p) = 0 := by
        rw [box_iter' (by fun_prop)]
        --> ⊢ ∫ (θ : ℝ) in -π..π, ∫ (ξ : ℝ) in 0..π / 2, (α * cos (ξ, θ).2 + β * sin (ξ, θ).2) * ((sin (ξ, θ).1 ^ 3 - 2 * sin (ξ, θ).1 * cos (ξ, θ).1 ^ 2) * g (ξ, θ) - sin (ξ, θ).1 ^ 2 * cos (ξ, θ).1 * X (ξ, θ)) = 0
        refine (intervalIntegral.integral_congr fun θ _ => ?_).trans intervalIntegral.integral_zero
        --> θ : ℝ;  x✝ : θ ∈ uIcc (-π) π
        rw [intervalIntegral.integral_eq_sub_of_hasDerivAt (f := fun ξ => -(α * cos θ + β * sin θ) * sin ξ ^ 2 * cos ξ * g (ξ, θ))
          (fun ξ _ => by diff; norm_num; ring) (Continuous.intervalIntegrable (by fun_prop) _ _)]
        --> ⊢ -(α * cos θ + β * sin θ) * sin (π / 2) ^ 2 * cos (π / 2) * g (π / 2, θ) - -(α * cos θ + β * sin θ) * sin 0 ^ 2 * cos 0 * g (0, θ) = 0
        simp
      have h2 : ∫ p in box, sin p.1 * ((β * cos p.2 - α * sin p.2) * cos p.1 * Y p - (α * cos p.2 + β * sin p.2) * g p) = 0 := by
        rw [box_iter (by fun_prop)]
        --> ⊢ ∫ (ξ : ℝ) in 0..π / 2, ∫ (θ : ℝ) in -π..π, sin (ξ, θ).1 * ((β * cos (ξ, θ).2 - α * sin (ξ, θ).2) * cos (ξ, θ).1 * Y (ξ, θ) - (α * cos (ξ, θ).2 + β * sin (ξ, θ).2) * g (ξ, θ)) = 0
        refine (intervalIntegral.integral_congr fun ξ _ => ?_).trans intervalIntegral.integral_zero
        --> ξ : ℝ;  x✝ : ξ ∈ uIcc 0 (π / 2)
        rw [intervalIntegral.integral_eq_sub_of_hasDerivAt (f := fun θ => sin ξ * (β * cos θ - α * sin θ) * g (ξ, θ))
          (fun θ _ => by diff; ring) (Continuous.intervalIntegrable (by fun_prop) _ _)]
        --> ⊢ sin ξ * (β * cos π - α * sin π) * g (ξ, π) - sin ξ * (β * cos (-π) - α * sin (-π)) * g (ξ, -π) = 0
        simp [per]
      have := congrArg₂ (· + ·) h1 h2
      --> this : (∫ (p : ℝ × ℝ) in box, (α * cos p.2 + β * sin p.2) * ((sin p.1 ^ 3 - 2 * sin p.1 * cos p.1 ^ 2) * g p - sin p.1 ^ 2 * cos p.1 * X p)) + ∫ (p : ℝ × ℝ) in box, sin p.1 * ((β * cos p.2 - α * sin p.2) * cos p.1 * Y p - (α * cos p.2 + β * sin p.2) * g p) = 0 + 0
      rw [← integral_add (box_int (by fun_prop)) (box_int (by fun_prop)), add_zero] at this
      --> this : ∫ (a : ℝ × ℝ) in box, (α * cos a.2 + β * sin a.2) * ((sin a.1 ^ 3 - 2 * sin a.1 * cos a.1 ^ 2) * g a - sin a.1 ^ 2 * cos a.1 * X a) + sin a.1 * ((β * cos a.2 - α * sin a.2) * cos a.1 * Y a - (α * cos a.2 + β * sin a.2) * g a) = 0
      rw [av_mul, av]
      --> ⊢ 2 * t * ((∫ (p : ℝ × ℝ) in box, sin p.1 * cos p.1 * …) / π) = 0
      refine mul_eq_zero_of_right _ (div_eq_zero_iff.2 (.inl (Eq.trans ?_ this)))
      --> ⊢ ∫ (p : ℝ × ℝ) in box, … = ∫ (a : ℝ × ℝ) in box, (α * cos a.2 + β * sin a.2) * ((sin a.1 ^ 3 - 2 * sin a.1 * cos a.1 ^ 2) * g a - sin a.1 ^ 2 * cos a.1 * X a) + sin a.1 * ((β * cos a.2 - α * sin a.2) * cos a.1 * Y a - (α * cos a.2 + β * sin a.2) * g a)
      congr 1; ext p
      --> p : ℝ × ℝ
      --> ⊢ … = (α * cos p.2 + β * sin p.2) * ((sin p.1 ^ 3 - 2 * sin p.1 * cos p.1 ^ 2) * g p - sin p.1 ^ 2 * cos p.1 * X p) + sin p.1 * ((β * cos p.2 - α * sin p.2) * cos p.1 * Y p - (α * cos p.2 + β * sin p.2) * g p)
      linear_combination -(sin p.1 * g p * (α * cos p.2 + β * sin p.2)) * sin_sq_add_cos_sq p.1
    refine Eq.trans ?_ (key _ _ _ (hk.mul (hs.comp (fun p => d2 _) (by fun_prop))))
    --> ⊢ … = av fun p => 2 * t * (-(U p * f' (side t α β p) + k p * (f'' (side t α β p) * (-(t / 2) * (sin p.1 * (α * cos p.2 + β * sin p.2))))) * (sin p.1 * (α * cos p.2 + β * sin p.2)) + (V p * f' (side t α β p) + k p * (f'' (side t α β p) * (t / 2 * (β * cos p.2 - α * sin p.2)))) * (β * cos p.2 - α * sin p.2) - 3 * (k p * f' (side t α β p)) * (cos p.1 * (α * cos p.2 + β * sin p.2)))
    congr 1; ext p
    --> p : ℝ × ℝ  ⊢ (long)
    simp only [lap]
    --> ⊢ 4 * (U p * (f' (side t α β p) * …) + V p * (f' (side t α β p) * …)) - k p * (-4 * side t α β p * (t - side t α β p) * f'' (side t α β p) + (12 * side t α β p - 6 * t) * f' (side t α β p)) = …
    generalize f' (side t α β p) = a, f'' (side t α β p) = b
    --> a b : ℝ
    --> ⊢ 4 * (U p * (a * …) + V p * (a * …)) - k p * (… * b + (12 * side t α β p - 6 * t) * a) = 2 * t * (-(U p * a + k p * (b * …)) * … + (V p * a + k p * (b * …)) * (β * cos p.2 - α * sin p.2) - 3 * (k p * a) * …)
    unfold side
    --> ⊢ … - k p * (-4 * (t / 2 * (1 + cos p.1 * (α * cos p.2 + β * sin p.2))) * (t - t / 2 * (1 + cos p.1 * (α * cos p.2 + β * sin p.2))) * b + (12 * (t / 2 * (1 + cos p.1 * (α * cos p.2 + β * sin p.2))) - 6 * t) * a) = …
    linear_combination -(t ^ 2 * k p * b) * side_sq h p

lemma ridge {f f' f'' : ℝ → ℝ} (hf : Twice f f' f'') (t : ℝ) {α β : ℝ} (h : α ^ 2 + β ^ 2 = 1) :
    ∃ X Y, HasLap (fun p => f (side t α β p)) X Y (fun p => lap t f' f'' (side t α β p)) ∧
      ∀ p, X p ^ 2 + Y p ^ 2 = side t α β p * (t - side t α β p) * f' (side t α β p) ^ 2 := by
  refine ⟨_, _, ridge' hf t h, fun p => ?_⟩
  --> p : ℝ × ℝ
  --> ⊢ (f' (side t α β p) * (-(t / 2) * (sin p.1 * (α * cos p.2 + β * sin p.2)))) ^ 2 + (f' (side t α β p) * (t / 2 * (β * cos p.2 - α * sin p.2))) ^ 2 = …
  generalize f' (side t α β p) = a
  --> a : ℝ  ⊢ (a * …) ^ 2 + (a * …) ^ 2 = side t α β p * (t - side t α β p) * a ^ 2
  unfold side
  --> ⊢ … = t / 2 * (1 + cos p.1 * (α * cos p.2 + β * sin p.2)) * (t - t / 2 * (1 + cos p.1 * (α * cos p.2 + β * sin p.2))) * a ^ 2
  linear_combination (t ^ 2 / 4 * a ^ 2) * side_sq h p

/-- A positive supersolution `Φ` and a Hardy field `Θ` bound the hyperangular operator by `b - σ P₀`. -/
theorem barta {Φ P Q L Θ U V M W φ X Y : Fn} (hΦ : HasLap Φ P Q L) (hΘ : HasLap Θ U V M) (cW : Continuous W) {b σ m : ℝ}
    (hσ : 0 ≤ σ) (hm : 0 ≤ m) (pos : ∀ p, 0 < Φ p) (h1 : ∀ p, -σ ≤ L p + (W p - b) * Φ p) (h2 : ∀ p, σ ≤ σ * Φ p)
    (h3 : ∀ p h x y, 0 ≤ 4 * (Φ p ^ 2 - m) * (x ^ 2 + y ^ 2) - 8 * h * (x * U p + y * V p) + (M p + 12 * m - σ * Φ p) * h ^ 2)
    (hφ : Sm φ X Y) : b * av (fun p => φ p ^ 2) - σ * av φ ^ 2 ≤ av fun p => 4 * (X p ^ 2 + Y p ^ 2) + W p * φ p ^ 2 := by
  obtain ⟨g, x, y, hg, e⟩ : ∃ g x y, Sm g x y ∧ ∀ p, φ p = Φ p * g p ∧ X p = P p * g p + Φ p * x p ∧ Y p = Q p * g p + Φ p * y p := by
    refine ⟨_, _, _, hφ.mul (hΦ.1.comp (fun p => hasDerivAt_inv (pos p).ne') ((hΦ.1.c.pow 2).inv₀ fun p => (pow_pos (pos p) 2).ne').neg), fun p => ?_⟩
    --> p : ℝ × ℝ
    --> ⊢ φ p = Φ p * (φ p * (Φ p)⁻¹) ∧ X p = P p * (φ p * (Φ p)⁻¹) + Φ p * (X p * (Φ p)⁻¹ + φ p * (-(Φ p ^ 2)⁻¹ * P p)) ∧ Y p = Q p * (φ p * (Φ p)⁻¹) + Φ p * (Y p * (Φ p)⁻¹ + φ p * (-(Φ p ^ 2)⁻¹ * Q p))
    have := pos p
    --> this : 0 < Φ p
    refine ⟨?_, ?_, ?_⟩ <;> field_simp <;> ring
  obtain ⟨c, hc⟩ := poincare hg
  --> c : ℝ;  hc : 0 ≤ av fun p => x p ^ 2 + y p ^ 2 - 3 * (g p - c) ^ 2
  have i1 := hΦ.2.2 _ _ _ (hΦ.1.mul (hg.mul hg))
  --> i1 : (av fun p => 4 * ((P p * (g p * g p) + Φ p * (x p * g p + g p * x p)) * P p + (Q p * (g p * g p) + Φ p * (y p * g p + g p * y p)) * Q p) - Φ p * (g p * g p) * L p) = 0
  have i2 := hΘ.2.2 _ _ _ (hg.comp (F := fun z => (z - c) ^ 2) (F' := fun p => 2 * (g p - c)) (fun p => by diff; norm_num) (by have := hg.c; /-> this : Continuous g  ⊢ Continuous fun p => 2 * (g p - c) -/ fun_prop))
  --> i2 : (av fun p => 4 * (2 * (g p - c) * x p * U p + 2 * (g p - c) * y p * V p) - (g p - c) ^ 2 * M p) = 0
  obtain ⟨⟨_, _, _, -, -, -⟩, _, -⟩ := hΦ
  --> c✝ : Continuous Φ;  cx✝ : Continuous P;  cy✝ : Continuous Q;  left✝ : Continuous L
  obtain ⟨⟨_, _, _, -, -, -⟩, _, -⟩ := hΘ
  --> c✝ : Continuous Θ;  cx✝ : Continuous U;  cy✝ : Continuous V;  left✝ : Continuous M
  obtain ⟨_, _, _, -, -, -⟩ := hg
  --> c✝ : Continuous g;  cx✝ : Continuous x;  cy✝ : Continuous y
  obtain ⟨_, _, _, -, -, -⟩ := hφ
  --> c✝ : Continuous φ;  cx✝ : Continuous X;  cy✝ : Continuous Y
  have key : ∀ A B C : Fn, av A = 0 → av B = 0 → 0 ≤ av C → Continuous A → Continuous B → Continuous C →
      (∀ p, b * φ p ^ 2 - 2 * σ * c * φ p + σ * c ^ 2 + A p + B p + 4 * m * C p ≤ 4 * (X p ^ 2 + Y p ^ 2) + W p * φ p ^ 2) →
      b * av (fun p => φ p ^ 2) - σ * av φ ^ 2 ≤ av fun p => 4 * (X p ^ 2 + Y p ^ 2) + W p * φ p ^ 2 := by
    intro A B C hA hB hC _ _ _ h
    --> A B C : ℝ × ℝ → ℝ;  hA : av A = 0;  hB : av B = 0;  hC : 0 ≤ av C;  a✝² : Continuous A
    --> a✝¹ : Continuous B;  a✝ : Continuous C
    --> h : ∀ (p : ℝ × ℝ), b * φ p ^ 2 - 2 * σ * c * φ p + σ * c ^ 2 + A p + B p + 4 * m * C p ≤ 4 * (X p ^ 2 + Y p ^ 2) + W p * φ p ^ 2
    refine le_trans ?_ (av_mono h (by fun_prop) (by fun_prop))
    --> ⊢ … ≤ av fun p => b * φ p ^ 2 - 2 * σ * c * φ p + σ * c ^ 2 + A p + B p + 4 * m * C p
    simp (disch := fun_prop) only [av_add, av_sub, av_mul, av_const]
    --> ⊢ … ≤ (b * av fun p => φ p ^ 2) - 2 * σ * c * av φ + σ * c ^ 2 + av A + av B + 4 * m * av C
    linarith [mul_nonneg hm hC, mul_nonneg hσ (sq_nonneg (av φ - c))]
  refine key _ _ _ i1 i2 hc (by fun_prop) (by fun_prop) (by fun_prop) fun p => ?_
  --> p : ℝ × ℝ
  --> ⊢ b * φ p ^ 2 - 2 * σ * c * φ p + σ * c ^ 2 + (4 * ((P p * (g p * g p) + Φ p * (x p * g p + g p * x p)) * P p + (Q p * (g p * g p) + Φ p * (y p * g p + g p * y p)) * Q p) - Φ p * (g p * g p) * L p) + (4 * (2 * (g p - c) * x p * U p + 2 * (g p - c) * y p * V p) - (g p - c) ^ 2 * M p) + 4 * m * (x p ^ 2 + y p ^ 2 - 3 * (g p - c) ^ 2) ≤ …
  rw [(e p).1, (e p).2.1, (e p).2.2]
  --> ⊢ b * (Φ p * g p) ^ 2 - 2 * σ * c * (Φ p * g p) + σ * c ^ 2 + … + … + … ≤ 4 * ((P p * g p + Φ p * x p) ^ 2 + (Q p * g p + Φ p * y p) ^ 2) + W p * (Φ p * g p) ^ 2
  linarith [h3 p (g p - c) (x p) (y p), mul_le_mul_of_nonneg_left (h1 p) (mul_nonneg (pos p).le (sq_nonneg (g p))),
    mul_le_mul_of_nonneg_left (h2 p) (sq_nonneg c)]

def well (s : ℝ) : ℝ := depth / cosh √s ^ 2
@[fun_prop] lemma well_cont : Continuous well := continuous_const.div (by fun_prop) fun r => (pow_pos (cosh_pos _) 2).ne'
def shapePot (t : ℝ) (p : ℝ × ℝ) : ℝ :=
  -(well (side t (-1 / 2) (√3 / 2) p) + well (side t (-1 / 2) (-√3 / 2) p) + well (side t 1 0 p))
@[fun_prop] lemma shapePot_cont (t : ℝ) : Continuous (shapePot t) := by unfold shapePot side; /-> ⊢ Continuous fun p => -(well (t / 2 * (1 + cos p.1 * (-1 / 2 * cos p.2 + √3 / 2 * sin p.2))) + well (t / 2 * (1 + cos p.1 * (-1 / 2 * cos p.2 + -√3 / 2 * sin p.2))) + well (t / 2 * (1 + cos p.1 * (1 * cos p.2 + 0 * sin p.2)))) -/ fun_prop

/-- At squared hyperradius `t`, the hyperangular operator `Λ² + t V` is at least `b - σ P₀`. -/
def Ang (t b σ : ℝ) : Prop := ∀ φ X Y, Sm φ X Y →
  b * av (fun p => φ p ^ 2) - σ * av φ ^ 2 ≤ av fun p => 4 * (X p ^ 2 + Y p ^ 2) + t * shapePot t p * φ p ^ 2

/-- The squared sides of a triangle with squared hyperradius `t`. -/
def Tri (t x y z : ℝ) : Prop := x + y + z = 3 / 2 * t ∧ x ^ 2 + y ^ 2 + z ^ 2 ≤ 2 * (x * y + y * z + z * x)
lemma Tri.rot {t x y z : ℝ} (h : Tri t x y z) : Tri t y z x := ⟨by linarith [h.1], by linarith [h.2]⟩
lemma Tri.swap {t x y z : ℝ} (h : Tri t x y z) : Tri t x z y := ⟨by linarith [h.1], by linarith [h.2]⟩

lemma quad_nonneg {w G U V : ℝ} (hw : 0 ≤ w) (hG : 0 ≤ G) (H : 12 * (U ^ 2 + V ^ 2) ≤ G * w) (h x y : ℝ) :
    0 ≤ 4 / 3 * w * (x ^ 2 + y ^ 2) - 8 * h * (x * U + y * V) + G * h ^ 2 := by
  rcases hw.eq_or_lt with rfl | hw
  --> hw : 0 ≤ 0;  H : 12 * (U ^ 2 + V ^ 2) ≤ G * 0
  --> ⊢ 0 ≤ 4 / 3 * 0 * (x ^ 2 + y ^ 2) - 8 * h * (x * U + y * V) + G * h ^ 2
  · obtain rfl : U = 0 := by nlinarith [sq_nonneg U, sq_nonneg V]
    --> ⊢ 0 ≤ 4 / 3 * 0 * (x ^ 2 + y ^ 2) - 8 * h * (x * 0 + y * V) + G * h ^ 2
    obtain rfl : V = 0 := by nlinarith [sq_nonneg V]
    --> ⊢ 0 ≤ 4 / 3 * 0 * (x ^ 2 + y ^ 2) - 8 * h * (x * 0 + y * 0) + G * h ^ 2
    simp; /-> ⊢ 0 ≤ G * h ^ 2 -/ positivity
  --> hw : 0 < w
  · refine nonneg_of_mul_nonneg_right ?_ hw
    --> ⊢ 0 ≤ w * (4 / 3 * w * (x ^ 2 + y ^ 2) - 8 * h * (x * U + y * V) + G * h ^ 2)
    linarith [sq_nonneg (w * x - 3 * h * U), sq_nonneg (w * y - 3 * h * V), mul_le_mul_of_nonneg_left H (sq_nonneg h)]

/-- With Faddeev sums for `Φ` and `Θ`, it is enough to check each pair by itself. -/
theorem ang_of_pairs {f f' f'' g g' g'' : ℝ → ℝ} (hf : Twice f f' f'') (hg : Twice g g' g'') {t b σ m : ℝ} (μ ν : ℝ) (hσ : 0 ≤ σ) (hm : 0 ≤ m)
    (H : ∀ x y z, Tri t x y z → 0 < f x + f y + f z ∧ σ ≤ σ * (f x + f y + f z) ∧ m ≤ (f x + f y + f z) ^ 2 ∧
      0 ≤ lap t f' f'' x - t * well x * (f x + f y + f z) - b * f x + σ / 3 + μ * (x - t / 2) ∧
      ∃ G, 0 ≤ G ∧ G ≤ lap t g' g'' x + 4 * m - σ * f x + ν * (x - t / 2) ∧
        12 * (x * (t - x) * g' x ^ 2) ≤ G * ((f x + f y + f z) ^ 2 - m)) : Ang t b σ := by
  have s3 : √3 ^ 2 = 3 := sq_sqrt (by norm_num)
  have n1 : (-1 / 2 : ℝ) ^ 2 + (√3 / 2) ^ 2 = 1 := by linarith
  have n2 : (-1 / 2 : ℝ) ^ 2 + (-√3 / 2) ^ 2 = 1 := by linarith
  have n3 : (1 : ℝ) ^ 2 + 0 ^ 2 = 1 := by norm_num
  have T : ∀ p, Tri t (side t (-1 / 2) (√3 / 2) p) (side t (-1 / 2) (-√3 / 2) p) (side t 1 0 p) := fun p => by
    --> p : ℝ × ℝ  ⊢ Tri t (side t (-1 / 2) (√3 / 2) p) (side t (-1 / 2) (-√3 / 2) p) (side t 1 0 p)
    unfold side
    --> ⊢ Tri t (t / 2 * (1 + cos p.1 * (-1 / 2 * cos p.2 + √3 / 2 * sin p.2))) (t / 2 * (1 + cos p.1 * (-1 / 2 * cos p.2 + -√3 / 2 * sin p.2))) (t / 2 * (1 + cos p.1 * (1 * cos p.2 + 0 * sin p.2)))
    refine ⟨by ring, ?_⟩
    --> ⊢ … ^ 2 + … ^ 2 + … ^ 2 ≤ 2 * (t / 2 * (1 + cos p.1 * (-1 / 2 * cos p.2 + √3 / 2 * sin p.2)) * (t / 2 * (1 + cos p.1 * (-1 / 2 * cos p.2 + -√3 / 2 * sin p.2))) + t / 2 * (1 + cos p.1 * (-1 / 2 * cos p.2 + -√3 / 2 * sin p.2)) * (t / 2 * (1 + cos p.1 * (1 * cos p.2 + 0 * sin p.2))) + t / 2 * (1 + cos p.1 * (1 * cos p.2 + 0 * sin p.2)) * (t / 2 * (1 + cos p.1 * (-1 / 2 * cos p.2 + √3 / 2 * sin p.2))))
    linear_combination 3 / 4 * sq_nonneg (t * sin p.1) + (t * cos p.1 * sin p.2) ^ 2 / 4 * s3
      + 3 / 4 * t ^ 2 * sin_sq_add_cos_sq p.1 + 3 / 4 * (t * cos p.1) ^ 2 * sin_sq_add_cos_sq p.2
  obtain ⟨_, _, f1, -⟩ := ridge hf t n1
  --> w✝¹ w✝ : ℝ × ℝ → ℝ
  --> f1 : HasLap (fun p => f (side t (-1 / 2) (√3 / 2) p)) w✝¹ w✝ fun p => lap t f' f'' (side t (-1 / 2) (√3 / 2) p)
  obtain ⟨_, _, f2, -⟩ := ridge hf t n2
  --> f1 : HasLap (fun p => f (side t (-1 / 2) (√3 / 2) p)) w✝³ w✝² fun p => lap t f' f'' (side t (-1 / 2) (√3 / 2) p)
  --> f2 : HasLap (fun p => f (side t (-1 / 2) (-√3 / 2) p)) w✝¹ w✝ fun p => lap t f' f'' (side t (-1 / 2) (-√3 / 2) p)
  obtain ⟨_, _, f3, -⟩ := ridge hf t n3
  --> f1 : HasLap (fun p => f (side t (-1 / 2) (√3 / 2) p)) w✝⁵ w✝⁴ fun p => lap t f' f'' (side t (-1 / 2) (√3 / 2) p)
  --> f2 : HasLap (fun p => f (side t (-1 / 2) (-√3 / 2) p)) w✝³ w✝² fun p => lap t f' f'' (side t (-1 / 2) (-√3 / 2) p)
  --> f3 : HasLap (fun p => f (side t 1 0 p)) w✝¹ w✝ fun p => lap t f' f'' (side t 1 0 p)
  obtain ⟨U1, V1, g1, e1⟩ := ridge hg t n1
  --> U1 V1 : ℝ × ℝ → ℝ
  --> g1 : HasLap (fun p => g (side t (-1 / 2) (√3 / 2) p)) U1 V1 fun p => lap t g' g'' (side t (-1 / 2) (√3 / 2) p)
  --> e1 : ∀ (p : ℝ × ℝ), U1 p ^ 2 + V1 p ^ 2 = side t (-1 / 2) (√3 / 2) p * (t - side t (-1 / 2) (√3 / 2) p) * g' (side t (-1 / 2) (√3 / 2) p) ^ 2
  obtain ⟨U2, V2, g2, e2⟩ := ridge hg t n2
  --> U2 V2 : ℝ × ℝ → ℝ
  --> g2 : HasLap (fun p => g (side t (-1 / 2) (-√3 / 2) p)) U2 V2 fun p => lap t g' g'' (side t (-1 / 2) (-√3 / 2) p)
  --> e2 : ∀ (p : ℝ × ℝ), U2 p ^ 2 + V2 p ^ 2 = side t (-1 / 2) (-√3 / 2) p * (t - side t (-1 / 2) (-√3 / 2) p) * g' (side t (-1 / 2) (-√3 / 2) p) ^ 2
  obtain ⟨U3, V3, g3, e3⟩ := ridge hg t n3
  --> U3 V3 : ℝ × ℝ → ℝ;  g3 : HasLap (fun p => g (side t 1 0 p)) U3 V3 fun p => lap t g' g'' (side t 1 0 p)
  --> e3 : ∀ (p : ℝ × ℝ), U3 p ^ 2 + V3 p ^ 2 = side t 1 0 p * (t - side t 1 0 p) * g' (side t 1 0 p) ^ 2
  refine fun φ X Y => barta ((f1.add f2).add f3) ((g1.add g2).add g3) (by fun_prop) hσ hm (fun p => (H _ _ _ (T p)).1) (fun p => ?_)
    (fun p => (H _ _ _ (T p)).2.1) fun p h x y => ?_
  --> φ X Y : ℝ × ℝ → ℝ;  p : ℝ × ℝ
  --> ⊢ -σ ≤ lap t f' f'' (side t (-1 / 2) (√3 / 2) p) + lap t f' f'' (side t (-1 / 2) (-√3 / 2) p) + lap t f' f'' (side t 1 0 p) + (t * shapePot t p - b) * (f (side t (-1 / 2) (√3 / 2) p) + f (side t (-1 / 2) (-√3 / 2) p) + f (side t 1 0 p))
  · unfold shapePot
    --> ⊢ -σ ≤ … + (t * -(well (side t (-1 / 2) (√3 / 2) p) + well (side t (-1 / 2) (-√3 / 2) p) + well (side t 1 0 p)) - b) * …
    linear_combination (H _ _ _ (T p)).2.2.2.1 + (H _ _ _ (T p).rot).2.2.2.1 + (H _ _ _ (T p).rot.rot).2.2.2.1 + μ * (T p).1
  --> φ X Y : ℝ × ℝ → ℝ;  p : ℝ × ℝ;  h x y : ℝ
  --> ⊢ 0 ≤ 4 * ((f (side t (-1 / 2) (√3 / 2) p) + f (side t (-1 / 2) (-√3 / 2) p) + f (side t 1 0 p)) ^ 2 - m) * (x ^ 2 + y ^ 2) - 8 * h * (x * (U1 p + U2 p + U3 p) + y * (V1 p + V2 p + V3 p)) + (lap t g' g'' (side t (-1 / 2) (√3 / 2) p) + lap t g' g'' (side t (-1 / 2) (-√3 / 2) p) + lap t g' g'' (side t 1 0 p) + 12 * m - σ * (f (side t (-1 / 2) (√3 / 2) p) + f (side t (-1 / 2) (-√3 / 2) p) + f (side t 1 0 p))) * h ^ 2
  · obtain ⟨-, -, w1, -, G1, p1, l1, q1⟩ := H _ _ _ (T p)
    --> w1 : m ≤ (f (side t (-1 / 2) (√3 / 2) p) + f (side t (-1 / 2) (-√3 / 2) p) + f (side t 1 0 p)) ^ 2
    --> G1 : ℝ;  p1 : 0 ≤ G1
    --> l1 : G1 ≤ lap t g' g'' (side t (-1 / 2) (√3 / 2) p) + 4 * m - σ * f (side t (-1 / 2) (√3 / 2) p) + ν * (side t (-1 / 2) (√3 / 2) p - t / 2)
    --> q1 : 12 * (side t (-1 / 2) (√3 / 2) p * (t - side t (-1 / 2) (√3 / 2) p) * g' (side t (-1 / 2) (√3 / 2) p) ^ 2) ≤ G1 * ((f (side t (-1 / 2) (√3 / 2) p) + f (side t (-1 / 2) (-√3 / 2) p) + f (side t 1 0 p)) ^ 2 - m)
    obtain ⟨-, -, w2, -, G2, p2, l2, q2⟩ := H _ _ _ (T p).rot
    --> w2 : m ≤ (f (side t (-1 / 2) (-√3 / 2) p) + f (side t 1 0 p) + f (side t (-1 / 2) (√3 / 2) p)) ^ 2
    --> G2 : ℝ;  p2 : 0 ≤ G2
    --> l2 : G2 ≤ lap t g' g'' (side t (-1 / 2) (-√3 / 2) p) + 4 * m - σ * f (side t (-1 / 2) (-√3 / 2) p) + ν * (side t (-1 / 2) (-√3 / 2) p - t / 2)
    --> q2 : 12 * (side t (-1 / 2) (-√3 / 2) p * (t - side t (-1 / 2) (-√3 / 2) p) * g' (side t (-1 / 2) (-√3 / 2) p) ^ 2) ≤ G2 * ((f (side t (-1 / 2) (-√3 / 2) p) + f (side t 1 0 p) + f (side t (-1 / 2) (√3 / 2) p)) ^ 2 - m)
    obtain ⟨-, -, w3, -, G3, p3, l3, q3⟩ := H _ _ _ (T p).rot.rot
    --> w3 : m ≤ (f (side t 1 0 p) + f (side t (-1 / 2) (√3 / 2) p) + f (side t (-1 / 2) (-√3 / 2) p)) ^ 2
    --> G3 : ℝ;  p3 : 0 ≤ G3
    --> l3 : G3 ≤ lap t g' g'' (side t 1 0 p) + 4 * m - σ * f (side t 1 0 p) + ν * (side t 1 0 p - t / 2)
    --> q3 : 12 * (side t 1 0 p * (t - side t 1 0 p) * g' (side t 1 0 p) ^ 2) ≤ G3 * ((f (side t 1 0 p) + f (side t (-1 / 2) (√3 / 2) p) + f (side t (-1 / 2) (-√3 / 2) p)) ^ 2 - m)
    rw [← e1] at q1; rw [← e2] at q2; rw [← e3] at q3
    --> q1 : 12 * (U1 p ^ 2 + V1 p ^ 2) ≤ …;  q2 : 12 * (U2 p ^ 2 + V2 p ^ 2) ≤ …
    --> q3 : 12 * (U3 p ^ 2 + V3 p ^ 2) ≤ …
    linear_combination quad_nonneg (sub_nonneg.2 w1) p1 q1 h x y + quad_nonneg (sub_nonneg.2 w2) p2 q2 h x y
      + quad_nonneg (sub_nonneg.2 w3) p3 q3 h x y + h ^ 2 * (l1 + l2 + l3) + h ^ 2 * ν * (T p).1

end Efimov
end

/-! # Hyperspherical coordinates, and counting levels from two hyperradial curves -/
noncomputable section
namespace Efimov
open MeasureTheory Set Real
open scoped InnerProductSpace

/-- The displacement `y` of particle `p`. -/
def move (p : Fin 3) : Space →L[ℝ] Cfg :=
  ContinuousLinearMap.pi fun i => (![![1, 0], ![0, 1], ![1, 1]] p i : ℝ) • ContinuousLinearMap.id ℝ Space
def dir (p k : Fin 3) : Cfg := move p (EuclideanSpace.single k 1)

lemma kinetic_eq (φ : Cfg → ℝ) (x : Cfg) : kinetic (fun _ => 1) 1 φ x = (∑ p, ∑ k, fderiv ℝ φ x (dir p k) ^ 2) / 2 := by
  have h0 : ∀ y, move 0 y = Pi.single 0 y := fun y => by funext i; /-> y : Space;  i : Fin 2  ⊢ (move 0) y i = Pi.single 0 y i -/ fin_cases i <;> simp [move]
  have h1 : ∀ y, move 1 y = Pi.single 1 y := fun y => by funext i; /-> y : Space;  i : Fin 2  ⊢ (move 1) y i = Pi.single 1 y i -/ fin_cases i <;> simp [move]
  have h2 : ∀ y, move 2 y = Pi.single 0 y + Pi.single 1 y := fun y => by funext i; /-> y : Space;  i : Fin 2  ⊢ (move 2) y i = (Pi.single 0 y + Pi.single 1 y) i -/ fin_cases i <;> simp [move]
  simp only [kinetic, Fin.sum_univ_three, Fin.sum_univ_two, dir, h0, h1, h2, map_add]
  ring

lemma kinetic_scalar {φ : Cfg → ℝ} (h : IsScalar φ) : IsScalar (kinetic (fun _ => 1) 1 φ) := fun R x => by
  --> ⊢ kinetic (fun x => 1) 1 φ (⇑R ∘ x) = kinetic (fun x => 1) 1 φ x
  let S : Cfg ≃L[ℝ] Cfg := ContinuousLinearEquiv.piCongrRight fun _ => R.toContinuousLinearEquiv
  have e := S.comp_right_fderiv (f := φ) (x := x)
  --> e : fderiv ℝ (φ ∘ ⇑S) x = fderiv ℝ φ (S x) ∘SL ↑S
  rw [show φ ∘ S = φ from funext fun x => h R x] at e
  --> e : fderiv ℝ φ x = fderiv ℝ φ (S x) ∘SL ↑S
  rw [kinetic_eq, kinetic_eq, e]
  --> ⊢ (∑ p, ∑ k, (fderiv ℝ φ (⇑R ∘ x)) (dir p k) ^ 2) / 2 = (∑ p, ∑ k, (fderiv ℝ φ (S x) ∘SL ↑S) (dir p k) ^ 2) / 2
  congr 1
  --> ⊢ ∑ p, ∑ k, (fderiv ℝ φ (⇑R ∘ x)) (dir p k) ^ 2 = ∑ p, ∑ k, (fderiv ℝ φ (S x) ∘SL ↑S) (dir p k) ^ 2
  refine Finset.sum_congr rfl fun p _ => ?_
  --> p : Fin 3;  x✝ : p ∈ Finset.univ
  --> ⊢ ∑ k, (fderiv ℝ φ (⇑R ∘ x)) (dir p k) ^ 2 = ∑ k, (fderiv ℝ φ (S x) ∘SL ↑S) (dir p k) ^ 2
  have a := (EuclideanSpace.basisFun (Fin 3) ℝ).norm_dual ((fderiv ℝ φ (R ∘ x)).comp (move p))
  --> a : ‖fderiv ℝ φ (⇑R ∘ x) ∘SL move p‖ ^ 2 = ∑ i, (fderiv ℝ φ (⇑R ∘ x) ∘SL move p) ((EuclideanSpace.basisFun (Fin 3) ℝ) i) ^ 2
  rw [((EuclideanSpace.basisFun (Fin 3) ℝ).map R).norm_dual] at a
  --> a : ∑ i, (fderiv ℝ φ (⇑R ∘ x) ∘SL move p) (((EuclideanSpace.basisFun (Fin 3) ℝ).map R) i) ^ 2 = …
  have m : ∀ y, S (move p y) = move p (R y) := fun y => by funext i; /-> y : Space;  i : Fin 2  ⊢ S ((move p) y) i = (move p) (R y) i -/ simp [S, move]
  simpa [dir, m, show S x = R ∘ x from rfl] using a.symm

lemma Test.cont {φ : Cfg → ℝ} (h : Test φ) : Continuous φ := h.1.continuous
lemma Test.dcont {φ : Cfg → ℝ} (h : Test φ) : Continuous (fderiv ℝ φ) := h.1.continuous_fderiv (by simp)
lemma Test.diff {φ : Cfg → ℝ} (h : Test φ) : Differentiable ℝ φ := h.1.differentiable (by simp)

def dens (E : ℝ) (φ : Cfg → ℝ) (x : Cfg) : ℝ := kinetic (fun _ => 1) 1 φ x + (pot x - E) * φ x ^ 2

lemma dens_cont {φ : Cfg → ℝ} (h : Test φ) (E : ℝ) : Continuous (dens E φ) := by
  have := h.cont; have := h.dcont; have := pot_cont
  --> this✝¹ : Continuous φ;  this✝ : Continuous (fderiv ℝ φ);  this : Continuous pot
  unfold dens; simp only [kinetic_eq]; /-> ⊢ Continuous fun x => (∑ p, ∑ k, (fderiv ℝ φ x) (dir p k) ^ 2) / 2 + (pot x - E) * φ x ^ 2 -/ fun_prop

lemma dens_zero {φ : Cfg → ℝ} (E : ℝ) {x : Cfg} (h : x ∉ tsupport φ) : dens E φ x = 0 := by
  simp [dens, kinetic_eq, fderiv_of_notMem_tsupport ℝ h, image_eq_zero_of_notMem_tsupport h]

lemma Test.int {φ F : Cfg → ℝ} (h : Test φ) (c : Continuous F) (z : ∀ x ∉ tsupport φ, F x = 0) : Integrable F :=
  c.integrable_of_hasCompactSupport (HasCompactSupport.intro h.2.1 z)

lemma dens_int {φ : Cfg → ℝ} (h : Test φ) (E : ℝ) : Integrable (dens E φ) := h.int (dens_cont h E) fun _ => dens_zero E

lemma level_iff (n : ℕ) (E : ℝ) : LevelAtLeast IsScalar n E ↔ ∀ φ : Fin (n + 1) → Cfg → ℝ, (∀ a, Test (φ a)) →
    ∃ c : Fin (n + 1) → ℝ, c ≠ 0 ∧ 0 ≤ ∫ x, dens E (fun x => ∑ a, c a * φ a x) x := by
  have : ∀ φ, Test φ → (E * ∫ x, φ x ^ 2 ≤ energy φ ↔ 0 ≤ ∫ x, dens E φ x) := fun φ h => by
    --> φ : Cfg → ℝ;  h : Test φ  ⊢ E * ∫ (x : Cfg), φ x ^ 2 ≤ energy φ ↔ 0 ≤ ∫ (x : Cfg), dens E φ x
    have : energy φ = (∫ x, dens E φ x) + E * ∫ x, φ x ^ 2 := by
      have := h.cont
      --> this : Continuous φ
      rw [← integral_const_mul, ← integral_add (dens_int h E) (h.int (by fun_prop) fun x hx => by simp [image_eq_zero_of_notMem_tsupport hx]), energy]
      --> ⊢ ∫ (x : Fin 2 → Space), kinetic (fun x => 1) 1 φ x + (force (x 0) + force (x 1) + force (x 0 - x 1)) * φ x ^ 2 = ∫ (a : Cfg), dens E φ a + E * φ a ^ 2
      congr 1; ext x; unfold dens pot; /-> x : Fin 2 → Space  ⊢ … = kinetic (fun x => 1) 1 φ x + (force (x 0) + force (x 1) + force (x 0 - x 1) - E) * φ x ^ 2 + E * φ x ^ 2 -/ ring
    rw [this, le_add_iff_nonneg_left]
  exact forall₂_congr fun φ h => exists_congr fun c => and_congr_right fun _ => this _ (Test.sum h c)

/-- Planar Jacobi vectors `(a, b)` and `(c, d)`. -/
def jacobi (a b c d : ℝ) : Cfg := planar ((a + √3 * c) / 2) ((b + √3 * d) / 2) ((-a + √3 * c) / 2) ((-b + √3 * d) / 2)

lemma jacobi_lin (a b c d : ℝ) : jacobi a b c d = ((a + √3 * c) / 2) • dir 0 0 + ((b + √3 * d) / 2) • dir 0 1
    + ((-a + √3 * c) / 2) • dir 1 0 + ((-b + √3 * d) / 2) • dir 1 1 := by
  ext i k; /-> i : Fin 2;  k : Fin 3  ⊢ (jacobi a b c d i).ofLp k = ((… + ((-b + √3 * d) / 2) • dir 1 1) i).ofLp k -/ fin_cases i <;> fin_cases k <;> simp [jacobi, planar, dir, move]

def gramOf (t X Y : ℝ) : R3 := ((2 * t - X + √3 * Y) / 4, (t - 2 * X) / 4, (2 * t - X - √3 * Y) / 4)
lemma s3 : √3 ^ 2 = (3 : ℝ) := sq_sqrt (by norm_num)

lemma gram_jacobi (a b c d : ℝ) : gram (jacobi a b c d) =
    gramOf (a ^ 2 + b ^ 2 + c ^ 2 + d ^ 2) (a ^ 2 + b ^ 2 - c ^ 2 - d ^ 2) (2 * (a * c + b * d)) := by
  simp only [jacobi, gram_planar, gramOf, Prod.mk.injEq]
  refine ⟨?_, ?_, ?_⟩ <;> linear_combination (c ^ 2 + d ^ 2) / 4 * s3

def hyper (q : R3) : Cfg := jacobi (q.1 * (cos (q.2.1 / 2) * cos (q.2.2 / 2))) (q.1 * -(sin (q.2.1 / 2) * sin (q.2.2 / 2)))
  (q.1 * (cos (q.2.1 / 2) * sin (q.2.2 / 2))) (q.1 * (sin (q.2.1 / 2) * cos (q.2.2 / 2)))
def hyperGram (q : R3) : R3 := gramOf (q.1 ^ 2) (q.1 ^ 2 * cos q.2.1 * cos q.2.2) (q.1 ^ 2 * cos q.2.1 * sin q.2.2)

@[fun_prop] lemma hyper_cont : Continuous hyper := by unfold hyper; simp only [jacobi_lin]; fun_prop

lemma gram_hyper (q : R3) : gram (hyper q) = hyperGram q := by
  obtain ⟨r, ξ, θ⟩ := q
  --> r ξ θ : ℝ  ⊢ gram (hyper (r, ξ, θ)) = hyperGram (r, ξ, θ)
  obtain ⟨ξ, rfl⟩ : ∃ x, ξ = 2 * x := ⟨ξ / 2, by ring⟩
  --> ⊢ gram (hyper (r, 2 * ξ, θ)) = hyperGram (r, 2 * ξ, θ)
  obtain ⟨θ, rfl⟩ : ∃ x, θ = 2 * x := ⟨θ / 2, by ring⟩
  --> ⊢ gram (hyper (r, 2 * ξ, 2 * θ)) = hyperGram (r, 2 * ξ, 2 * θ)
  simp only [hyper, gram_jacobi, hyperGram, mul_div_cancel_left₀ _ (two_ne_zero (α := ℝ)), cos_two_mul, sin_two_mul]
  have := sin_sq_add_cos_sq ξ; have := sin_sq_add_cos_sq θ
  --> this✝ : sin ξ ^ 2 + cos ξ ^ 2 = 1;  this : sin θ ^ 2 + cos θ ^ 2 = 1  ⊢ (long)
  congr 1 <;> grind

lemma gramOf_cone (t X Y : ℝ) : gramOf t X Y ∈ cone ↔ 0 < t ∧ X ^ 2 + Y ^ 2 < t ^ 2 := by
  have e : (2 * t - X + √3 * Y) / 4 * ((2 * t - X - √3 * Y) / 4) = ((t - 2 * X) / 4) ^ 2 + 3 / 16 * (t ^ 2 - X ^ 2 - Y ^ 2) := by
    linear_combination -Y ^ 2 / 16 * s3
  have b : X ^ 2 + Y ^ 2 < t ^ 2 → |X - √3 * Y| < |2 * t| := fun h => sq_lt_sq.1 (by
    --> h : X ^ 2 + Y ^ 2 < t ^ 2  ⊢ (X - √3 * Y) ^ 2 < (2 * t) ^ 2
    linear_combination 4 * h + sq_nonneg (√3 * X + Y) + (X ^ 2 + Y ^ 2) * s3)
  simp only [cone, gramOf, mem_ofPred_eq, e]
  --> ⊢ 0 < (2 * t - X + √3 * Y) / 4 ∧ ((t - 2 * X) / 4) ^ 2 < ((t - 2 * X) / 4) ^ 2 + 3 / 16 * (t ^ 2 - X ^ 2 - Y ^ 2) ↔ 0 < t ∧ X ^ 2 + Y ^ 2 < t ^ 2
  constructor <;> rintro ⟨h1, h2⟩ <;> refine ⟨?_, by linarith⟩ <;> have := abs_lt.1 (b (by linarith)) <;>
    rcases abs_cases (2 * t) with h | h <;> linarith

def hyperSet : Set R3 := Ioi 0 ×ˢ Ioo 0 (π / 2) ×ˢ Ioo (-π) π

lemma hyper_integral {F : Cfg → ℝ} (hF : IsScalar F) (hm : Measurable F) :
    ∫ x, F x = 2 * π ^ 2 * ∫ q in hyperSet, 3 * √3 / 16 * (q.1 ^ 5 * (sin q.2.1 * cos q.2.1)) * F (hyper q) := by
  have sc : ∀ x ∈ Ioo 0 (π / 2), 0 < sin x ∧ 0 < cos x := fun x hx =>
    ⟨sin_pos_of_pos_of_lt_pi hx.1 (by linarith [hx.2, pi_pos]), cos_pos_of_mem_Ioo ⟨by linarith [hx.1, pi_pos], hx.2⟩⟩
  refine scalar_integral hF hm (T := hyperGram) (measurableSet_Ioi.prod (measurableSet_Ioo.prod measurableSet_Ioo)) ?_ ?_ ?_ ?_
    fun q _ x hx => scalar_eq hF (by rw [hx, gram_hyper])
  --> ⊢ ∀ p ∈ Ioi 0 ×ˢ Ioo 0 (π / 2) ×ˢ Ioo (-π) π, HasJac hyperGram (3 * √3 / 16 * (p.1 ^ 5 * (sin p.2.1 * cos p.2.1))) p
  · rintro ⟨r, ξ, θ⟩ ⟨hr : 0 < r, hξ, -⟩
    --> r ξ θ : ℝ;  hr : 0 < r;  hξ : (r, ξ, θ).2.1 ∈ Ioo 0 (π / 2)
    --> ⊢ HasJac hyperGram (3 * √3 / 16 * ((r, ξ, θ).1 ^ 5 * (sin (r, ξ, θ).2.1 * cos (r, ξ, θ).2.1))) (r, ξ, θ)
    obtain ⟨hs : 0 < sin ξ, hc : 0 < cos ξ⟩ := sc _ hξ
    --> hs : 0 < sin ξ;  hc : 0 < cos ξ
    unfold HasJac hyperGram gramOf
    dsimp only
    refine ⟨by fun_prop, _, _, _, by diff_all, by diff_all, by diff_all, ?_⟩
    rw [abs_eq (by positivity)]
    right
    simp only [det3]; push_cast
    linear_combination -(3 * √3 / 16 * (r ^ 5 * (sin ξ * cos ξ))) * sin_sq_add_cos_sq θ
  --> ⊢ InjOn hyperGram (Ioi 0 ×ˢ Ioo 0 (π / 2) ×ˢ Ioo (-π) π)
  · rintro ⟨r, ξ, θ⟩ ⟨hr : 0 < r, hξ, hθ⟩ ⟨r', ξ', θ'⟩ ⟨hr' : 0 < r', hξ', hθ'⟩ h
    --> r ξ θ : ℝ;  hr : 0 < r;  hξ : (r, ξ, θ).2.1 ∈ Ioo 0 (π / 2);  hθ : (r, ξ, θ).2.2 ∈ Ioo (-π) π
    --> r' ξ' θ' : ℝ;  hr' : 0 < r';  hξ' : (r', ξ', θ').2.1 ∈ Ioo 0 (π / 2)
    --> hθ' : (r', ξ', θ').2.2 ∈ Ioo (-π) π;  h : hyperGram (r, ξ, θ) = hyperGram (r', ξ', θ')
    --> ⊢ (r, ξ, θ) = (r', ξ', θ')
    simp only [hyperGram, gramOf, Prod.mk.injEq] at h hξ hξ' ⊢
    --> hξ : ξ ∈ Ioo 0 (π / 2);  hξ' : ξ' ∈ Ioo 0 (π / 2)
    --> h : (2 * r ^ 2 - r ^ 2 * cos ξ * cos θ + √3 * (r ^ 2 * cos ξ * sin θ)) / 4 = (2 * r' ^ 2 - r' ^ 2 * cos ξ' * cos θ' + √3 * (r' ^ 2 * cos ξ' * sin θ')) / 4 ∧ (r ^ 2 - 2 * (r ^ 2 * cos ξ * cos θ)) / 4 = (r' ^ 2 - 2 * (r' ^ 2 * cos ξ' * cos θ')) / 4 ∧ (2 * r ^ 2 - r ^ 2 * cos ξ * cos θ - √3 * (r ^ 2 * cos ξ * sin θ)) / 4 = (2 * r' ^ 2 - r' ^ 2 * cos ξ' * cos θ' - √3 * (r' ^ 2 * cos ξ' * sin θ')) / 4
    --> ⊢ r = r' ∧ ξ = ξ' ∧ θ = θ'
    obtain rfl : r = r' := (sq_eq_sq₀ hr.le hr'.le).1 (by linarith)
    --> ⊢ r = r ∧ ξ = ξ' ∧ θ = θ'
    have := polarCoord.symm.injOn (x₁ := (r ^ 2 * cos ξ, θ)) (x₂ := (r ^ 2 * cos ξ', θ'))
      ⟨mul_pos (pow_pos hr 2) (sc _ hξ).2, hθ⟩ ⟨mul_pos (pow_pos hr 2) (sc _ hξ').2, hθ'⟩ (by
        --> ⊢ ↑polarCoord.symm (r ^ 2 * cos ξ, θ) = ↑polarCoord.symm (r ^ 2 * cos ξ', θ')
        simp only [polarCoord_symm_apply, Prod.mk.injEq]
        --> ⊢ r ^ 2 * cos ξ * cos θ = r ^ 2 * cos ξ' * cos θ' ∧ r ^ 2 * cos ξ * sin θ = r ^ 2 * cos ξ' * sin θ'
        exact ⟨by linarith, mul_left_cancel₀ (by positivity : √3 ≠ 0) (by linarith)⟩)
    --> this : (r ^ 2 * cos ξ, θ) = (r ^ 2 * cos ξ', θ')
    rw [Prod.mk.injEq] at this
    --> this : r ^ 2 * cos ξ = r ^ 2 * cos ξ' ∧ θ = θ'
    exact ⟨rfl, injOn_cos ⟨hξ.1.le, by linarith [hξ.2, pi_pos]⟩ ⟨hξ'.1.le, by linarith [hξ'.2, pi_pos]⟩
      (mul_left_cancel₀ (by positivity) this.1), this.2⟩
  --> ⊢ MapsTo hyperGram (Ioi 0 ×ˢ Ioo 0 (π / 2) ×ˢ Ioo (-π) π) cone
  · rintro ⟨r, ξ, θ⟩ ⟨hr : 0 < r, hξ, -⟩
    --> r ξ θ : ℝ;  hr : 0 < r;  hξ : (r, ξ, θ).2.1 ∈ Ioo 0 (π / 2)  ⊢ hyperGram (r, ξ, θ) ∈ cone
    refine (gramOf_cone _ _ _).2 ⟨pow_pos hr 2, ?_⟩
    --> ⊢ ((r, ξ, θ).1 ^ 2 * cos (r, ξ, θ).2.1 * cos (r, ξ, θ).2.2) ^ 2 + ((r, ξ, θ).1 ^ 2 * cos (r, ξ, θ).2.1 * sin (r, ξ, θ).2.2) ^ 2 < ((r, ξ, θ).1 ^ 2) ^ 2
    linear_combination pow_pos (mul_pos (pow_pos hr 2) (sc _ hξ).1) 2 + r ^ 4 * sin_sq_add_cos_sq ξ + r ^ 4 * cos ξ ^ 2 * sin_sq_add_cos_sq θ
  --> ⊢ ∀ᵐ (q : R3), q ∈ cone → q ∈ hyperGram '' Ioi 0 ×ˢ Ioo 0 (π / 2) ×ˢ Ioo (-π) π
  · have : ∀ᵐ q : R3, q.2.2 ≠ q.1 := by
      exact (Measure.ae_prod_iff_ae_ae (p := fun q : R3 => q.2.2 ≠ q.1) (measurableSet_eq_fun measurable_snd.snd measurable_fst).compl).2
        (.of_forall fun a => Measure.quasiMeasurePreserving_snd.ae (Measure.ae_ne volume a))
    filter_upwards [this] with q hq hc
    --> q : R3;  hq : q.2.2 ≠ q.1;  hc : q ∈ cone
    obtain ⟨t, X, Y, rfl⟩ : ∃ t X Y, gramOf t X Y = q :=
      ⟨4 / 3 * (q.1 + q.2.2 - q.2.1), 2 / 3 * (q.1 + q.2.2 - 4 * q.2.1), 2 * (q.1 - q.2.2) / √3, by
        --> ⊢ gramOf (4 / 3 * (q.1 + q.2.2 - q.2.1)) (2 / 3 * (q.1 + q.2.2 - 4 * q.2.1)) (2 * (q.1 - q.2.2) / √3) = q
        ext <;> simp only [gramOf] <;> field_simp <;> ring⟩
    --> ⊢ gramOf t X Y ∈ hyperGram '' Ioi 0 ×ˢ Ioo 0 (π / 2) ×ˢ Ioo (-π) π
    have hY : (X, Y) ∈ polarCoord.source := .inr fun h : Y = 0 => hq (by simp [gramOf, h])
    obtain ⟨⟨ρ, θ⟩, ⟨hρ : 0 < ρ, hθ⟩, e⟩ := polarCoord.symm.surjOn hY
    --> ρ θ : ℝ;  e : ↑polarCoord.symm (ρ, θ) = (X, Y);  hρ : 0 < ρ;  hθ : (ρ, θ).2 ∈ Ioo (-π) π
    obtain ⟨rfl, rfl⟩ : ρ * cos θ = X ∧ ρ * sin θ = Y := by simpa using e
    --> ⊢ gramOf t (ρ * cos θ) (ρ * sin θ) ∈ hyperGram '' Ioi 0 ×ˢ Ioo 0 (π / 2) ×ˢ Ioo (-π) π
    obtain ⟨ht, h⟩ := (gramOf_cone _ _ _).1 hc
    --> ht : 0 < t;  h : (ρ * cos θ) ^ 2 + (ρ * sin θ) ^ 2 < t ^ 2
    have h1 : ρ / t < 1 := (div_lt_one ht).2 (lt_of_pow_lt_pow_left₀ 2 ht.le (by linear_combination h - ρ ^ 2 * sin_sq_add_cos_sq θ))
    have h0 := div_pos hρ ht
    --> h0 : 0 < ρ / t
    refine ⟨(√t, arccos (ρ / t), θ), ⟨sqrt_pos.2 ht, ⟨arccos_pos.2 h1, arccos_lt_pi_div_two.2 h0⟩, hθ⟩, ?_⟩
    --> ⊢ hyperGram (√t, arccos (ρ / t), θ) = gramOf t (ρ * cos θ) (ρ * sin θ)
    simp only [hyperGram, sq_sqrt ht.le, cos_arccos (by linarith) h1.le, mul_div_cancel₀ _ ht.ne']

lemma pot_hyper (q : R3) : pot (hyper q) = shapePot (q.1 ^ 2) q.2 := by
  have f : ∀ y, force y = -well (‖y‖ ^ 2) := fun y => by simp [force, well, neg_div]
  have := gram_hyper q
  --> this : gram (hyper q) = hyperGram q
  simp only [gram, hyperGram, gramOf, Prod.mk.injEq] at this
  --> this : ‖hyper q 0‖ ^ 2 = (2 * q.1 ^ 2 - q.1 ^ 2 * cos q.2.1 * cos q.2.2 + √3 * (q.1 ^ 2 * cos q.2.1 * sin q.2.2)) / 4 ∧ ⟪hyper q 0, hyper q 1⟫_ℝ = (q.1 ^ 2 - 2 * (q.1 ^ 2 * cos q.2.1 * cos q.2.2)) / 4 ∧ ‖hyper q 1‖ ^ 2 = (2 * q.1 ^ 2 - q.1 ^ 2 * cos q.2.1 * cos q.2.2 - √3 * (q.1 ^ 2 * cos q.2.1 * sin q.2.2)) / 4
  simp only [pot, f, shapePot, norm_sub_sq_real, this.1, this.2.1, this.2.2, side]
  ring_nf

/-- A scalar function's derivatives in hyperspherical coordinates. -/
lemma hyper_derivs {φ : Cfg → ℝ} (h : Test φ) : ∃ D X Y : R3 → ℝ, Continuous D ∧
    (∀ r p, HasDerivAt (fun r => φ (hyper (r, p))) (D (r, p)) r) ∧
    (∀ r, Sm (fun p => φ (hyper (r, p))) (fun p => r / 2 * X (r, p)) (fun p => r / 2 * Y (r, p))) ∧
    ∀ q, D q ^ 2 + X q ^ 2 + Y q ^ 2 ≤ kinetic (fun _ => 1) 1 φ (hyper q) := by
  have cφ := h.cont
  --> cφ : Continuous φ
  obtain ⟨A, B, C, D, cA, cB, cC, cD, hk, hd⟩ : ∃ A B C D : Cfg → ℝ, Continuous A ∧ Continuous B ∧ Continuous C ∧ Continuous D ∧
      (∀ x, A x ^ 2 + B x ^ 2 + C x ^ 2 + D x ^ 2 ≤ kinetic (fun _ => 1) 1 φ x) ∧
      ∀ {a b c d : ℝ → ℝ} {a' b' c' d' t : ℝ}, HasDerivAt a a' t → HasDerivAt b b' t → HasDerivAt c c' t → HasDerivAt d d' t →
        ∀ x, jacobi (a t) (b t) (c t) (d t) = x →
        HasDerivAt (fun t => φ (jacobi (a t) (b t) (c t) (d t))) (a' * A x + b' * B x + c' * C x + d' * D x) t := by
    have := h.dcont
    --> this : Continuous (fderiv ℝ φ)
    refine ⟨fun x => (fderiv ℝ φ x (dir 0 0) - fderiv ℝ φ x (dir 1 0)) / 2, fun x => (fderiv ℝ φ x (dir 0 1) - fderiv ℝ φ x (dir 1 1)) / 2,
      fun x => √3 * ((fderiv ℝ φ x (dir 0 0) + fderiv ℝ φ x (dir 1 0)) / 2), fun x => √3 * ((fderiv ℝ φ x (dir 0 1) + fderiv ℝ φ x (dir 1 1)) / 2),
      by fun_prop, by fun_prop, by fun_prop, by fun_prop, fun x => ?_, fun ha hb hc hd x hx => ?_⟩
    --> x : Cfg
    --> ⊢ (fun x => ((fderiv ℝ φ x) (dir 0 0) - (fderiv ℝ φ x) (dir 1 0)) / 2) x ^ 2 + (fun x => ((fderiv ℝ φ x) (dir 0 1) - (fderiv ℝ φ x) (dir 1 1)) / 2) x ^ 2 + (fun x => √3 * (((fderiv ℝ φ x) (dir 0 0) + (fderiv ℝ φ x) (dir 1 0)) / 2)) x ^ 2 + (fun x => √3 * (((fderiv ℝ φ x) (dir 0 1) + (fderiv ℝ φ x) (dir 1 1)) / 2)) x ^ 2 ≤ kinetic (fun x => 1) 1 φ x
    · have h2 : ∀ k, dir 2 k = dir 0 k + dir 1 k := fun k => by funext i; /-> k : Fin 3;  i : Fin 2  ⊢ dir 2 k i = (dir 0 k + dir 1 k) i -/ fin_cases i <;> simp [dir, move]
      simp only [kinetic_eq, Fin.sum_univ_three, h2, map_add, mul_pow, s3]
      linarith [sq_nonneg (fderiv ℝ φ x (dir 0 2)), sq_nonneg (fderiv ℝ φ x (dir 1 2)), sq_nonneg (fderiv ℝ φ x (dir 0 2) + fderiv ℝ φ x (dir 1 2))]
    --> a✝ b✝ c✝ d✝ : ℝ → ℝ;  a'✝ b'✝ c'✝ d'✝ t✝ : ℝ;  ha : HasDerivAt a✝ a'✝ t✝;  hb : HasDerivAt b✝ b'✝ t✝
    --> hc : HasDerivAt c✝ c'✝ t✝;  hd : HasDerivAt d✝ d'✝ t✝;  x : Cfg
    --> hx : jacobi (a✝ t✝) (b✝ t✝) (c✝ t✝) (d✝ t✝) = x
    --> ⊢ HasDerivAt (fun t => φ (jacobi (a✝ t) (b✝ t) (c✝ t) (d✝ t))) (a'✝ * (fun x => ((fderiv ℝ φ x) (dir 0 0) - (fderiv ℝ φ x) (dir 1 0)) / 2) x + b'✝ * (fun x => ((fderiv ℝ φ x) (dir 0 1) - (fderiv ℝ φ x) (dir 1 1)) / 2) x + c'✝ * (fun x => √3 * (((fderiv ℝ φ x) (dir 0 0) + (fderiv ℝ φ x) (dir 1 0)) / 2)) x + d'✝ * (fun x => √3 * (((fderiv ℝ φ x) (dir 0 1) + (fderiv ℝ φ x) (dir 1 1)) / 2)) x) t✝
    · have := (((((ha.fun_add (hc.const_mul √3)).div_const 2).smul_const (dir 0 0)).fun_add
        (((hb.fun_add (hd.const_mul √3)).div_const 2).smul_const (dir 0 1))).fun_add
        (((ha.fun_neg.fun_add (hc.const_mul √3)).div_const 2).smul_const (dir 1 0))).fun_add
        (((hb.fun_neg.fun_add (hd.const_mul √3)).div_const 2).smul_const (dir 1 1))
      --> this : HasDerivAt (fun i => ((a✝ i + √3 * c✝ i) / 2) • dir 0 0 + ((b✝ i + √3 * d✝ i) / 2) • dir 0 1 + ((-a✝ i + √3 * c✝ i) / 2) • dir 1 0 + ((-b✝ i + √3 * d✝ i) / 2) • dir 1 1) (((a'✝ + √3 * c'✝) / 2) • dir 0 0 + ((b'✝ + √3 * d'✝) / 2) • dir 0 1 + ((-a'✝ + √3 * c'✝) / 2) • dir 1 0 + ((-b'✝ + √3 * d'✝) / 2) • dir 1 1) t✝
      simp only [jacobi_lin] at hx ⊢
      --> hx : ((a✝ t✝ + √3 * c✝ t✝) / 2) • dir 0 0 + ((b✝ t✝ + √3 * d✝ t✝) / 2) • dir 0 1 + ((-a✝ t✝ + √3 * c✝ t✝) / 2) • dir 1 0 + ((-b✝ t✝ + √3 * d✝ t✝) / 2) • dir 1 1 = x
      --> ⊢ HasDerivAt (fun t => φ (((a✝ t + √3 * c✝ t) / 2) • dir 0 0 + ((b✝ t + √3 * d✝ t) / 2) • dir 0 1 + ((-a✝ t + √3 * c✝ t) / 2) • dir 1 0 + ((-b✝ t + √3 * d✝ t) / 2) • dir 1 1)) (a'✝ * (… / 2) + b'✝ * (… / 2) + c'✝ * (√3 * …) + d'✝ * (√3 * …)) t✝
      refine ((h.diff x).hasFDerivAt.comp_hasDerivAt_of_eq _ this hx.symm).congr_deriv ?_
      --> ⊢ (fderiv ℝ φ x) (((a'✝ + √3 * c'✝) / 2) • dir 0 0 + ((b'✝ + √3 * d'✝) / 2) • dir 0 1 + ((-a'✝ + √3 * c'✝) / 2) • dir 1 0 + ((-b'✝ + √3 * d'✝) / 2) • dir 1 1) = … + …
      simp only [map_add, map_smul, smul_eq_mul]; /-> ⊢ (a'✝ + √3 * c'✝) / 2 * (fderiv ℝ φ x) (dir 0 0) + (b'✝ + √3 * d'✝) / 2 * (fderiv ℝ φ x) (dir 0 1) + (-a'✝ + √3 * c'✝) / 2 * (fderiv ℝ φ x) (dir 1 0) + (-b'✝ + √3 * d'✝) / 2 * (fderiv ℝ φ x) (dir 1 1) = … -/ ring
  --> A B C D : Cfg → ℝ;  cA : Continuous A;  cB : Continuous B;  cC : Continuous C;  cD : Continuous D
  --> hk : ∀ (x : Cfg), A x ^ 2 + B x ^ 2 + C x ^ 2 + D x ^ 2 ≤ kinetic (fun x => 1) 1 φ x
  --> hd : ∀ {a b c d : ℝ → ℝ} {a' b' c' d' t : ℝ}, HasDerivAt a a' t → HasDerivAt b b' t → HasDerivAt c c' t → HasDerivAt d d' t → ∀ (x : Cfg), jacobi (a t) (b t) (c t) (d t) = x → HasDerivAt (fun t => φ (jacobi (a t) (b t) (c t) (d t))) (a' * A x + b' * B x + c' * C x + d' * D x) t
  have rot : ∀ a b c d x, jacobi a b c d = x → -b * A x + a * B x - d * C x + c * D x = 0 := fun a b c d x hx => by
    --> a b c d : ℝ;  x : Cfg;  hx : jacobi a b c d = x  ⊢ -b * A x + a * B x - d * C x + c * D x = 0
    have := hd (a := fun t => a * cos t - b * sin t) (b := fun t => a * sin t + b * cos t) (c := fun t => c * cos t - d * sin t)
      (d := fun t => c * sin t + d * cos t) (t := 0) (by diff_all) (by diff_all) (by diff_all) (by diff_all) x (by simpa using hx)
    --> this : HasDerivAt (fun t => φ (jacobi (a * cos t - b * sin t) (a * sin t + b * cos t) (c * cos t - d * sin t) (c * sin t + d * cos t))) ((0 * cos 0 + a * (-sin 0 * 1) + -(0 * sin 0 + b * (cos 0 * 1))) * A x + (0 * sin 0 + a * (cos 0 * 1) + (0 * cos 0 + b * (-sin 0 * 1))) * B x + (0 * cos 0 + c * (-sin 0 * 1) + -(0 * sin 0 + d * (cos 0 * 1))) * C x + (0 * sin 0 + c * (cos 0 * 1) + (0 * cos 0 + d * (-sin 0 * 1))) * D x) 0
    have e : ∀ t, φ (jacobi (a * cos t - b * sin t) (a * sin t + b * cos t) (c * cos t - d * sin t) (c * sin t + d * cos t)) = φ (jacobi a b c d) :=
      fun t => scalar_eq h.2.2 (by
        --> t : ℝ
        --> ⊢ gram (jacobi (a * cos t - b * sin t) (a * sin t + b * cos t) (c * cos t - d * sin t) (c * sin t + d * cos t)) = gram (jacobi a b c d)
        rw [gram_jacobi, gram_jacobi]; clear * -; have := sin_sq_add_cos_sq t
        --> this : sin t ^ 2 + cos t ^ 2 = 1  ⊢ (long)
        congr 1 <;> grind)
    simp only [e] at this
    --> this : HasDerivAt (fun t => φ (jacobi a b c d)) … 0
    have := this.unique (hasDerivAt_const _ _)
    --> this : (0 * cos 0 + a * (-sin 0 * 1) + -(0 * sin 0 + b * (cos 0 * 1))) * A x + (0 * sin 0 + a * (cos 0 * 1) + (0 * cos 0 + b * (-sin 0 * 1))) * B x + (0 * cos 0 + c * (-sin 0 * 1) + -(0 * sin 0 + d * (cos 0 * 1))) * C x + (0 * sin 0 + c * (cos 0 * 1) + (0 * cos 0 + d * (-sin 0 * 1))) * D x = 0
    simp only [sin_zero, cos_zero] at this
    --> this : (0 * 1 + a * (-0 * 1) + -(0 * 0 + b * (1 * 1))) * A x + (0 * 0 + a * (1 * 1) + (0 * 1 + b * (-0 * 1))) * B x + (0 * 1 + c * (-0 * 1) + -(0 * 0 + d * (1 * 1))) * C x + (0 * 0 + c * (1 * 1) + (0 * 1 + d * (-0 * 1))) * D x = 0
    linarith
  let comb (f : ℝ → ℝ → ℝ → ℝ → ℝ → ℝ → ℝ → ℝ → ℝ) (q : R3) : ℝ :=
    f (cos (q.2.1 / 2) * cos (q.2.2 / 2)) (sin (q.2.1 / 2) * sin (q.2.2 / 2)) (cos (q.2.1 / 2) * sin (q.2.2 / 2)) (sin (q.2.1 / 2) * cos (q.2.2 / 2))
      (A (hyper q)) (B (hyper q)) (C (hyper q)) (D (hyper q))
  refine ⟨comb fun a b c d A B C D => a * A - b * B + c * C + d * D, comb fun a b c d A B C D => -d * A - c * B - b * C + a * D,
    comb fun a b c d A B C D => -c * A + d * B + a * C + b * D, ?_⟩
  dsimp only [comb]
  refine ⟨by fun_prop, fun r p => ?_, fun r => ⟨by fun_prop, by fun_prop, by fun_prop, fun ξ θ => ?_, fun ξ θ => ?_, fun ξ => ?_⟩, fun q => ?_⟩
  --> r : ℝ;  p : ℝ × ℝ
  --> ⊢ HasDerivAt (fun r => φ (hyper (r, p))) (cos (p.1 / 2) * cos (p.2 / 2) * A (hyper (r, p)) - sin (p.1 / 2) * sin (p.2 / 2) * B (hyper (r, p)) + cos (p.1 / 2) * sin (p.2 / 2) * C (hyper (r, p)) + sin (p.1 / 2) * cos (p.2 / 2) * D (hyper (r, p))) r
  · conv => arg 1; dsimp only [hyper]
    --> ⊢ HasDerivAt (fun r => φ (jacobi (r * (cos (p.1 / 2) * cos (p.2 / 2))) (r * -(sin (p.1 / 2) * sin (p.2 / 2))) (r * (cos (p.1 / 2) * sin (p.2 / 2))) (r * (sin (p.1 / 2) * cos (p.2 / 2))))) … r
    exact (hd (by diff_all) (by diff_all) (by diff_all) (by diff_all) (hyper (r, p)) rfl).congr_deriv (by ring)
  --> r ξ θ : ℝ
  --> ⊢ HasDerivAt (fun ξ => φ (hyper (r, ξ, θ))) (r / 2 * (-(sin ((ξ, θ).1 / 2) * cos ((ξ, θ).2 / 2)) * A (hyper (r, ξ, θ)) - cos ((ξ, θ).1 / 2) * sin ((ξ, θ).2 / 2) * B (hyper (r, ξ, θ)) - sin ((ξ, θ).1 / 2) * sin ((ξ, θ).2 / 2) * C (hyper (r, ξ, θ)) + cos ((ξ, θ).1 / 2) * cos ((ξ, θ).2 / 2) * D (hyper (r, ξ, θ)))) ξ
  · conv => arg 1; dsimp only [hyper]
    --> ⊢ HasDerivAt (fun ξ => φ (jacobi (r * (cos (ξ / 2) * cos (θ / 2))) (r * -(sin (ξ / 2) * sin (θ / 2))) (r * (cos (ξ / 2) * sin (θ / 2))) (r * (sin (ξ / 2) * cos (θ / 2))))) … ξ
    exact (hd (by diff_all) (by diff_all) (by diff_all) (by diff_all) (hyper (r, ξ, θ)) rfl).congr_deriv (by ring)
  --> r ξ θ : ℝ
  --> ⊢ HasDerivAt (fun θ => φ (hyper (r, ξ, θ))) (cos ξ * (r / 2 * (-(cos ((ξ, θ).1 / 2) * sin ((ξ, θ).2 / 2)) * A (hyper (r, ξ, θ)) + sin ((ξ, θ).1 / 2) * cos ((ξ, θ).2 / 2) * B (hyper (r, ξ, θ)) + cos ((ξ, θ).1 / 2) * cos ((ξ, θ).2 / 2) * C (hyper (r, ξ, θ)) + sin ((ξ, θ).1 / 2) * sin ((ξ, θ).2 / 2) * D (hyper (r, ξ, θ))))) θ
  · conv => arg 1; dsimp only [hyper]
    --> ⊢ HasDerivAt (fun θ => φ (jacobi (r * (cos (ξ / 2) * cos (θ / 2))) (r * -(sin (ξ / 2) * sin (θ / 2))) (r * (cos (ξ / 2) * sin (θ / 2))) (r * (sin (ξ / 2) * cos (θ / 2))))) … θ
    refine (hd (by diff_all) (by diff_all) (by diff_all) (by diff_all) (hyper (r, ξ, θ)) rfl).congr_deriv ?_
    have := rot _ _ _ _ (hyper (r, ξ, θ)) rfl
    --> this : -((r, ξ, θ).1 * -(sin ((r, ξ, θ).2.1 / 2) * sin ((r, ξ, θ).2.2 / 2))) * A (hyper (r, ξ, θ)) + (r, ξ, θ).1 * (cos ((r, ξ, θ).2.1 / 2) * cos ((r, ξ, θ).2.2 / 2)) * B (hyper (r, ξ, θ)) - (r, ξ, θ).1 * (sin ((r, ξ, θ).2.1 / 2) * cos ((r, ξ, θ).2.2 / 2)) * C (hyper (r, ξ, θ)) + (r, ξ, θ).1 * (cos ((r, ξ, θ).2.1 / 2) * sin ((r, ξ, θ).2.2 / 2)) * D (hyper (r, ξ, θ)) = 0
    --> ⊢ (long)
    rw [show cos ξ = 2 * cos (ξ / 2) ^ 2 - 1 by rw [← cos_two_mul]; congr 1; /-> ⊢ ξ = 2 * (ξ / 2) -/ ring]
    dsimp only at this ⊢
    --> this : -(r * -(sin (ξ / 2) * sin (θ / 2))) * A (hyper (r, ξ, θ)) + r * (cos (ξ / 2) * cos (θ / 2)) * B (hyper (r, ξ, θ)) - r * (sin (ξ / 2) * cos (θ / 2)) * C (hyper (r, ξ, θ)) + r * (cos (ξ / 2) * sin (θ / 2)) * D (hyper (r, ξ, θ)) = 0
    --> ⊢ (long)
    linear_combination -(sin (ξ / 2) * cos (ξ / 2)) * this
      + r * cos (ξ / 2) * (sin (θ / 2) * A (hyper (r, ξ, θ)) - cos (θ / 2) * C (hyper (r, ξ, θ))) * sin_sq_add_cos_sq (ξ / 2)
  --> r ξ : ℝ  ⊢ φ (hyper (r, ξ, π)) = φ (hyper (r, ξ, -π))
  · exact scalar_eq h.2.2 (by simp [gram_hyper, hyperGram])
  --> q : R3  ⊢ (long)
  · have e : (sin (q.2.1 / 2) ^ 2 + cos (q.2.1 / 2) ^ 2) * (sin (q.2.2 / 2) ^ 2 + cos (q.2.2 / 2) ^ 2) = 1 := by simp
    have := sq_nonneg (comb (fun a b c d A B C D => b * A + a * B - d * C + c * D) q)
    --> this : 0 ≤ comb (fun a b c d A B C D => b * A + a * B - d * C + c * D) q ^ 2  ⊢ (long)
    dsimp only [comb] at this
    --> this : 0 ≤ (sin (q.2.1 / 2) * sin (q.2.2 / 2) * A (hyper q) + cos (q.2.1 / 2) * cos (q.2.2 / 2) * B (hyper q) - sin (q.2.1 / 2) * cos (q.2.2 / 2) * C (hyper q) + cos (q.2.1 / 2) * sin (q.2.2 / 2) * D (hyper q)) ^ 2
    --> ⊢ (long)
    linear_combination hk (hyper q) + this + (A (hyper q) ^ 2 + B (hyper q) ^ 2 + C (hyper q) ^ 2 + D (hyper q) ^ 2) * e

lemma av_cont {f : R3 → ℝ} (h : Continuous f) : Continuous fun r => av fun p => f (r, p) :=
  (continuous_parametric_integral_of_continuous (f := fun r (p : ℝ × ℝ) => sin p.1 * cos p.1 * f (r, p)) (by fun_prop) box_compact).div_const _

lemma av_deriv {f f' : R3 → ℝ} (hf : Continuous f) (hf' : Continuous f') (h : ∀ r p, HasDerivAt (fun r => f (r, p)) (f' (r, p)) r) (r : ℝ) :
    HasDerivAt (fun r => av fun p => f (r, p)) (av fun p => f' (r, p)) r :=
  (deriv_under (f := fun q : R3 => sin q.2.1 * cos q.2.1 * f q) (f' := fun q : R3 => sin q.2.1 * cos q.2.1 * f' q) box_compact
    (by fun_prop) (by fun_prop) (fun r p => (h r p).const_mul (sin p.1 * cos p.1)) r).div_const _

lemma far {φ : Cfg → ℝ} (h : Test φ) (R : ℝ) : ∃ S, R ≤ S ∧ 0 ≤ S ∧ ∀ r p, S ≤ r → hyper (r, p) ∉ tsupport φ := by
  obtain ⟨C, hC⟩ := h.2.1.isCompact.exists_bound_of_continuousOn (f := fun x => (gram x).1 + (gram x).2.2 - (gram x).2.1) (by unfold gram; /-> ⊢ ContinuousOn (fun x => (‖x 0‖ ^ 2, ⟪x 0, x 1⟫_ℝ, ‖x 1‖ ^ 2).1 + (‖x 0‖ ^ 2, ⟪x 0, x 1⟫_ℝ, ‖x 1‖ ^ 2).2.2 - (‖x 0‖ ^ 2, ⟪x 0, x 1⟫_ℝ, ‖x 1‖ ^ 2).2.1) (tsupport φ) -/ fun_prop)
  --> C : ℝ;  hC : ∀ x ∈ tsupport φ, ‖(gram x).1 + (gram x).2.2 - (gram x).2.1‖ ≤ C
  refine ⟨max R (max 2 C), le_max_left _ _, by positivity, fun r p hr hx => ?_⟩
  --> r : ℝ;  p : ℝ × ℝ;  hr : max R (max 2 C) ≤ r;  hx : hyper (r, p) ∈ tsupport φ  ⊢ False
  have := (le_abs_self _).trans (hC _ hx)
  --> this : (gram (hyper (r, p))).1 + (gram (hyper (r, p))).2.2 - (gram (hyper (r, p))).2.1 ≤ C
  simp only [gram_hyper, hyperGram, gramOf, max_le_iff] at this hr
  --> this : (2 * r ^ 2 - r ^ 2 * cos p.1 * cos p.2 + √3 * (r ^ 2 * cos p.1 * sin p.2)) / 4 + (2 * r ^ 2 - r ^ 2 * cos p.1 * cos p.2 - √3 * (r ^ 2 * cos p.1 * sin p.2)) / 4 - (r ^ 2 - 2 * (r ^ 2 * cos p.1 * cos p.2)) / 4 ≤ C
  --> hr : R ≤ r ∧ 2 ≤ r ∧ C ≤ r
  nlinarith

lemma radial_nonneg {F : Cfg → ℝ} (hF : IsScalar F) (hc : Continuous F) {S : ℝ} (hS : 0 ≤ S) (hz : ∀ r p, S ≤ r → F (hyper (r, p)) = 0)
    (h : 0 ≤ ∫ r in 0..S, r ^ 5 * av fun p => F (hyper (r, p))) : 0 ≤ ∫ x, F x := by
  rw [hyper_integral hF hc.measurable, setIntegral_eq_of_subset_of_forall_sdiff_eq_zero (s := Ioo 0 S ×ˢ Ioo 0 (π / 2) ×ˢ Ioo (-π) π) (t := hyperSet)
    (measurableSet_Ioi.prod (measurableSet_Ioo.prod measurableSet_Ioo)) (prod_mono_left Ioo_subset_Ioi_self)
    (fun q hq => by rw [hz q.1 q.2 (not_lt.1 fun h => hq.2 ⟨⟨hq.1.1, h⟩, hq.1.2⟩), mul_zero]),
    setIntegral_congr_set (μ := volume) (t := Icc 0 S ×ˢ box) (Measure.set_prod_ae_eq Ioo_ae_eq_Icc (Measure.set_prod_ae_eq Ioo_ae_eq_Icc Ioo_ae_eq_Icc)),
    Measure.volume_eq_prod, setIntegral_prod _ (ContinuousOn.integrableOn_compact (isCompact_Icc.prod box_compact) (by fun_prop)),
    integral_Icc_eq_integral_Ioc, ← intervalIntegral.integral_of_le hS]
  --> ⊢ 0 ≤ 2 * π ^ 2 * ∫ (x : ℝ) in 0..S, ∫ (y : ℝ × ℝ) in box, 3 * √3 / 16 * ((x, y).1 ^ 5 * (sin (x, y).2.1 * cos (x, y).2.1)) * F (hyper (x, y)) ∂volume
  refine mul_nonneg (by positivity) ((mul_nonneg (by positivity : 0 ≤ 3 * √3 / 16 * π) h).trans_eq ?_)
  --> ⊢ (3 * √3 / 16 * π * ∫ (r : ℝ) in 0..S, r ^ 5 * av fun p => F (hyper (r, p))) = …
  rw [← intervalIntegral.integral_const_mul]
  --> ⊢ ∫ (x : ℝ) in 0..S, 3 * √3 / 16 * π * (x ^ 5 * av fun p => F (hyper (x, p))) = …
  congr 1; ext r
  --> r : ℝ
  --> ⊢ 3 * √3 / 16 * π * (r ^ 5 * av fun p => F (hyper (r, p))) = ∫ (y : ℝ × ℝ) in box, 3 * √3 / 16 * ((r, y).1 ^ 5 * (sin (r, y).2.1 * cos (r, y).2.1)) * F (hyper (r, y)) ∂volume
  simp only [av, mul_assoc, integral_const_mul]
  --> ⊢ 3 * √3 / 16 * (π * (r ^ 5 * ((∫ (p : ℝ × ℝ) in box, sin p.1 * (cos p.1 * F (hyper (r, p)))) / π))) = 3 * √3 / 16 * (r ^ 5 * ∫ (p : ℝ × ℝ) in box, sin p.1 * (cos p.1 * F (hyper (r, p))) ∂volume)
  field_simp

/-- Piecewise linear Riccati fields for the two curves bound a level, if the lower curve's field jumps up only at `n` nodes. -/
theorem count_levels (E : ℝ) (J n : ℕ) (R pa qa pb qb : ℕ → ℝ) (node : ℕ → ℕ) (h0 : R 0 = 0) (hR : ∀ j < J, R j ≤ R (j + 1))
    (hc : ∀ j ≤ J, ∀ r, 0 ≤ R j → R j < r → (j < J → r ≤ R (j + 1)) → ∃ b σ, Ang (r ^ 2) b σ ∧
      r * qa j + 4 * (pa j + qa j * (r - R j)) + (pa j + qa j * (r - R j)) ^ 2 ≤ b - σ - E * r ^ 2 ∧
      r * qb j + 4 * (pb j + qb j * (r - R j)) + (pb j + qb j * (r - R j)) ^ 2 ≤ b - E * r ^ 2)
    (hj : ∀ j < J, pb (j + 1) ≤ pb j + qb j * (R (j + 1) - R j) ∧
      (pa (j + 1) ≤ pa j + qa j * (R (j + 1) - R j) ∨ ∃ a < n, node a = j + 1)) : LevelAtLeast IsScalar n E := by
  rw [level_iff]
  --> ⊢ ∀ (φ : Fin (n + 1) → Cfg → ℝ), (∀ (a : Fin (n + 1)), Test (φ a)) → ∃ c, c ≠ 0 ∧ 0 ≤ ∫ (x : Cfg), dens E (fun x => ∑ a, c a * φ a x) x
  intro ψ hψ
  --> ψ : Fin (n + 1) → Cfg → ℝ;  hψ : ∀ (a : Fin (n + 1)), Test (ψ a)
  --> ⊢ ∃ c, c ≠ 0 ∧ 0 ≤ ∫ (x : Cfg), dens E (fun x => ∑ a, c a * ψ a x) x
  obtain ⟨c, hk, c0⟩ := Submodule.exists_mem_ne_zero_of_ne_bot (LinearMap.ker_ne_bot_of_finrank_lt
    (f := Matrix.mulVecLin (Matrix.of fun (a : Fin n) (b : Fin (n + 1)) => av fun p => ψ b (hyper (R (node a), p)))) (by simp))
  --> c : Fin (n + 1) → ℝ
  --> hk : c ∈ (Matrix.of fun a b => av fun p => ψ b (hyper (R (node ↑a), p))).mulVecLin.ker;  c0 : c ≠ 0
  refine ⟨c, c0, ?_⟩
  --> ⊢ 0 ≤ ∫ (x : Cfg), dens E (fun x => ∑ a, c a * ψ a x) x
  have hn : ∀ a < n, (av fun p => (fun x => ∑ b, c b * ψ b x) (hyper (R (node a), p))) = 0 := fun a ha => by
    --> a : ℕ;  ha : a < n  ⊢ (av fun p => (fun x => ∑ b, c b * ψ b x) (hyper (R (node a), p))) = 0
    refine Eq.trans ?_ (congrFun (LinearMap.mem_ker.1 hk) ⟨a, ha⟩)
    --> ⊢ … = (Matrix.of fun a b => av fun p => ψ b (hyper (R (node ↑a), p))).mulVecLin c ⟨a, ha⟩
    simp only [Matrix.mulVecLin_apply, Matrix.mulVec, dotProduct, Matrix.of_apply, mul_comm _ (c _), ← av_mul]
    --> ⊢ (av fun p => ∑ b, c b * ψ b (hyper (R (node a), p))) = ∑ i, av fun p => c i * ψ i (hyper (R (node a), p))
    simp only [av, Finset.mul_sum, ← Finset.sum_div]
    --> ⊢ (∫ (p : ℝ × ℝ) in box, ∑ i, sin p.1 * cos p.1 * (c i * ψ i (hyper (R (node a), p)))) / π = (∑ i, ∫ (p : ℝ × ℝ) in box, sin p.1 * cos p.1 * (c i * ψ i (hyper (R (node a), p)))) / π
    rw [integral_finsetSum _ fun b _ => box_int (by have := (hψ b).cont; /-> b : Fin (n + 1);  x✝ : b ∈ Finset.univ;  this : Continuous (ψ b)  ⊢ Continuous fun p => sin p.1 * cos p.1 * (c b * ψ b (hyper (R (node a), p))) -/ fun_prop)]
  have h := Test.sum hψ c
  --> h : Test fun x => ∑ a, c a * ψ a x
  generalize (fun x => ∑ b, c b * ψ b x) = φ at h hn
  --> φ : Cfg → ℝ;  h : Test φ;  hn : ∀ a < n, (av fun p => φ (hyper (R (node a), p))) = 0
  --> ⊢ 0 ≤ ∫ (x : Cfg), dens E φ x
  obtain ⟨D, X, Y, cD, dD, sm, kin⟩ := hyper_derivs h
  --> D X Y : R3 → ℝ;  cD : Continuous D
  --> dD : ∀ (r : ℝ) (p : ℝ × ℝ), HasDerivAt (fun r => φ (hyper (r, p))) (D (r, p)) r
  --> sm : ∀ (r : ℝ), Sm (fun p => φ (hyper (r, p))) (fun p => r / 2 * X (r, p)) fun p => r / 2 * Y (r, p)
  --> kin : ∀ (q : R3), D q ^ 2 + X q ^ 2 + Y q ^ 2 ≤ kinetic (fun x => 1) 1 φ (hyper q)
  have cφ := h.cont
  --> cφ : Continuous φ
  have cd := dens_cont h E
  --> cd : Continuous (dens E φ)
  obtain ⟨S, RS, S0, hS⟩ := far h (R J)
  --> S : ℝ;  RS : R J ≤ S;  S0 : 0 ≤ S;  hS : ∀ (r : ℝ) (p : ℝ × ℝ), S ≤ r → hyper (r, p) ∉ tsupport φ
  refine radial_nonneg (fun R x => by rw [dens, dens, kinetic_scalar h.2.2, pot_scalar, h.2.2]) cd S0 (fun r p hr => dens_zero E (hS r p hr)) ?_
  --> ⊢ 0 ≤ ∫ (r : ℝ) in 0..S, r ^ 5 * av fun p => dens E φ (hyper (r, p))
  obtain ⟨m, m', N, N', K, dm, dN, sq, ang, hn, mS, NS⟩ : ∃ m m' N N' K : ℝ → ℝ, (∀ r, HasDerivAt m (m' r) r) ∧ (∀ r, HasDerivAt N (N' r) r) ∧
      (∀ r a b, 0 ≤ a ^ 2 * (K r - m' r ^ 2) + a * b * (N' r - 2 * m r * m' r) + b ^ 2 * (N r - m r ^ 2)) ∧
      (∀ r b σ, Ang (r ^ 2) b σ → r ^ 2 * K r + (b - E * r ^ 2) * N r - σ * m r ^ 2 ≤ r ^ 2 * av fun p => dens E φ (hyper (r, p))) ∧
      (∀ a < n, m (R (node a)) = 0) ∧ m S = 0 ∧ N S = 0 := by
    refine ⟨_, _, _, _, fun r => av fun p => D (r, p) ^ 2, av_deriv (f := fun q => φ (hyper q)) (by fun_prop) cD dD,
      av_deriv (f := fun q => φ (hyper q) ^ 2) (f' := fun q => 2 * (φ (hyper q) * D q)) (by fun_prop) (by fun_prop)
        (fun r p => ((dD r p).fun_pow 2).congr_deriv (by push_cast; ring)), fun r a b => ?_, fun r b σ H => ?_, hn, ?_, ?_⟩
    --> r a b : ℝ
    --> ⊢ 0 ≤ a ^ 2 * ((fun r => av fun p => D (r, p) ^ 2) r - (av fun p => D (r, p)) ^ 2) + a * b * ((av fun p => 2 * (φ (hyper (r, p)) * D (r, p))) - (2 * av fun p => φ (hyper (r, p))) * av fun p => D (r, p)) + b ^ 2 * ((av fun p => φ (hyper (r, p)) ^ 2) - (av fun p => φ (hyper (r, p))) ^ 2)
    · have : ∀ k : ℝ, _ := fun k => av_mono (f := fun p => 2 * k * a * D (r, p) + 2 * k * b * φ (hyper (r, p)) - k ^ 2)
        (g := fun p => a ^ 2 * D (r, p) ^ 2 + a * b * (2 * (φ (hyper (r, p)) * D (r, p))) + b ^ 2 * φ (hyper (r, p)) ^ 2)
        (fun p => by linarith [sq_nonneg (a * D (r, p) + b * φ (hyper (r, p)) - k)]) (by fun_prop) (by fun_prop)
      --> this : ∀ (k : ℝ), (av fun p => 2 * k * a * D (r, p) + 2 * k * b * φ (hyper (r, p)) - k ^ 2) ≤ av fun p => a ^ 2 * D (r, p) ^ 2 + a * b * (2 * (φ (hyper (r, p)) * D (r, p))) + b ^ 2 * φ (hyper (r, p)) ^ 2
      simp (disch := fun_prop) only [av_add, av_sub, av_mul, av_const] at this ⊢
      --> this : ∀ (k : ℝ), ((2 * k * a * av fun p => D (r, p)) + 2 * k * b * av fun p => φ (hyper (r, p))) - k ^ 2 ≤ (a ^ 2 * av fun p => D (r, p) ^ 2) + a * b * (2 * av fun p => φ (hyper (r, p)) * D (r, p)) + b ^ 2 * av fun p => φ (hyper (r, p)) ^ 2
      --> ⊢ 0 ≤ a ^ 2 * ((av fun p => D (r, p) ^ 2) - (av fun p => D (r, p)) ^ 2) + a * b * ((2 * av fun p => φ (hyper (r, p)) * D (r, p)) - …) + …
      linarith [this ((a * av fun p => D (r, p)) + b * av fun p => φ (hyper (r, p)))]
    --> r b σ : ℝ;  H : Ang (r ^ 2) b σ
    --> ⊢ (r ^ 2 * (fun r => av fun p => D (r, p) ^ 2) r + (b - E * r ^ 2) * av fun p => φ (hyper (r, p)) ^ 2) - σ * (av fun p => φ (hyper (r, p))) ^ 2 ≤ …
    · have h1 := H _ _ _ (sm r)
      --> h1 : (b * av fun p => φ (hyper (r, p)) ^ 2) - σ * (av fun p => φ (hyper (r, p))) ^ 2 ≤ av fun p => 4 * ((r / 2 * X (r, p)) ^ 2 + (r / 2 * Y (r, p)) ^ 2) + r ^ 2 * shapePot (r ^ 2) p * φ (hyper (r, p)) ^ 2
      have cG := ((((sm r).cx.pow 2).add ((sm r).cy.pow 2)).const_mul 4).add (g := fun p => r ^ 2 * shapePot (r ^ 2) p * φ (hyper (r, p)) ^ 2) (by fun_prop)
      --> cG : Continuous ((fun x => 4 * ((fun p => r / 2 * X (r, p)) ^ 2 + (fun p => r / 2 * Y (r, p)) ^ 2) x) + fun p => r ^ 2 * shapePot (r ^ 2) p * φ (hyper (r, p)) ^ 2)
      obtain ⟨G, cG, h1, hp⟩ : ∃ G : Fn, Continuous G ∧ b * av (fun p => φ (hyper (r, p)) ^ 2) - σ * av (fun p => φ (hyper (r, p))) ^ 2 ≤ av G ∧
          ∀ p, r ^ 2 * D (r, p) ^ 2 + G p - E * r ^ 2 * φ (hyper (r, p)) ^ 2 ≤ r ^ 2 * dens E φ (hyper (r, p)) :=
        ⟨_, by exact cG, h1, fun p => by simp only [dens, pot_hyper]; /-> p : ℝ × ℝ  ⊢ r ^ 2 * D (r, p) ^ 2 + (4 * ((r / 2 * X (r, p)) ^ 2 + (r / 2 * Y (r, p)) ^ 2) + r ^ 2 * shapePot (r ^ 2) p * φ (hyper (r, p)) ^ 2) - E * r ^ 2 * φ (hyper (r, p)) ^ 2 ≤ r ^ 2 * (kinetic (fun x => 1) 1 φ (hyper (r, p)) + (shapePot (r ^ 2) p - E) * φ (hyper (r, p)) ^ 2) -/ linear_combination r ^ 2 * kin (r, p)⟩
      have := av_mono hp (by fun_prop) (by fun_prop)
      --> this : (av fun p => r ^ 2 * D (r, p) ^ 2 + G p - E * r ^ 2 * φ (hyper (r, p)) ^ 2) ≤ av fun p => r ^ 2 * dens E φ (hyper (r, p))
      simp (disch := fun_prop) only [av_add, av_sub, av_mul] at this
      --> this : ((r ^ 2 * av fun p => D (r, p) ^ 2) + av G - E * r ^ 2 * av fun p => φ (hyper (r, p)) ^ 2) ≤ r ^ 2 * av fun p => dens E φ (hyper (r, p))
      linarith
    --> ⊢ (av fun p => φ (hyper (S, p))) = 0
    all_goals simp [image_eq_zero_of_notMem_tsupport (hS S _ le_rfl), av_const]
  have ce : Continuous fun r => r ^ 5 * av fun p => dens E φ (hyper (r, p)) :=
    (continuous_pow 5).mul (av_cont (f := fun q => dens E φ (hyper q)) (by fun_prop))
  let F (j : ℕ) (r : ℝ) := r ^ 4 * ((pa j + qa j * (r - R j)) * m r ^ 2 + (pb j + qb j * (r - R j)) * (N r - m r ^ 2))
  let I (r : ℝ) := ∫ r in 0..r, r ^ 5 * av fun p => dens E φ (hyper (r, p))
  have step : ∀ j ≤ J, 0 ≤ R j → F j (R j) ≤ I (R j) → ∀ s, R j ≤ s → (j < J → s ≤ R (j + 1)) → F j s ≤ I s := by
    intro j hJ R0 ih s hs hs'
    --> j : ℕ;  hJ : j ≤ J;  R0 : 0 ≤ R j;  ih : F j (R j) ≤ I (R j);  s : ℝ;  hs : R j ≤ s
    --> hs' : j < J → s ≤ R (j + 1)
    have := ftc_le (F := F j) hs (fun x => by dsimp only [F]; diff_all) ce fun r hr => by
      --> r : ℝ;  hr : r ∈ Ioo (R j) s
      --> ⊢ ↑4 * r ^ (4 - 1) * 1 * ((pa j + qa j * (r - R j)) * m r ^ 2 + (pb j + qb j * (r - R j)) * (N r - m r ^ 2)) + r ^ 4 * ((0 + (0 * (r - R j) + qa j * (1 + 0))) * m r ^ 2 + (pa j + qa j * (r - R j)) * (↑2 * m r ^ (2 - 1) * m' r) + ((0 + (0 * (r - R j) + qb j * (1 + 0))) * (N r - m r ^ 2) + (pb j + qb j * (r - R j)) * (N' r + -(↑2 * m r ^ (2 - 1) * m' r)))) ≤ r ^ 5 * av fun p => dens E φ (hyper (r, p))
      obtain ⟨b, σ, H, ha, hb⟩ := hc j hJ r R0 hr.1 fun h => hr.2.le.trans (hs' h)
      --> b σ : ℝ;  H : Ang (r ^ 2) b σ
      --> ha : r * qa j + 4 * (pa j + qa j * (r - R j)) + (pa j + qa j * (r - R j)) ^ 2 ≤ b - σ - E * r ^ 2
      --> hb : r * qb j + 4 * (pb j + qb j * (r - R j)) + (pb j + qb j * (r - R j)) ^ 2 ≤ b - E * r ^ 2
      have r0 : 0 < r := R0.trans_lt hr.1
      have n0 : 0 ≤ N r - m r ^ 2 := by simpa using sq r 0 1
      push_cast
      --> ⊢ 4 * r ^ 3 * 1 * … + r ^ 4 * (… + (pa j + qa j * (r - R j)) * (2 * m r ^ 1 * m' r) + (… + (pb j + qb j * (r - R j)) * (N' r + -(2 * m r ^ 1 * m' r)))) ≤ …
      linear_combination r ^ 3 * (ang r b σ H + m r ^ 2 * ha + mul_le_mul_of_nonneg_left hb n0 + sq r r (-(pb j + qb j * (r - R j)))
        + sq_nonneg (r * m' r - (pa j + qa j * (r - R j)) * m r))
    --> this : F j s - F j (R j) ≤ ∫ (x : ℝ) in R j..s, x ^ 5 * av fun p => dens E φ (hyper (x, p))
    have e := intervalIntegral.integral_add_adjacent_intervals (μ := volume) (ce.intervalIntegrable 0 (R j)) (ce.intervalIntegrable (R j) s)
    --> e : ((∫ (x : ℝ) in 0..R j, x ^ 5 * av fun p => dens E φ (hyper (x, p))) + ∫ (x : ℝ) in R j..s, x ^ 5 * av fun p => dens E φ (hyper (x, p))) = ∫ (x : ℝ) in 0..s, x ^ 5 * av fun p => dens E φ (hyper (x, p))
    dsimp only [I] at ih ⊢
    --> ih : F j (R j) ≤ ∫ (r : ℝ) in 0..R j, r ^ 5 * av fun p => dens E φ (hyper (r, p))
    --> ⊢ F j s ≤ ∫ (r : ℝ) in 0..s, r ^ 5 * av fun p => dens E φ (hyper (r, p))
    linarith
  have ind : ∀ j ≤ J, 0 ≤ R j ∧ F j (R j) ≤ I (R j) := by
    intro j
    --> j : ℕ  ⊢ j ≤ J → 0 ≤ R j ∧ F j (R j) ≤ I (R j)
    induction j with
    --> ⊢ 0 ≤ J → 0 ≤ R 0 ∧ F 0 (R 0) ≤ I (R 0)
    | zero => simp [F, I, h0]
    | succ j ih =>
      --> ih : j ≤ J → 0 ≤ R j ∧ F j (R j) ≤ I (R j)
      --> ⊢ j + 1 ≤ J → 0 ≤ R (j + 1) ∧ F (j + 1) (R (j + 1)) ≤ I (R (j + 1))
      intro hJ
      --> hJ : j + 1 ≤ J
      obtain ⟨R0, ih⟩ := ih (by omega)
      --> R0 : 0 ≤ R j;  ih : F j (R j) ≤ I (R j)
      refine ⟨R0.trans (hR j hJ), le_trans ?_ (step j (by omega) R0 ih _ (hR j hJ) fun _ => le_rfl)⟩
      --> ⊢ F (j + 1) (R (j + 1)) ≤ F j (R (j + 1))
      simp only [F, sub_self, mul_zero, add_zero]
      --> ⊢ R (j + 1) ^ 4 * (pa (j + 1) * m (R (j + 1)) ^ 2 + pb (j + 1) * (N (R (j + 1)) - m (R (j + 1)) ^ 2)) ≤ R (j + 1) ^ 4 * ((pa j + qa j * (R (j + 1) - R j)) * m (R (j + 1)) ^ 2 + (pb j + qb j * (R (j + 1) - R j)) * (N (R (j + 1)) - m (R (j + 1)) ^ 2))
      refine mul_le_mul_of_nonneg_left (add_le_add ?_ (mul_le_mul_of_nonneg_right (hj j hJ).1 (by simpa using sq _ 0 1))) (by positivity)
      --> ⊢ pa (j + 1) * m (R (j + 1)) ^ 2 ≤ (pa j + qa j * (R (j + 1) - R j)) * m (R (j + 1)) ^ 2
      obtain h | ⟨a, ha, e⟩ := (hj j hJ).2
      --> h : pa (j + 1) ≤ pa j + qa j * (R (j + 1) - R j)
      · gcongr
      --> a : ℕ;  ha : a < n;  e : node a = j + 1
      · simp [← e, hn a ha]
  simpa [F, mS, NS] using step J le_rfl (ind J le_rfl).1 (ind J le_rfl).2 S RS (by simp)

end Efimov
end

/-! # Finitely many inequalities that bound the hyperangular operator on a shell -/
noncomputable section
namespace Efimov
open Set Real

/-- `F k` is the `k`th derivative, without its sign, of a completely monotone function. -/
structure CM (F : ℕ → ℝ → ℝ) : Prop where
  d : ∀ k s, HasDerivAt (F k) (-F (k + 1) s) s
  pos : ∀ k s, 0 ≤ F k s

lemma cm_mix (n : ℕ) (c a : ℕ → ℝ) (h : ∀ i < n, 0 ≤ c i ∧ 0 ≤ a i) :
    CM fun k s => ∑ i ∈ Finset.range n, c i * a i ^ k * exp (-a i * s) :=
  ⟨fun k s => by rw [← Finset.sum_neg_distrib]; /-> ⊢ HasDerivAt (fun s => ∑ i ∈ Finset.range n, c i * a i ^ k * rexp (-a i * s)) (∑ x ∈ Finset.range n, -(c x * a x ^ (k + 1) * rexp (-a x * s))) s -/ exact HasDerivAt.fun_sum fun i _ => by diff; /-> i : ℕ;  x✝ : i ∈ Finset.range n  ⊢ 0 * rexp (-a i * s) + c i * a i ^ k * (rexp (-a i * s) * (0 * s + -a i * 1)) = -(c i * a i ^ (k + 1) * rexp (-a i * s)) -/ ring,
    fun k s => Finset.sum_nonneg fun i hi => by obtain ⟨_, _⟩ := h i (Finset.mem_range.1 hi); /-> left✝ : 0 ≤ c i;  right✝ : 0 ≤ a i  ⊢ 0 ≤ c i * a i ^ k * rexp (-a i * s) -/ positivity⟩

variable {F G : ℕ → ℝ → ℝ}

lemma CM.anti (h : CM F) (k : ℕ) : Antitone (F k) := antitone_of_hasDerivAt_nonpos (h.d k) fun s => neg_nonpos.2 (h.pos _ s)

lemma CM.convex (h : CM F) (k : ℕ) : ConvexOn ℝ univ (F k) :=
  Monotone.convexOn_univ_of_deriv (fun s => (h.d k s).differentiableAt) fun x y hxy => by
    --> ⊢ deriv (F k) x ≤ deriv (F k) y
    rw [(h.d k x).deriv, (h.d k y).deriv]; /-> ⊢ -F (k + 1) x ≤ -F (k + 1) y -/ exact neg_le_neg (h.anti _ hxy)

lemma CM.tangent (h : CM F) (k : ℕ) (x y : ℝ) : F k x - F (k + 1) x * (y - x) ≤ F k y := by
  rcases lt_trichotomy x y with c | rfl | c
  --> c : x < y
  · have := (h.convex k).le_slope_of_hasDerivAt trivial trivial c (h.d k x)
    --> this : -F (k + 1) x ≤ slope (F k) x y
    rw [slope_def_field, le_div_iff₀ (sub_pos.2 c)] at this; /-> this : -F (k + 1) x * (y - x) ≤ F k y - F k x -/ linarith
  --> ⊢ F k x - F (k + 1) x * (x - x) ≤ F k x
  · simp
  --> c : y < x
  · have := (h.convex k).slope_le_of_hasDerivAt trivial trivial c (h.d k x)
    --> this : slope (F k) y x ≤ -F (k + 1) x
    rw [slope_def_field, div_le_iff₀ (sub_pos.2 c)] at this; /-> this : F k x - F k y ≤ -F (k + 1) x * (x - y) -/ linarith

lemma CM.spread (h : CM F) {a b y z : ℝ} (hy : a ≤ y) (hz : a ≤ z) (hb : b ≤ y + z - a) : F 0 y + F 0 z ≤ F 0 a + F 0 b := by
  have := h.anti 0 hb
  --> this : F 0 (y + z - a) ≤ F 0 b
  rcases le_total y z with c | c
  --> c : y ≤ z
  · linarith [h.tangent 0 y a, h.tangent 0 z (y + z - a), mul_le_mul_of_nonneg_left (h.anti (0 + 1) c) (sub_nonneg.2 hy)]
  --> c : z ≤ y
  · linarith [h.tangent 0 z a, h.tangent 0 y (y + z - a), mul_le_mul_of_nonneg_left (h.anti (0 + 1) c) (sub_nonneg.2 hz)]

lemma depth_pos : 0 < depth := by norm_num [depth]
lemma well_pos (s : ℝ) : 0 < well s := div_pos depth_pos (pow_pos (cosh_pos _) 2)
lemma well_anti : Antitone well := fun x y h => div_le_div_of_nonneg_left depth_pos.le (pow_pos (cosh_pos _) 2)
  (pow_le_pow_left₀ (cosh_pos _).le (cosh_le_cosh.2 (by simpa [abs_of_nonneg] using sqrt_le_sqrt h)) 2)

lemma well_convex : ConvexOn ℝ (Ici 0) well := by
  have d : ∀ s, 0 < s → HasDerivAt well (-(depth * (sinh √s / (√s * cosh √s ^ 3)))) s := fun s hs => by
    --> s : ℝ;  hs : 0 < s  ⊢ HasDerivAt well (-(depth * (sinh √s / (√s * cosh √s ^ 3)))) s
    have := cosh_pos √s
    --> this : 0 < cosh √s
    refine ((hasDerivAt_const s depth).fun_div ((hasDerivAt_sqrt hs.ne').cosh.fun_pow 2) (by positivity)).congr_deriv ?_
    --> ⊢ (0 * cosh √s ^ 2 - depth * (↑2 * cosh √s ^ (2 - 1) * (sinh √s * (1 / (2 * √s))))) / (cosh √s ^ 2) ^ 2 = -…
    push_cast; field_simp; /-> ⊢ 0 * cosh √s * √s - depth * sinh √s = -(depth * sinh √s) -/ ring
  have q : ∀ r : ℝ, 0 < r → _ := fun r hr => (hasDerivAt_sinh r).fun_div ((hasDerivAt_id' r).fun_mul ((hasDerivAt_cosh r).fun_pow 3))
    (mul_pos hr (pow_pos (cosh_pos r) 3)).ne'
  --> q : ∀ (r : ℝ), 0 < r → HasDerivAt (fun y => sinh y / (y * cosh y ^ 3)) ((cosh r * (r * cosh r ^ 3) - sinh r * (1 * cosh r ^ 3 + r * (↑3 * cosh r ^ (3 - 1) * sinh r))) / (r * cosh r ^ 3) ^ 2) r
  have a : AntitoneOn (fun r => sinh r / (r * cosh r ^ 3)) (Ioi 0) := by
    refine antitoneOn_of_hasDerivWithinAt_nonpos (convex_Ioi 0) (fun r hr => (q r hr).continuousAt.continuousWithinAt)
      (fun r hr => (q r (interior_subset hr)).hasDerivWithinAt) fun r hr => div_nonpos_of_nonpos_of_nonneg ?_ (sq_nonneg _)
    --> r : ℝ;  hr : r ∈ interior (Ioi 0)
    --> ⊢ cosh r * (r * cosh r ^ 3) - sinh r * (1 * cosh r ^ 3 + r * (↑3 * cosh r ^ (3 - 1) * sinh r)) ≤ 0
    have hr : 0 < r := interior_subset hr
    have : r ≤ sinh r * cosh r := by nlinarith [self_le_sinh_iff.2 hr.le, one_le_cosh r]
    push_cast
    --> ⊢ cosh r * (r * cosh r ^ 3) - sinh r * (1 * cosh r ^ 3 + r * (3 * cosh r ^ 2 * sinh r)) ≤ 0
    linear_combination cosh r ^ 2 * (this + r * cosh_sq r + 2 * r * sq_nonneg (sinh r))
  refine MonotoneOn.convexOn_of_deriv (convex_Ici 0) well_cont.continuousOn ?_ ?_ <;> rw [interior_Ici]
  --> ⊢ DifferentiableOn ℝ well (Ioi 0)
  · exact fun s hs => (d s hs).differentiableAt.differentiableWithinAt
  --> ⊢ MonotoneOn (deriv well) (Ioi 0)
  · intro x hx y hy h
    --> x : ℝ;  hx : x ∈ Ioi 0;  y : ℝ;  hy : y ∈ Ioi 0;  h : x ≤ y  ⊢ deriv well x ≤ deriv well y
    rw [(d x hx).deriv, (d y hy).deriv]
    --> ⊢ -(depth * (sinh √x / (√x * cosh √x ^ 3))) ≤ -(depth * (sinh √y / (√y * cosh √y ^ 3)))
    exact neg_le_neg (mul_le_mul_of_nonneg_left (a (sqrt_pos.2 hx) (sqrt_pos.2 hy) (sqrt_le_sqrt h)) depth_pos.le)

def lapF (F : ℕ → ℝ → ℝ) (t e b s : ℝ) : ℝ := (6 * t - 12 * e * s) * F 1 s - 4 * s * (t - e * s) * F 2 s - b * F 0 s

def lowB (F : ℕ → ℝ → ℝ) (t e b l h A B : ℝ) : ℝ := min (lapF F t e b l + A) (lapF F t e b h + B)
  - ((32 * e + |b|) * F 2 l + 14 * t * F 3 l + 4 * e * h ^ 2 * F 4 l) * (h - l) ^ 2 / 8

lemma low_le (hF : CM F) {t e l h x : ℝ} (b : ℝ) {C : ℝ → ℝ} (hC : ConcaveOn ℝ (Icc l h) C) (ht : 0 ≤ t) (he : 0 ≤ e) (hl : 0 ≤ l)
    (hx : x ∈ Icc l h) : lowB F t e b l h (C l) (C h) ≤ lapF F t e b x + C x := by
  unfold lowB
  --> ⊢ min (lapF F t e b l + C l) (lapF F t e b h + C h) - ((32 * e + |b|) * F 2 l + 14 * t * F 3 l + 4 * e * h ^ 2 * F 4 l) * (h - l) ^ 2 / 8 ≤ lapF F t e b x + C x
  have K0 : 0 ≤ (32 * e + |b|) * F 2 l + 14 * t * F 3 l + 4 * e * h ^ 2 * F 4 l := by
    have := hF.pos 2 l; have := hF.pos 3 l; have := hF.pos 4 l; /-> this✝¹ : 0 ≤ F 2 l;  this✝ : 0 ≤ F 3 l;  this : 0 ≤ F 4 l -/ positivity
  generalize hK : (32 * e + |b|) * F 2 l + 14 * t * F 3 l + 4 * e * h ^ 2 * F 4 l = K at *
  --> K : ℝ;  hK : (32 * e + |b|) * F 2 l + 14 * t * F 3 l + 4 * e * h ^ 2 * F 4 l = K;  K0 : 0 ≤ K
  --> ⊢ min (lapF F t e b l + C l) (lapF F t e b h + C h) - K * (h - l) ^ 2 / 8 ≤ lapF F t e b x + C x
  have d := hF.d
  --> d : ∀ (k : ℕ) (s : ℝ), HasDerivAt (F k) (-F (k + 1) s) s
  have d1 : ∀ s, HasDerivAt (fun s => lapF F t e b s + K / 2 * ((s - l) * (h - s)))
      (4 * s * (t - e * s) * F 3 s + (20 * e * s - 10 * t) * F 2 s + (b - 12 * e) * F 1 s + K / 2 * (h + l - 2 * s)) s := fun s => by
    --> s : ℝ
    --> ⊢ HasDerivAt (fun s => lapF F t e b s + K / 2 * ((s - l) * (h - s))) (4 * s * (t - e * s) * F 3 s + (20 * e * s - 10 * t) * F 2 s + (b - 12 * e) * F 1 s + K / 2 * (h + l - 2 * s)) s
    unfold lapF; diff; /-> ⊢ (0 + -(0 * s + 12 * e * 1)) * F 1 s + (6 * t - 12 * e * s) * -F (1 + 1) s + -(((0 * s + 4 * 1) * (t - e * s) + 4 * s * (0 + -(0 * s + e * 1))) * F 2 s + 4 * s * (t - e * s) * -F (2 + 1) s) + -(0 * F 0 s + b * -F (0 + 1) s) + (0 * ((s - l) * (h - s)) + K / 2 * ((1 + 0) * (h - s) + (s - l) * (0 + -1))) = … + K / 2 * (h + l - 2 * s) -/ ring
  have c := concaveOn_of_hasDerivWithinAt2_nonpos (convex_Icc l h) (fun s _ => (d1 s).continuousAt.continuousWithinAt)
    (f'' := fun s => -4 * s * (t - e * s) * F 4 s + (14 * t - 28 * e * s) * F 3 s + (32 * e - b) * F 2 s - K)
    (fun s _ => (d1 s).hasDerivWithinAt) (fun s _ => HasDerivAt.hasDerivWithinAt (by diff; ring)) fun s hs => by
      --> s : ℝ;  hs : s ∈ interior (Icc l h)
      --> ⊢ -4 * s * (t - e * s) * F 4 s + (14 * t - 28 * e * s) * F 3 s + (32 * e - b) * F 2 s - K ≤ 0
      obtain ⟨h1, h2⟩ := interior_subset hs
      --> h1 : l ≤ s;  h2 : s ≤ h
      have s0 := hl.trans h1
      --> s0 : 0 ≤ s
      have := hF.pos 2 s; have := hF.pos 3 s; have := hF.pos 4 s
      --> this✝¹ : 0 ≤ F 2 s;  this✝ : 0 ≤ F 3 s;  this : 0 ≤ F 4 s
      have a : (32 * e + -b) * F 2 s + 14 * t * F 3 s + 4 * e * s ^ 2 * F 4 s ≤ K := by
        have := hF.anti 2 h1; have := hF.anti 3 h1; have := hF.anti 4 h1; have := neg_le_abs b
        --> this✝² : F 2 s ≤ F 2 l;  this✝¹ : F 3 s ≤ F 3 l;  this✝ : F 4 s ≤ F 4 l;  this : -b ≤ |b|
        rw [← hK]; /-> ⊢ … ≤ (32 * e + |b|) * F 2 l + 14 * t * F 3 l + 4 * e * h ^ 2 * F 4 l -/ gcongr
      have : 0 ≤ 4 * s * t * F 4 s + 28 * e * s * F 3 s := by positivity
      linarith
  --> c : ConcaveOn ℝ (Icc l h) fun s => lapF F t e b s + K / 2 * ((s - l) * (h - s))
  have lh := hx.1.trans hx.2
  --> lh : l ≤ h
  have := (c.add hC).min_le_of_mem_Icc (left_mem_Icc.2 lh) (right_mem_Icc.2 lh) hx
  --> this : min (((fun s => lapF F t e b s + K / 2 * ((s - l) * (h - s))) + C) l) (((fun s => lapF F t e b s + K / 2 * ((s - l) * (h - s))) + C) h) ≤ ((fun s => lapF F t e b s + K / 2 * ((s - l) * (h - s))) + C) x
  simp only [Pi.add_apply, sub_self, zero_mul, mul_zero, add_zero] at this
  --> this : min (lapF F t e b l + C l) (lapF F t e b h + C h) ≤ lapF F t e b x + K / 2 * ((x - l) * (h - x)) + C x
  linarith [mul_nonneg K0 (sq_nonneg (h + l - 2 * x))]

lemma concave_of {s : Set ℝ} {g C : ℝ → ℝ} (hg : ConvexOn ℝ s g) {k : ℝ} (hk : 0 ≤ k) (μ : ℝ)
    (h : ∀ x, C x = C 0 + μ * x - k * (g x - g 0)) : ConcaveOn ℝ s C := by
  refine ⟨hg.1, fun x hx y hy a b ha hb hab => ?_⟩
  --> x : ℝ;  hx : x ∈ s;  y : ℝ;  hy : y ∈ s;  a b : ℝ;  ha : 0 ≤ a;  hb : 0 ≤ b;  hab : a + b = 1
  --> ⊢ a • C x + b • C y ≤ C (a • x + b • y)
  have := hg.2 hx hy ha hb hab
  --> this : g (a • x + b • y) ≤ a • g x + b • g y
  simp only [smul_eq_mul] at this ⊢
  --> this : g (a * x + b * y) ≤ a * g x + b * g y  ⊢ a * C x + b * C y ≤ C (a * x + b * y)
  rw [h x, h y, h (a * x + b * y)]
  --> ⊢ a * (C 0 + μ * x - k * (g x - g 0)) + b * (C 0 + μ * y - k * (g y - g 0)) ≤ C 0 + μ * (a * x + b * y) - k * (g (a * x + b * y) - g 0)
  linear_combination k * this + (C 0 + k * g 0) * hab

def fadC (F : ℕ → ℝ → ℝ) (c σ μ top t e b s : ℝ) : ℝ := e * σ / 3 + μ * (e * s - t / 2) - b * c - t * well s * (top + F 0 s)
def fadB (F : ℕ → ℝ → ℝ) (c σ μ top t e b l h : ℝ) : ℝ :=
  lowB F t e b l h (fadC F c σ μ top t e b l) (fadC F c σ μ top t e b h)

lemma fad_le (hF : CM F) {c σ μ top t e b l h x : ℝ} (H : 0 ≤ fadB F c σ μ top t e b l h) (ht : 0 ≤ t) (he : 0 ≤ e) (hl : 0 ≤ l)
    (hx : x ∈ Icc l h) (hp : 0 ≤ top + F 0 h) : 0 ≤ lapF F t e b x + fadC F c σ μ top t e b x := by
  have cv : ConvexOn ℝ (Icc l h) fun s => well s * (top + F 0 s) :=
    (well_convex.subset (fun s hs => hl.trans hs.1) (convex_Icc l h)).mul (g := fun s => top + F 0 s)
      ((convexOn_const top (convex_Icc l h)).add ((hF.convex 0).subset (subset_univ _) (convex_Icc l h)))
      (fun s _ => (well_pos s).le) (fun s hs => by linarith [hF.anti 0 hs.2])
      ((well_anti.monovary ((hF.anti 0).const_add top)).monovaryOn _)
  exact H.trans (low_le hF b (concave_of cv ht (μ * e) fun x => by unfold fadC; ring) ht he hl hx)

def harC (F : ℕ → ℝ → ℝ) (c σ m ν t s : ℝ) : ℝ := 4 * m - σ * (c + F 0 s) + ν * (s - t / 2)
def harB (F G : ℕ → ℝ → ℝ) (c σ m ν t l h : ℝ) : ℝ := lowB G t 1 0 l h (harC F c σ m ν t l) (harC F c σ m ν t h)

def nearest (t h : ℝ) : ℝ := max 0 ((√(3 * (t - h)) - √h) / 2) ^ 2
def topB (F : ℕ → ℝ → ℝ) (c t h : ℝ) : ℝ := 3 * c + F 0 (nearest t h) + F 0 (max 0 (3 / 2 * t - h - nearest t h))
def botB (F : ℕ → ℝ → ℝ) (c t l h : ℝ) : ℝ := 3 * c + F 0 h + 2 * F 0 ((3 / 2 * t - l) / 2)

lemma Tri.range {t x y z : ℝ} (T : Tri t x y z) (ht : 0 ≤ t) : 0 ≤ x ∧ x ≤ t ∧ (z - y) ^ 2 ≤ 3 * (t - x) * x := by
  have : (z - y) ^ 2 ≤ 3 * (t - x) * x := by linear_combination T.2 + 2 * x * T.1
  refine ⟨?_, ?_, this⟩ <;> by_contra! h <;> nlinarith [sq_nonneg (z - y)]

lemma Tri.near {t x y z t₀ h : ℝ} (T : Tri t x y z) (h0 : 0 ≤ t₀) (ht : t₀ ≤ t) (hx : x ≤ h) : nearest t₀ h ≤ y := by
  obtain ⟨x0, xt, q⟩ := T.range (h0.trans ht)
  --> x0 : 0 ≤ x;  xt : x ≤ t;  q : (z - y) ^ 2 ≤ 3 * (t - x) * x
  have a := sq_sqrt x0
  --> a : √x ^ 2 = x
  have b := sq_sqrt (by linarith : 0 ≤ 3 * (t - x))
  --> b : √(3 * (t - x)) ^ 2 = 3 * (t - x)
  have c : z - y ≤ √(3 * (t - x)) * √x := by rw [← sqrt_mul' _ x0]; /-> ⊢ z - y ≤ √(3 * (t - x) * x) -/ exact le_sqrt_of_sq_le q
  calc _ ≤ |(√(3 * (t - x)) - √x) / 2| ^ 2 :=
        pow_le_pow_left₀ (le_max_left _ _) (max_le (abs_nonneg _) (le_trans (by gcongr) (le_abs_self _))) 2
    _ ≤ y := by rw [sq_abs]; /-> ⊢ ((√(3 * (t - x)) - √x) / 2) ^ 2 ≤ y -/ linarith [T.1]

lemma Tri.top (hF : CM F) (c : ℝ) {t x y z t₀ h : ℝ} (T : Tri t x y z) (h0 : 0 ≤ t₀) (ht : t₀ ≤ t) (hx : x ≤ h) :
    3 * c + F 0 y + F 0 z ≤ topB F c t₀ h := by
  have a := T.near h0 ht hx
  --> a : nearest t₀ h ≤ y
  have := hF.spread a (T.swap.near h0 ht hx) (b := max 0 (3 / 2 * t₀ - h - nearest t₀ h))
    (max_le (by linarith [(T.rot.rot.range (h0.trans ht)).1]) (by linarith [T.1]))
  --> this : F 0 y + F 0 z ≤ F 0 (nearest t₀ h) + F 0 (max 0 (3 / 2 * t₀ - h - nearest t₀ h))
  unfold topB; /-> ⊢ 3 * c + F 0 y + F 0 z ≤ 3 * c + F 0 (nearest t₀ h) + F 0 (max 0 (3 / 2 * t₀ - h - nearest t₀ h)) -/ linarith

lemma find_cell (S : ℕ → ℝ) {x : ℝ} (n : ℕ) (h0 : S 0 ≤ x) (h1 : x < S n) : ∃ i < n, x ∈ Icc (S i) (S (i + 1)) := by
  induction n with
  --> h1 : x < S 0  ⊢ ∃ i < 0, x ∈ Icc (S i) (S (i + 1))
  | zero => linarith
  | succ n ih =>
    --> ih : x < S n → ∃ i < n, x ∈ Icc (S i) (S (i + 1));  h1 : x < S (n + 1)
    --> ⊢ ∃ i < n + 1, x ∈ Icc (S i) (S (i + 1))
    rcases lt_or_ge x (S n) with h | h
    --> h : x < S n
    · obtain ⟨i, hi, h⟩ := ih h; /-> i : ℕ;  hi : i < n;  h : x ∈ Icc (S i) (S (i + 1)) -/ exact ⟨i, by omega, h⟩
    --> h : S n ≤ x
    · exact ⟨n, by omega, h, h1.le⟩

lemma between {a b t : ℝ} (Y : ℝ → ℝ) (hY : ∀ t, Y t = Y 0 + t * (Y 1 - Y 0)) (ht : t ∈ Icc a b) (ha : 0 ≤ Y a) (hb : 0 ≤ Y b) : 0 ≤ Y t := by
  rw [hY] at ha hb ⊢
  --> ha : 0 ≤ Y 0 + a * (Y 1 - Y 0);  hb : 0 ≤ Y 0 + b * (Y 1 - Y 0)  ⊢ 0 ≤ Y 0 + t * (Y 1 - Y 0)
  rcases le_total (Y 0) (Y 1) with h | h <;> nlinarith [ht.1, ht.2]

lemma CM.twice (h : CM F) (c e : ℝ) : Twice (fun s => c + F 0 s + e * s) (fun s => e - F 1 s) (F 2) := by
  have := h.d
  --> this : ∀ (k : ℕ) (s : ℝ), HasDerivAt (F k) (-F (k + 1) s) s
  exact ⟨fun s => by diff; ring, fun s => by diff; ring, continuous_iff_continuousAt.2 fun s => (h.d 2 s).continuousAt⟩

theorem finite_shell (hF : CM F) (hG : CM G) {c b U σ m μ ν e t₀ t₁ t : ℝ} (S : ℕ → ℝ) (n : ℕ) (S0 : S 0 = 0) (Sp : ∀ i, 0 ≤ S i)
    (Sn : t₁ < S n) (h0 : 0 ≤ t₀) (hσ : 0 ≤ σ) (hm : 0 ≤ m) (hm1 : m ≤ 1)
    (H : ∀ i < n, 1 ≤ botB F c t₁ (S i) (S (i + 1)) ∧ 0 ≤ topB F c t₀ (S (i + 1)) + F 0 (S (i + 1)) ∧ ∀ t, t = t₀ ∨ t = t₁ →
      0 ≤ fadB F c σ μ (topB F c t₀ (S (i + 1))) t 1 (b + U * t) (S i) (S (i + 1)) ∧ 0 ≤ harB F G c σ m ν t (S i) (S (i + 1)) ∧
      0 ≤ harB F G c σ m ν t (S i) (S (i + 1)) * (botB F c t₁ (S i) (S (i + 1)) ^ 2 - m)
        - 12 * (S (i + 1) * t - S i ^ 2) * max (G 1 (S i) - e) (e - G 1 (S (i + 1))) ^ 2)
    (ht : t ∈ Icc t₀ t₁) : Ang t (b + U * t) σ := by
  refine ang_of_pairs (hF.twice c 0) (hG.twice 0 e) μ (ν - 12 * e) hσ hm fun x y z T => ?_
  --> x y z : ℝ;  T : Tri t x y z  ⊢ (long)
  have t0 := h0.trans ht.1
  --> t0 : 0 ≤ t  ⊢ (long)
  obtain ⟨x0, xt, -⟩ := T.range t0
  --> x0 : 0 ≤ x;  xt : x ≤ t  ⊢ (long)
  obtain ⟨i, hi, hx⟩ := find_cell S n (S0 ▸ x0) (by linarith [ht.2])
  --> i : ℕ;  hi : i < n;  hx : x ∈ Icc (S i) (S (i + 1))  ⊢ (long)
  obtain ⟨b1, tp, H⟩ := H i hi
  --> b1 : 1 ≤ botB F c t₁ (S i) (S (i + 1));  tp : 0 ≤ topB F c t₀ (S (i + 1)) + F 0 (S (i + 1))
  --> H : ∀ (t : ℝ), t = t₀ ∨ t = t₁ → 0 ≤ fadB F c σ μ (topB F c t₀ (S (i + 1))) t 1 (b + U * t) (S i) (S (i + 1)) ∧ 0 ≤ harB F G c σ m ν t (S i) (S (i + 1)) ∧ 0 ≤ harB F G c σ m ν t (S i) (S (i + 1)) * (botB F c t₁ (S i) (S (i + 1)) ^ 2 - m) - 12 * (S (i + 1) * t - S i ^ 2) * max (G 1 (S i) - e) (e - G 1 (S (i + 1))) ^ 2
  --> ⊢ (long)
  have l0 := Sp i
  --> l0 : 0 ≤ S i  ⊢ (long)
  generalize S i = l, S (i + 1) = h at *
  --> l h : ℝ;  hx : x ∈ Icc l h;  b1 : 1 ≤ botB F c t₁ l h;  tp : 0 ≤ topB F c t₀ h + F 0 h
  --> H : ∀ (t : ℝ), t = t₀ ∨ t = t₁ → 0 ≤ fadB F c σ μ (topB F c t₀ h) t 1 (b + U * t) l h ∧ 0 ≤ harB F G c σ m ν t l h ∧ 0 ≤ harB F G c σ m ν t l h * (botB F c t₁ l h ^ 2 - m) - 12 * (h * t - l ^ 2) * max (G 1 l - e) (e - G 1 h) ^ 2
  --> l0 : 0 ≤ l  ⊢ (long)
  simp only [zero_mul, add_zero]
  have lo : botB F c t₁ l h ≤ c + F 0 x + (c + F 0 y) + (c + F 0 z) := by
    unfold botB
    --> ⊢ 3 * c + F 0 h + 2 * F 0 ((3 / 2 * t₁ - l) / 2) ≤ c + F 0 x + (c + F 0 y) + (c + F 0 z)
    linarith [hF.anti 0 hx.2, hF.tangent 0 ((y + z) / 2) y, hF.tangent 0 ((y + z) / 2) z,
      hF.anti 0 (by linarith [T.1, ht.2, hx.1] : (y + z) / 2 ≤ (3 / 2 * t₁ - l) / 2)]
  have up : c + F 0 x + (c + F 0 y) + (c + F 0 z) ≤ topB F c t₀ h + F 0 x := by linarith [T.top hF c h0 ht.1 hx.2]
  generalize c + F 0 x + (c + F 0 y) + (c + F 0 z) = Φ, botB F c t₁ l h = bot, topB F c t₀ h = top at *
  --> Φ bot top : ℝ;  b1 : 1 ≤ bot;  tp : 0 ≤ top + F 0 h
  --> H : ∀ (t : ℝ), t = t₀ ∨ t = t₁ → 0 ≤ fadB F c σ μ top t 1 (b + U * t) l h ∧ 0 ≤ harB F G c σ m ν t l h ∧ 0 ≤ harB F G c σ m ν t l h * (bot ^ 2 - m) - …
  --> lo : bot ≤ Φ;  up : Φ ≤ top + F 0 x
  --> ⊢ 0 < Φ ∧ σ ≤ σ * Φ ∧ m ≤ Φ ^ 2 ∧ 0 ≤ lap t (fun s => 0 - F 1 s) (F 2) x - t * well x * Φ - (b + U * t) * (c + F 0 x) + σ / 3 + μ * (x - t / 2) ∧ ∃ G_1, 0 ≤ G_1 ∧ G_1 ≤ lap t (fun s => e - G 1 s) (G 2) x + 4 * m - σ * (c + F 0 x) + (ν - 12 * e) * (x - t / 2) ∧ 12 * (x * (t - x) * (e - G 1 x) ^ 2) ≤ G_1 * (Φ ^ 2 - m)
  have w0 : 0 ≤ bot ^ 2 - m := by nlinarith only [b1, hm1]
  have w1 : bot ^ 2 ≤ Φ ^ 2 := by gcongr
  have tpos : ∀ t, t = t₀ ∨ t = t₁ → 0 ≤ t := by rintro _ (rfl | rfl) <;> linarith [ht.2]
  have mid : ∀ Y : ℝ → ℝ, (∀ t, t = t₀ ∨ t = t₁ → 0 ≤ Y t) → (∀ t, Y t = Y 0 + t * (Y 1 - Y 0)) → 0 ≤ Y t :=
    fun Y h hY => between Y hY ht (h _ (.inl rfl)) (h _ (.inr rfl))
  have har : ∀ t, t = t₀ ∨ t = t₁ → harB F G c σ m ν t l h ≤ lapF G t 1 0 x + harC F c σ m ν t x := fun t ht =>
    low_le hG 0 (concave_of ((hF.convex 0).subset (subset_univ _) (convex_Icc l h)) hσ ν fun x => by unfold harC; ring) (tpos t ht) zero_le_one l0 hx
  have g1 : (e - G 1 x) ^ 2 ≤ max (G 1 l - e) (e - G 1 h) ^ 2 :=
    sq_le_sq' (by linarith [hG.anti 1 hx.1, le_max_left (G 1 l - e) (e - G 1 h)]) (by linarith [hG.anti 1 hx.2, le_max_right (G 1 l - e) (e - G 1 h)])
  have k1 := mid _ (fun t ht => fad_le hF (H t ht).1 (tpos t ht) zero_le_one l0 hx tp) fun t => by unfold lapF fadC; /-> ht : t✝ ∈ Icc t₀ t₁;  T : Tri t✝ x y z;  t0 : 0 ≤ t✝;  xt : x ≤ t✝;  mid : ∀ (Y : ℝ → ℝ), (∀ (t : ℝ), t = t₀ ∨ t = t₁ → 0 ≤ Y t) → (∀ (t : ℝ), Y t = Y 0 + t * (Y 1 - Y 0)) → 0 ≤ Y t✝  ⊢ (long) -/ ring
  --> k1 : 0 ≤ lapF F t 1 (b + U * t) x + fadC F c σ μ top t 1 (b + U * t) x
  have k2 := mid _ (fun t ht => (H t ht).2.1.trans (har t ht)) fun t => by unfold lapF harC; /-> ht : t✝ ∈ Icc t₀ t₁;  T : Tri t✝ x y z;  t0 : 0 ≤ t✝;  xt : x ≤ t✝;  mid : ∀ (Y : ℝ → ℝ), (∀ (t : ℝ), t = t₀ ∨ t = t₁ → 0 ≤ Y t) → (∀ (t : ℝ), Y t = Y 0 + t * (Y 1 - Y 0)) → 0 ≤ Y t✝;  k1 : 0 ≤ lapF F t✝ 1 (b + U * t✝) x + fadC F c σ μ top t✝ 1 (b + U * t✝) x  ⊢ (long) -/ ring
  --> k2 : 0 ≤ lapF G t 1 0 x + harC F c σ m ν t x
  have k3 := mid (fun t => (lapF G t 1 0 x + harC F c σ m ν t x) * (bot ^ 2 - m) - 12 * (h * t - l ^ 2) * max (G 1 l - e) (e - G 1 h) ^ 2)
    (fun t ht => by linarith [(H t ht).2.2, mul_le_mul_of_nonneg_right (har t ht) w0]) fun t => by unfold lapF harC; /-> ht : t✝ ∈ Icc t₀ t₁;  T : Tri t✝ x y z;  t0 : 0 ≤ t✝;  xt : x ≤ t✝;  mid : ∀ (Y : ℝ → ℝ), (∀ (t : ℝ), t = t₀ ∨ t = t₁ → 0 ≤ Y t) → (∀ (t : ℝ), Y t = Y 0 + t * (Y 1 - Y 0)) → 0 ≤ Y t✝;  k1 : 0 ≤ lapF F t✝ 1 (b + U * t✝) x + fadC F c σ μ top t✝ 1 (b + U * t✝) x;  k2 : 0 ≤ lapF G t✝ 1 0 x + harC F c σ m ν t✝ x  ⊢ (long) -/ ring
  --> k3 : 0 ≤ (lapF G t 1 0 x + harC F c σ m ν t x) * (bot ^ 2 - m) - 12 * (h * t - l ^ 2) * max (G 1 l - e) (e - G 1 h) ^ 2
  refine ⟨by linarith, le_mul_of_one_le_right hσ (by linarith), by linarith, ?_, _, k2, by unfold lapF harC lap; linarith, ?_⟩
  --> ⊢ 0 ≤ lap t (fun s => 0 - F 1 s) (F 2) x - t * well x * Φ - (b + U * t) * (c + F 0 x) + σ / 3 + μ * (x - t / 2)
  · unfold lapF fadC at k1; unfold lap
    --> k1 : 0 ≤ (6 * t - 12 * 1 * x) * F 1 x - 4 * x * (t - 1 * x) * F 2 x - (b + U * t) * F 0 x + (1 * σ / 3 + μ * (1 * x - t / 2) - (b + U * t) * c - t * well x * (top + F 0 x))
    --> ⊢ 0 ≤ -4 * x * (t - x) * F 2 x + (12 * x - 6 * t) * (fun s => 0 - F 1 s) x - t * well x * Φ - (b + U * t) * (c + F 0 x) + σ / 3 + μ * (x - t / 2)
    linarith [mul_le_mul_of_nonneg_left up (mul_nonneg t0 (well_pos x).le)]
  --> ⊢ 12 * (x * (t - x) * (e - G 1 x) ^ 2) ≤ (lapF G t 1 0 x + harC F c σ m ν t x) * (Φ ^ 2 - m)
  · have a : x * (t - x) ≤ h * t - l ^ 2 := by nlinarith only [hx.1, hx.2, l0, t0]
    linarith [mul_le_mul a g1 (sq_nonneg _) ((mul_nonneg x0 (sub_nonneg.2 xt)).trans a), mul_le_mul_of_nonneg_left w1 k2]

theorem last_shell (hF : CM F) {c U t₀ t : ℝ} (S : ℕ → ℝ) (n : ℕ) (S0 : S 0 = 0) (Sp : ∀ i, 0 ≤ S i) (h0 : 0 ≤ t₀) (hc : 0 < c) (hU : U ≤ 0)
    (H : ∀ i < n, 0 ≤ fadB F c 0 0 (topB F c t₀ (S (i + 1))) t₀ 1 (U * t₀) (S i) (S (i + 1)) ∧
      0 ≤ fadB F c 0 0 (topB F c t₀ (S (i + 1))) 1 0 U (S i) (S (i + 1)))
    (tail : 8 * F 1 (S n / 2) + well (S n) * (3 * (c + F 0 0)) + U * c ≤ 0) (ht : t₀ ≤ t) : Ang t (U * t) 0 := by
  have z : CM fun _ _ => 0 := ⟨fun _ s => by simpa using hasDerivAt_const s (0 : ℝ), fun _ _ => le_rfl⟩
  --> z : CM fun x x_1 => 0
  refine ang_of_pairs (m := 0) (hF.twice c 0) (z.twice 0 0) 0 0 le_rfl le_rfl fun x y z T => ?_
  --> x y z : ℝ;  T : Tri t x y z  ⊢ (long)
  have t0 := h0.trans ht
  --> t0 : 0 ≤ t  ⊢ (long)
  obtain ⟨x0, xt, -⟩ := T.range t0
  --> x0 : 0 ≤ x;  xt : x ≤ t  ⊢ (long)
  have p := hF.pos 0
  --> p : ∀ (s : ℝ), 0 ≤ F 0 s  ⊢ (long)
  refine ⟨by linarith [p x, p y, p z], by simp, sq_nonneg _, ?_, 0, le_rfl, by simp [lap], by simp⟩
  --> ⊢ 0 ≤ lap t (fun s => 0 - F 1 s) (F 2) x - t * well x * (c + F 0 x + 0 * x + (c + F 0 y + 0 * y) + (c + F 0 z + 0 * z)) - U * t * (c + F 0 x + 0 * x) + 0 / 3 + 0 * (x - t / 2)
  unfold lap
  --> ⊢ 0 ≤ -4 * x * (t - x) * F 2 x + (12 * x - 6 * t) * (fun s => 0 - F 1 s) x - … - U * t * (c + F 0 x + 0 * x) + 0 / 3 + 0 * (x - t / 2)
  rcases lt_or_ge x (S n) with h | h
  --> h : x < S n
  · obtain ⟨i, hi, hx⟩ := find_cell S n (S0 ▸ x0) h
    --> i : ℕ;  hi : i < n;  hx : x ∈ Icc (S i) (S (i + 1))
    have tp : 0 ≤ topB F c t₀ (S (i + 1)) + F 0 (S (i + 1)) := add_nonneg (add_nonneg (add_nonneg (by linarith) (p _)) (p _)) (p _)
    have a := fad_le hF (H i hi).1 h0 zero_le_one (Sp i) hx tp
    --> a : 0 ≤ lapF F t₀ 1 (U * t₀) x + fadC F c 0 0 (topB F c t₀ (S (i + 1))) t₀ 1 (U * t₀) x
    have b := mul_nonneg (sub_nonneg.2 ht) (fad_le hF (H i hi).2 zero_le_one le_rfl (Sp i) hx tp)
    --> b : 0 ≤ (t - t₀) * (lapF F 1 0 U x + fadC F c 0 0 (topB F c t₀ (S (i + 1))) 1 0 U x)
    unfold lapF fadC at a b
    --> a : 0 ≤ (6 * t₀ - 12 * 1 * x) * F 1 x - 4 * x * (t₀ - 1 * x) * F 2 x - U * t₀ * F 0 x + (1 * 0 / 3 + 0 * (1 * x - t₀ / 2) - U * t₀ * c - t₀ * well x * (topB F c t₀ (S (i + 1)) + F 0 x))
    --> b : 0 ≤ (t - t₀) * ((6 * 1 - 12 * 0 * x) * F 1 x - 4 * x * (1 - 0 * x) * F 2 x - U * F 0 x + (0 * 0 / 3 + 0 * (0 * x - 1 / 2) - U * c - 1 * well x * (topB F c t₀ (S (i + 1)) + F 0 x)))
    linarith [mul_le_mul_of_nonneg_left (T.top hF c h0 ht hx.2) (mul_nonneg t0 (well_pos x).le)]
  --> h : S n ≤ x
  · have a : well x * (3 * c + F 0 x + F 0 y + F 0 z) ≤ well (S n) * (3 * (c + F 0 0)) :=
      mul_le_mul (well_anti h) (by linarith [hF.anti 0 x0, hF.anti 0 (T.rot.range t0).1, hF.anti 0 (T.rot.rot.range t0).1])
        (by linarith [p x, p y, p z]) (well_pos _).le
    have := hF.pos 1 x; have := hF.pos 2 x; have := p x
    --> this✝¹ : 0 ≤ F 1 x;  this✝ : 0 ≤ F 2 x;  this : 0 ≤ F 0 x
    linear_combination t * (tail + a + 8 * hF.tangent 1 x (x / 2) + 8 * hF.anti 1 (by linarith : S n / 2 ≤ x / 2) + 2 * hF.pos 1 x + F 0 x * hU)
      + 12 * F 1 x * xt + 4 * F 2 x * sq_nonneg x

end Efimov
end

/-! # The Temple–Lehmann step, and trial functions in perimetric coordinates -/
noncomputable section
namespace Efimov
open MeasureTheory Set Real Filter Topology
open scoped InnerProductSpace

def dd (ψ : Cfg → ℝ) (d x : Cfg) : ℝ := fderiv ℝ (fun y => fderiv ℝ ψ y d) x d
def Top (ψ : Cfg → ℝ) (x : Cfg) : ℝ := -(∑ p, ∑ k, dd ψ (dir p k) x) / 2

/-- A witness that there is spectrum between `L` and `E`. -/
def Gap (L E : ℝ) : Prop := ∃ ψ, Test ψ ∧ ∫ x, (Top ψ x + (pot x - L) * ψ x) * (Top ψ x + (pot x - E) * ψ x) < 0

/-- There are `n` levels below `E`. -/
def Below (n : ℕ) (E : ℝ) : Prop := ∃ φ : Fin n → Cfg → ℝ, (∀ a, Test (φ a)) ∧
  ∀ c : Fin n → ℝ, c ≠ 0 → ∫ x, dens E (fun x => ∑ a, c a * φ a x) x < 0

lemma below_iff (n : ℕ) (E : ℝ) : Below (n + 1) E ↔ ¬LevelAtLeast IsScalar n E := by
  simp only [level_iff, Below, not_forall, not_exists, not_and, not_le, exists_prop]

lemma below_zero (E : ℝ) : Below 0 E := ⟨Fin.elim0, fun a => a.elim0, fun _ h => (h (Subsingleton.elim _ _)).elim⟩

lemma Test.dsmooth {ψ : Cfg → ℝ} (h : Test ψ) (d : Cfg) : ContDiff ℝ (⊤ : ℕ∞) fun y => fderiv ℝ ψ y d :=
  (contDiff_infty_iff_fderiv.1 h.1).2.clm_apply contDiff_const
lemma Test.ddcont {ψ : Cfg → ℝ} (h : Test ψ) (d : Cfg) : Continuous (dd ψ d) :=
  ((h.dsmooth d).continuous_fderiv (by simp)).clm_apply continuous_const

lemma by_parts {φ ψ : Cfg → ℝ} (hφ : Test φ) (hψ : Test ψ) : ∃ Z : Cfg → ℝ, Integrable Z ∧ ∫ x, Z x = 0 ∧
    ∀ x, Z x = ∑ p, ∑ k, (fderiv ℝ φ x (dir p k) * fderiv ℝ ψ x (dir p k) + φ x * dd ψ (dir p k) x) := by
  have := hφ.cont; have := hφ.dcont; have := hψ.dcont
  --> this✝¹ : Continuous φ;  this✝ : Continuous (fderiv ℝ φ);  this : Continuous (fderiv ℝ ψ)
  have i1 : ∀ d, Integrable fun x => fderiv ℝ φ x d * fderiv ℝ ψ x d := fun d =>
    hφ.int (by fun_prop) fun x h => by simp [fderiv_of_notMem_tsupport ℝ h]
  have i2 : ∀ g : Cfg → ℝ, Continuous g → Integrable fun x => φ x * g x := fun g _ =>
    hφ.int (by fun_prop) fun x h => by simp [image_eq_zero_of_notMem_tsupport h]
  have i3 := fun d => (i1 d).fun_add (i2 _ (hψ.ddcont d))
  --> i3 : ∀ (d : Cfg), Integrable (fun i => (fderiv ℝ φ i) d * (fderiv ℝ ψ i) d + φ i * dd ψ d i) volume
  have i4 := fun p => integrable_finsetSum Finset.univ fun k _ => i3 (dir p k)
  --> i4 : ∀ (p : Fin 3), Integrable (fun a => ∑ i, ((fderiv ℝ φ a) (dir p i) * (fderiv ℝ ψ a) (dir p i) + φ a * dd ψ (dir p i) a)) volume
  refine ⟨_, integrable_finsetSum Finset.univ fun p _ => i4 p, ?_, fun _ => rfl⟩
  --> ⊢ ∫ (x : Cfg), ∑ i, ∑ i_1, ((fderiv ℝ φ x) (dir i i_1) * (fderiv ℝ ψ x) (dir i i_1) + φ x * dd ψ (dir i i_1) x) = 0
  rw [integral_finsetSum _ fun p _ => i4 p]
  --> ⊢ ∑ i, ∫ (a : Cfg), ∑ i_1, ((fderiv ℝ φ a) (dir i i_1) * (fderiv ℝ ψ a) (dir i i_1) + φ a * dd ψ (dir i i_1) a) ∂volume = 0
  refine Finset.sum_eq_zero fun p _ => ?_
  --> p : Fin 3;  x✝ : p ∈ Finset.univ
  --> ⊢ ∫ (a : Cfg), ∑ i, ((fderiv ℝ φ a) (dir p i) * (fderiv ℝ ψ a) (dir p i) + φ a * dd ψ (dir p i) a) ∂volume = 0
  rw [integral_finsetSum _ fun k _ => i3 _]
  --> ⊢ ∑ i, ∫ (a : Cfg), (fderiv ℝ φ a) (dir p i) * (fderiv ℝ ψ a) (dir p i) + φ a * dd ψ (dir p i) a ∂volume = 0
  refine Finset.sum_eq_zero fun k _ => ?_
  --> k : Fin 3;  x✝ : k ∈ Finset.univ
  --> ⊢ ∫ (a : Cfg), (fderiv ℝ φ a) (dir p k) * (fderiv ℝ ψ a) (dir p k) + φ a * dd ψ (dir p k) a ∂volume = 0
  rw [integral_add (i1 _) (i2 _ (hψ.ddcont _)), add_eq_zero_iff_eq_neg']
  --> ⊢ ∫ (a : Cfg), φ a * dd ψ (dir p k) a ∂volume = -∫ (a : Cfg), … ∂volume
  exact integral_mul_fderiv_eq_neg_fderiv_mul_of_integrable (i1 _) (i2 _ (hψ.ddcont _)) (i2 _ (by fun_prop))
    (fun x _ => hφ.diff x) fun x _ => (hψ.dsmooth _).differentiable (by simp) x

theorem Below.step {n : ℕ} {L E : ℝ} (h : Below n L) (hLE : L < E) (g : Gap L E) : Below (n + 1) E := by
  obtain ⟨φs, hφs, neg⟩ := h
  --> φs : Fin n → Cfg → ℝ;  hφs : ∀ (a : Fin n), Test (φs a)
  --> neg : ∀ (c : Fin n → ℝ), c ≠ 0 → ∫ (x : Cfg), dens L (fun x => ∑ a, c a * φs a x) x < 0
  obtain ⟨ψ, hψ, g⟩ := g
  --> ψ : Cfg → ℝ;  hψ : Test ψ
  --> g : ∫ (x : Cfg), (Top ψ x + (pot x - L) * ψ x) * (Top ψ x + (pot x - E) * ψ x) < 0
  have all : ∀ a, Test ((Fin.cons ψ φs : Fin (n + 1) → Cfg → ℝ) a) := Fin.cases hψ hφs
  refine ⟨_, all, fun c hc => ?_⟩
  --> c : Fin (n + 1) → ℝ;  hc : c ≠ 0  ⊢ ∫ (x : Cfg), dens E (fun x => ∑ a, c a * Fin.cons ψ φs a x) x < 0
  have hχ := Test.sum all c
  --> hχ : Test fun x => ∑ a, c a * Fin.cons ψ φs a x
  simp only [Fin.sum_univ_succ, Fin.cons_zero, Fin.cons_succ] at hχ ⊢
  --> hχ : Test fun x => c 0 * ψ x + ∑ x_1, c x_1.succ * φs x_1 x
  --> ⊢ ∫ (x : Cfg), dens E (fun x => c 0 * ψ x + ∑ x_1, c x_1.succ * φs x_1 x) x < 0
  have ig := Integrable.of_integral_ne_zero g.ne
  --> ig : Integrable (fun a => (Top ψ a + (pot a - L) * ψ a) * (Top ψ a + (pot a - E) * ψ a)) volume
  have hφ := Test.sum hφs fun a => c a.succ
  --> hφ : Test fun x => ∑ a, c a.succ * φs a x
  have δ := sub_pos.2 hLE
  --> δ : 0 < E - L
  have key : (E - L) * (∫ x, dens L (fun x => ∑ a : Fin n, c a.succ * φs a x) x)
      + c 0 ^ 2 * ∫ x, (Top ψ x + (pot x - L) * ψ x) * (Top ψ x + (pot x - E) * ψ x) < 0 := by
    by_cases z : ∀ a : Fin n, c a.succ = 0
    --> z : ∀ (a : Fin n), c a.succ = 0
    · have : c 0 ≠ 0 := fun h => hc (funext (Fin.cases h z))
      simpa [z, dens, kinetic_eq] using mul_neg_of_pos_of_neg (by positivity : 0 < c 0 ^ 2) g
    --> z : ¬∀ (a : Fin n), c a.succ = 0
    · exact add_neg_of_neg_of_nonpos (mul_neg_of_pos_of_neg δ (neg _ fun h => z (congrFun h))) (mul_nonpos_of_nonneg_of_nonpos (sq_nonneg _) g.le)
  obtain ⟨φ, e⟩ : ∃ φ : Cfg → ℝ, ∀ x, ∑ a : Fin n, c a.succ * φs a x = φ x := ⟨_, fun _ => rfl⟩
  simp only [e] at hχ hφ key ⊢
  --> hχ : Test fun x => c 0 * ψ x + φ x;  hφ : Test fun x => φ x
  --> key : ((E - L) * ∫ (x : Cfg), dens L (fun x => φ x) x) + … < 0
  --> ⊢ ∫ (x : Cfg), dens E (fun x => c 0 * ψ x + φ x) x < 0
  obtain ⟨Y, iY, zY, eY⟩ := by_parts hφ hψ
  --> Y : Cfg → ℝ;  iY : Integrable Y volume;  zY : ∫ (x : Cfg), Y x = 0
  --> eY : ∀ (x : Cfg), Y x = ∑ p, ∑ k, ((fderiv ℝ (fun x => φ x) x) (dir p k) * (fderiv ℝ ψ x) (dir p k) + φ x * dd ψ (dir p k) x)
  obtain ⟨Z, iZ, zZ, eZ⟩ := by_parts hψ hψ
  --> Z : Cfg → ℝ;  iZ : Integrable Z volume;  zZ : ∫ (x : Cfg), Z x = 0
  --> eZ : ∀ (x : Cfg), Z x = ∑ p, ∑ k, ((fderiv ℝ ψ x) (dir p k) * (fderiv ℝ ψ x) (dir p k) + ψ x * dd ψ (dir p k) x)
  have a1 := (dens_int hφ L).const_mul (E - L)
  --> a1 : Integrable (fun x => (E - L) * dens L (fun x => φ x) x) volume
  have a2 := ig.const_mul (c 0 ^ 2)
  --> a2 : Integrable (fun x => c 0 ^ 2 * ((Top ψ x + (pot x - L) * ψ x) * (Top ψ x + (pot x - E) * ψ x))) volume
  have a3 := iY.const_mul ((E - L) * c 0)
  --> a3 : Integrable (fun x => (E - L) * c 0 * Y x) volume
  have a4 := iZ.const_mul ((E - L) * c 0 ^ 2 / 2)
  --> a4 : Integrable (fun x => (E - L) * c 0 ^ 2 / 2 * Z x) volume
  have := integral_mono ((dens_int hχ E).const_mul (E - L)) ((a1.fun_add a2).fun_add (a3.fun_add a4)) fun x => by
    --> x : Cfg
    --> ⊢ (E - L) * dens E (fun x => c 0 * ψ x + φ x) x ≤ (E - L) * dens L (fun x => φ x) x + c 0 ^ 2 * ((Top ψ x + (pot x - L) * ψ x) * (Top ψ x + (pot x - E) * ψ x)) + ((E - L) * c 0 * Y x + (E - L) * c 0 ^ 2 / 2 * Z x)
    simp only [dens, kinetic_eq, eY, eZ, Top, (((hψ.diff x).hasFDerivAt.const_mul (c 0)).fun_add (hφ.diff x).hasFDerivAt).fderiv,
      Fin.sum_univ_three, add_apply, smul_apply, smul_eq_mul]
    have := sq_nonneg ((E - L) * φ x - c 0 * (Top ψ x + (pot x - E) * ψ x))
    --> this : 0 ≤ ((E - L) * φ x - c 0 * (Top ψ x + (pot x - E) * ψ x)) ^ 2  ⊢ (long)
    simp only [Top, Fin.sum_univ_three] at this
    --> this : 0 ≤ ((E - L) * φ x - c 0 * (-(dd ψ (dir 0 0) x + dd ψ (dir 0 1) x + dd ψ (dir 0 2) x + (dd ψ (dir 1 0) x + dd ψ (dir 1 1) x + dd ψ (dir 1 2) x) + (dd ψ (dir 2 0) x + dd ψ (dir 2 1) x + dd ψ (dir 2 2) x)) / 2 + (pot x - E) * ψ x)) ^ 2
    --> ⊢ (long)
    linear_combination this
  --> this : ∫ (x : Cfg), (E - L) * dens E (fun x => c 0 * ψ x + φ x) x ≤ ∫ (x : Cfg), (E - L) * dens L (fun x => φ x) x + c 0 ^ 2 * ((Top ψ x + (pot x - L) * ψ x) * (Top ψ x + (pot x - E) * ψ x)) + ((E - L) * c 0 * Y x + (E - L) * c 0 ^ 2 / 2 * Z x)
  rw [integral_add (a1.fun_add a2) (a3.fun_add a4), integral_add a1 a2, integral_add a3 a4] at this
  --> this : … ≤ ((∫ (a : Cfg), (E - L) * dens L (fun x => φ x) a) + ∫ (a : Cfg), c 0 ^ 2 * ((Top ψ a + (pot a - L) * ψ a) * (Top ψ a + (pot a - E) * ψ a))) + (∫ (a : Cfg), (E - L) * c 0 * Y a ∂volume + ∫ (a : Cfg), (E - L) * c 0 ^ 2 / 2 * Z a ∂volume)
  simp only [integral_const_mul, zY, zZ] at this
  --> this : (E - L) * ∫ (a : Cfg), dens E (fun x => c 0 * ψ x + φ x) a ≤ (((E - L) * ∫ (a : Cfg), dens L (fun x => φ x) a) + c 0 ^ 2 * ∫ (a : Cfg), (Top ψ a + (pot a - L) * ψ a) * (Top ψ a + (pot a - E) * ψ a)) + ((E - L) * c 0 * 0 + (E - L) * c 0 ^ 2 / 2 * 0)
  exact neg_of_mul_neg_right (by linarith) δ.le

/-- The value and two derivatives of `f` at 0. -/
def Jet (f : ℝ → ℝ) (a b c : ℝ) : Prop := ∃ f' : ℝ → ℝ, (∀ t, HasDerivAt f (f' t) t) ∧ f 0 = a ∧ f' 0 = b ∧ HasDerivAt f' c 0

section
variable {f g : ℝ → ℝ} {a b c a' b' c' : ℝ}
lemma Jet.const (k : ℝ) : Jet (fun _ => k) k 0 0 := ⟨_, fun t => hasDerivAt_const t k, rfl, rfl, hasDerivAt_const _ _⟩
lemma Jet.add : Jet f a b c → Jet g a' b' c' → Jet (fun t => f t + g t) (a + a') (b + b') (c + c') := by
  rintro ⟨_, h, rfl, rfl, k⟩ ⟨_, h', rfl, rfl, k'⟩; /-> h : ∀ (t : ℝ), HasDerivAt f (w✝¹ t) t;  k : HasDerivAt w✝¹ c 0;  h' : ∀ (t : ℝ), HasDerivAt g (w✝ t) t;  k' : HasDerivAt w✝ c' 0  ⊢ Jet (fun t => f t + g t) (f 0 + g 0) (w✝¹ 0 + w✝ 0) (c + c') -/ exact ⟨_, fun t => (h t).add (h' t), rfl, rfl, k.add k'⟩
lemma Jet.mul : Jet f a b c → Jet g a' b' c' → Jet (fun t => f t * g t) (a * a') (b * a' + a * b') (c * a' + 2 * b * b' + a * c') := by
  rintro ⟨_, h, rfl, rfl, k⟩ ⟨_, h', rfl, rfl, k'⟩; /-> h : ∀ (t : ℝ), HasDerivAt f (w✝¹ t) t;  k : HasDerivAt w✝¹ c 0;  h' : ∀ (t : ℝ), HasDerivAt g (w✝ t) t;  k' : HasDerivAt w✝ c' 0  ⊢ Jet (fun t => f t * g t) (f 0 * g 0) (w✝¹ 0 * g 0 + f 0 * w✝ 0) (c * g 0 + 2 * w✝¹ 0 * w✝ 0 + f 0 * c') -/ exact ⟨_, fun t => (h t).mul (h' t), rfl, rfl, by diff; /-> ⊢ c * g 0 + w✝¹ 0 * w✝ 0 + (w✝¹ 0 * w✝ 0 + f 0 * c') = c * g 0 + 2 * w✝¹ 0 * w✝ 0 + f 0 * c' -/ ring⟩
lemma Jet.smul (k : ℝ) (h : Jet f a b c) : Jet (fun t => k * f t) (k * a) (k * b) (k * c) := by simpa using (Jet.const k).mul h
lemma Jet.comp {F F' F'' : ℝ → ℝ} (hF : ∀ u, HasDerivAt F (F' u) u ∧ HasDerivAt F' (F'' u) u) :
    Jet f a b c → Jet (fun t => F (f t)) (F a) (F' a * b) (F'' a * b * b + F' a * c) := by
  rintro ⟨_, h, rfl, rfl, k⟩; /-> h : ∀ (t : ℝ), HasDerivAt f (w✝ t) t;  k : HasDerivAt w✝ c 0  ⊢ Jet (fun t => F (f t)) (F (f 0)) (F' (f 0) * w✝ 0) (F'' (f 0) * w✝ 0 * w✝ 0 + F' (f 0) * c) -/ exact ⟨_, fun t => (hF _).1.comp t (h t), rfl, rfl, ((hF _).2.comp 0 (h 0)).mul k⟩
lemma Jet.sum {ι : Type} (s : Finset ι) {f : ι → ℝ → ℝ} {a b c : ι → ℝ} (h : ∀ i, Jet (f i) (a i) (b i) (c i)) :
    Jet (fun t => ∑ i ∈ s, f i t) (∑ i ∈ s, a i) (∑ i ∈ s, b i) (∑ i ∈ s, c i) := by
  induction s using Finset.cons_induction with
  --> ⊢ Jet (fun t => ∑ i ∈ ∅, f i t) (∑ i ∈ ∅, a i) (∑ i ∈ ∅, b i) (∑ i ∈ ∅, c i)
  | empty => exact Jet.const 0
  --> i : ι;  hi : i ∉ s;  ih : Jet (fun t => ∑ i ∈ s, f i t) (∑ i ∈ s, a i) (∑ i ∈ s, b i) (∑ i ∈ s, c i)
  --> ⊢ Jet (fun t => ∑ i ∈ Finset.cons i s hi, f i t) (∑ i ∈ Finset.cons i s hi, a i) (∑ i ∈ Finset.cons i s hi, b i) (∑ i ∈ Finset.cons i s hi, c i)
  | cons i s hi ih => simp only [Finset.sum_cons]; /-> ⊢ Jet (fun t => f i t + ∑ i ∈ s, f i t) (a i + ∑ i ∈ s, a i) (b i + ∑ i ∈ s, b i) (c i + ∑ i ∈ s, c i) -/ exact (h i).add ih
lemma Jet.dd {ψ : Cfg → ℝ} (hψ : Test ψ) {x d : Cfg} : Jet (fun t => ψ (x + t • d)) a b c → dd ψ d x = c := by
  rintro ⟨f', h, -, -, k⟩
  --> f' : ℝ → ℝ;  h : ∀ (t : ℝ), HasDerivAt (fun t => ψ (x + t • d)) (f' t) t;  k : HasDerivAt f' c 0
  have l : ∀ t : ℝ, HasDerivAt (fun t => x + t • d) d t := fun t => by simpa using ((hasDerivAt_id' t).smul_const d).const_add x
  obtain rfl : f' = fun t => fderiv ℝ ψ (x + t • d) d := funext fun t => (h t).unique ((hψ.diff _).hasFDerivAt.comp_hasDerivAt t (l t))
  exact (((hψ.dsmooth d).differentiable (by simp) x).hasFDerivAt.comp_hasDerivAt_of_eq 0 (l 0) (by simp)).unique k
end

def pairv (x : Cfg) : Fin 3 → Space := ![x 0, x 1, x 0 - x 1]
/-- A pair's distance, smoothed by `ε`. -/
def soft (ε : ℝ) (x : Cfg) (i : Fin 3) : ℝ := √(ε + ‖pairv x i‖ ^ 2)
def sgn (i j : Fin 3) : ℝ := if i = j then -1 / 2 else 1 / 2
def per (ε : ℝ) (x : Cfg) (i : Fin 3) : ℝ := ∑ j, sgn i j * soft ε x j

lemma soft_jet {ε : ℝ} (hε : 0 < ε) (x d : Cfg) (i : Fin 3) : Jet (fun t => soft ε (x + t • d) i) (soft ε x i)
    (⟪pairv x i, pairv d i⟫_ℝ * (soft ε x i)⁻¹) (‖pairv d i‖ ^ 2 * (soft ε x i)⁻¹ - ⟪pairv x i, pairv d i⟫_ℝ ^ 2 * (soft ε x i)⁻¹ ^ 3) := by
  have e : ∀ t : ℝ, pairv (x + t • d) i = pairv x i + t • pairv d i := fun t => by fin_cases i <;> simp [pairv]; /-> t : ℝ  ⊢ x 0 + t • d 0 - (x 1 + t • d 1) = x 0 - x 1 + t • (d 0 - d 1) -/ module
  have p : ∀ x, 0 < soft ε x i := fun x => by unfold soft; /-> e : ∀ (t : ℝ), pairv (x✝ + t • d) i = pairv x✝ i + t • pairv d i  ⊢ 0 < √(ε + ‖pairv x i‖ ^ 2) -/ positivity
  have h : ∀ t : ℝ, HasDerivAt (fun t => soft ε (x + t • d) i) ((⟪pairv x i, pairv d i⟫_ℝ + t * ‖pairv d i‖ ^ 2) / soft ε (x + t • d) i) t := fun t => by
    --> t : ℝ
    --> ⊢ HasDerivAt (fun t => soft ε (x + t • d) i) ((⟪pairv x i, pairv d i⟫_ℝ + t * ‖pairv d i‖ ^ 2) / soft ε (x + t • d) i) t
    have : HasDerivAt (fun t : ℝ => ε + ‖pairv (x + t • d) i‖ ^ 2) (2 * (⟪pairv x i, pairv d i⟫_ℝ + t * ‖pairv d i‖ ^ 2)) t := by
      simp only [e, norm_add_sq_real, norm_smul, mul_pow, norm_eq_abs, sq_abs, real_inner_smul_right]
      --> ⊢ HasDerivAt (fun t => ε + (‖pairv x i‖ ^ 2 + 2 * (t * ⟪pairv x i, pairv d i⟫_ℝ) + t ^ 2 * ‖pairv d i‖ ^ 2)) … t
      diff; push_cast; /-> ⊢ 0 + (0 + (0 * (t * ⟪pairv x i, pairv d i⟫_ℝ) + 2 * (1 * ⟪pairv x i, pairv d i⟫_ℝ + t * 0)) + (2 * t ^ 1 * 1 * ‖pairv d i‖ ^ 2 + t ^ 2 * 0)) = 2 * … -/ ring
    exact (this.sqrt (by positivity)).congr_deriv (mul_div_mul_left _ _ two_ne_zero)
  refine ⟨_, h, by simp, by simp [div_eq_mul_inv], ((((hasDerivAt_id' _).mul_const _).const_add _).fun_div (h 0) (p _).ne').congr_deriv ?_⟩
  --> ⊢ (1 * ‖pairv d i‖ ^ 2 * soft ε (x + 0 • d) i - (⟪pairv x i, pairv d i⟫_ℝ + 0 * ‖pairv d i‖ ^ 2) * ((⟪pairv x i, pairv d i⟫_ℝ + 0 * ‖pairv d i‖ ^ 2) / soft ε (x + 0 • d) i)) / soft ε (x + 0 • d) i ^ 2 = ‖pairv d i‖ ^ 2 * (soft ε x i)⁻¹ - …
  have := p x
  --> this : 0 < soft ε x i
  simp; /-> ⊢ (‖pairv d i‖ ^ 2 * soft ε x i - ⟪pairv x i, pairv d i⟫_ℝ * (⟪pairv x i, pairv d i⟫_ℝ / soft ε x i)) / soft ε x i ^ 2 = ‖pairv d i‖ ^ 2 * (soft ε x i)⁻¹ - ⟪pairv x i, pairv d i⟫_ℝ ^ 2 * (soft ε x i ^ 3)⁻¹ -/ field_simp

def ten (n : ℕ) (C : ℕ → ℕ → ℕ → ℝ) (f g h : ℕ → ℝ) : ℝ :=
  ∑ r ∈ Finset.range n, ∑ q ∈ Finset.range n, ∑ p ∈ Finset.range n, C r q p * (f p * g q * h r)

notation "Jets" => Fin 3 → Fin 3 → Fin 3 → ℝ
def D1 (J : Jets) (a : Fin 3 → ℝ) : ℝ := a 0 * J 1 0 0 + a 1 * J 0 1 0 + a 2 * J 0 0 1
def D2 (J : Jets) (a b : Fin 3 → ℝ) : ℝ := a 0 * b 0 * J 2 0 0 + a 1 * b 1 * J 0 2 0 + a 2 * b 2 * J 0 0 2
  + (a 0 * b 1 + a 1 * b 0) * J 1 1 0 + (a 0 * b 2 + a 2 * b 0) * J 1 0 1 + (a 1 * b 2 + a 2 * b 1) * J 0 1 1
def cosine (ε : ℝ) (x : Cfg) (i j : Fin 3) : ℝ := ⟪pairv x i, pairv x j⟫_ℝ * ((soft ε x i)⁻¹ * (soft ε x j)⁻¹)
def top2 (ε : ℝ) (J : Jets) (x : Cfg) : ℝ := (∑ i, cosine ε x i i * D2 J (sgn i) (sgn i))
  + cosine ε x 0 1 * D2 J (sgn 0) (sgn 1) + cosine ε x 0 2 * D2 J (sgn 0) (sgn 2) - cosine ε x 1 2 * D2 J (sgn 1) (sgn 2)
def topJ (ε : ℝ) (J : Jets) (x : Cfg) : ℝ := (∑ i, (soft ε x i)⁻¹ * ((cosine ε x i i - 3) * D1 J (sgn i))) - top2 ε J x

section
variable (n : ℕ) (C : ℕ → ℕ → ℕ → ℝ)
def jets (f : Fin 3 → ℝ → ℕ → ℝ) (u v w : ℝ) : Jets := fun a b c => ten n C (f a u) (f b v) (f c w)
def jetsAt (f : Fin 3 → ℝ → ℕ → ℝ) (ε : ℝ) (x : Cfg) : Jets := jets n C f (per ε x 0) (per ε x 1) (per ε x 2)
def resAt (f : Fin 3 → ℝ → ℕ → ℝ) (ε E : ℝ) (x : Cfg) : ℝ := topJ ε (jetsAt n C f ε x) x + (pot x - E) * jetsAt n C f ε x 0 0 0

lemma top_eq {f : Fin 3 → ℝ → ℕ → ℝ} (hf : ∀ j u, HasDerivAt (f 0 · j) (f 1 u j) u ∧ HasDerivAt (f 1 · j) (f 2 u j) u) {ε : ℝ} (hε : 0 < ε)
    (hψ : Test fun x => jetsAt n C f ε x 0 0 0) (x : Cfg) : Top (fun x => jetsAt n C f ε x 0 0 0) x = topJ ε (jetsAt n C f ε x) x := by
  have key : ∀ (d : Cfg) (b c : Fin 3 → ℝ), (∀ i, Jet (fun t => per ε (x + t • d) i) (per ε x i) (b i) (c i)) →
      dd (fun x => jetsAt n C f ε x 0 0 0) d x = D1 (jetsAt n C f ε x) c + D2 (jetsAt n C f ε x) b b := fun d b c h => by
    --> d : Cfg;  b c : Fin 3 → ℝ
    --> h : ∀ (i : Fin 3), Jet (fun t => per ε (x + t • d) i) (per ε x i) (b i) (c i)
    --> ⊢ dd (fun x => jetsAt n C f ε x 0 0 0) d x = D1 (jetsAt n C f ε x) c + D2 (jetsAt n C f ε x) b b
    rw [Jet.dd hψ (Jet.sum (Finset.range n) fun r => Jet.sum (Finset.range n) fun q => Jet.sum (Finset.range n) fun p =>
      ((((h 0).comp (hf p)).mul ((h 1).comp (hf q))).mul ((h 2).comp (hf r))).smul (C r q p))]
    simp only [D1, D2, jetsAt, jets, ten, Finset.mul_sum, ← Finset.sum_add_distrib]
    exact Finset.sum_congr rfl fun r _ => Finset.sum_congr rfl fun q _ => Finset.sum_congr rfl fun p _ => by ring
  simp only [Top, fun d => key d _ _ fun i => Jet.sum Finset.univ fun j => (soft_jet hε x d j).smul (sgn i j)]
  generalize jetsAt n C f ε x = J
  --> J : Fin 3 → Fin 3 → Fin 3 → ℝ
  --> ⊢ (-∑ x_1, ∑ x_2, ((D1 J fun i => ∑ i_1, sgn i i_1 * (‖pairv (dir x_1 x_2) i_1‖ ^ 2 * (soft ε x i_1)⁻¹ - ⟪pairv x i_1, pairv (dir x_1 x_2) i_1⟫_ℝ ^ 2 * (soft ε x i_1)⁻¹ ^ 3)) + D2 J (fun i => ∑ i_1, sgn i i_1 * (⟪pairv x i_1, pairv (dir x_1 x_2) i_1⟫_ℝ * (soft ε x i_1)⁻¹)) fun i => ∑ i_1, sgn i i_1 * (⟪pairv x i_1, pairv (dir x_1 x_2) i_1⟫_ℝ * (soft ε x i_1)⁻¹))) / 2 = topJ ε J x
  have e : ∀ p k i, pairv (dir p k) i = (![![1, 0, 1], ![0, 1, -1], ![1, 1, 0]] p i : ℝ) • EuclideanSpace.single k 1 := fun p k i => by
    --> p k i : Fin 3
    --> ⊢ pairv (dir p k) i = ![![1, 0, 1], ![0, 1, -1], ![1, 1, 0]] p i • EuclideanSpace.single k 1
    fin_cases p <;> fin_cases i <;> simp [pairv, dir, move]
  have e1 : ∀ (y : Space) k, ⟪y, EuclideanSpace.single k 1⟫_ℝ = y k := fun y k => by simp [EuclideanSpace.inner_single_right]
  have e2 : ∀ (c : ℝ) (k : Fin 3), ‖c • (EuclideanSpace.single k 1 : Space)‖ ^ 2 = c ^ 2 := fun c k => by simp [norm_smul]
  simp only [e, real_inner_smul_right, e1, e2]
  simp only [topJ, top2, cosine, inn, D1, D2, Fin.sum_univ_three, sgn, Fin.reduceEq, if_true, if_false, Matrix.cons_val]
  ring

lemma pairv_smooth (i : Fin 3) : ContDiff ℝ (⊤ : ℕ∞) fun x => pairv x i := by fin_cases i <;> simp [pairv] <;> fun_prop
@[fun_prop] lemma pairv_cont (i : Fin 3) : Continuous fun x => pairv x i := (pairv_smooth i).continuous
lemma pairv_map (R : Space ≃ₗᵢ[ℝ] Space) (x : Cfg) (i : Fin 3) : pairv (R ∘ x) i = R (pairv x i) := by fin_cases i <;> simp [pairv]
lemma le_soft {ε : ℝ} (h : 0 ≤ ε) (x : Cfg) (i : Fin 3) : ‖pairv x i‖ ≤ soft ε x i := le_sqrt_of_sq_le (by linarith)

lemma per_eq (ε : ℝ) (x : Cfg) : soft ε x 0 = per ε x 1 + per ε x 2 ∧ soft ε x 1 = per ε x 0 + per ε x 2 ∧ soft ε x 2 = per ε x 0 + per ε x 1 := by
  simp only [per, Fin.sum_univ_three, sgn, Fin.reduceEq, if_true, if_false]; refine ⟨?_, ?_, ?_⟩ <;> ring

lemma per_ge {ε : ℝ} (h : ε ∈ Icc 0 1) (x : Cfg) (i : Fin 3) : -1 ≤ per ε x i := by
  have up : ∀ i, soft ε x i ≤ ‖pairv x i‖ + 1 := fun i => sqrt_le_iff.2 ⟨by positivity, by linarith [h.2, norm_nonneg (pairv x i)]⟩
  have lo := le_soft h.1 x
  --> lo : ∀ (i : Fin 3), ‖pairv x i‖ ≤ soft ε x i
  have t0 : ‖pairv x 0‖ ≤ ‖pairv x 1‖ + ‖pairv x 2‖ := norm_le_norm_add_norm_sub' (x 0) (x 1)
  have t1 : ‖pairv x 1‖ ≤ ‖pairv x 0‖ + ‖pairv x 2‖ := norm_le_norm_add_norm_sub (x 0) (x 1)
  have t2 : ‖pairv x 2‖ ≤ ‖pairv x 0‖ + ‖pairv x 1‖ := norm_sub_le (x 0) (x 1)
  obtain ⟨_, _, _⟩ := per_eq ε x
  --> left✝¹ : soft ε x 0 = per ε x 1 + per ε x 2;  left✝ : soft ε x 1 = per ε x 0 + per ε x 2
  --> right✝ : soft ε x 2 = per ε x 0 + per ε x 1
  obtain rfl | rfl | rfl : i = 0 ∨ i = 1 ∨ i = 2 := by omega
  --> ⊢ -1 ≤ per ε x 0
  all_goals linarith [up 0, up 1, up 2, lo 0, lo 1, lo 2]

lemma jets_zero {f : Fin 3 → ℝ → ℕ → ℝ} {U u v w : ℝ} (hf : ∀ a u j, U ≤ u → f a u j = 0) (h : ¬(u < U ∧ v < U ∧ w < U)) :
    jets n C f u v w = fun _ _ _ => 0 := by
  simp only [not_and_or, not_lt] at h
  --> h : U ≤ u ∨ U ≤ v ∨ U ≤ w
  funext a b c
  --> a b c : Fin 3  ⊢ jets n C f u v w a b c = 0
  rcases h with h | h | h <;> simp [jets, ten, hf _ _ _ h]

lemma jetsAt_zero {f : Fin 3 → ℝ → ℕ → ℝ} {U ε : ℝ} (hf : ∀ a u j, U ≤ u → f a u j = 0) (hε : 0 ≤ ε) {x : Cfg}
    (h : ¬∀ i, ‖pairv x i‖ ≤ 2 * U) : jetsAt n C f ε x = fun _ _ _ => 0 := jets_zero n C hf fun ⟨_, _, _⟩ => h fun i => by
  --> ⊢ ‖pairv x i‖ ≤ 2 * U
  obtain ⟨_, _, _⟩ := per_eq ε x
  --> left✝¹ : soft ε x 0 = per ε x 1 + per ε x 2;  left✝ : soft ε x 1 = per ε x 0 + per ε x 2
  --> right✝ : soft ε x 2 = per ε x 0 + per ε x 1
  have := le_soft hε x i
  --> this : ‖pairv x i‖ ≤ soft ε x i
  obtain rfl | rfl | rfl : i = 0 ∨ i = 1 ∨ i = 2 := by omega
  --> ⊢ ‖pairv x 0‖ ≤ 2 * U
  all_goals linarith

lemma topJ_zero (ε : ℝ) (x : Cfg) : topJ ε (fun _ _ _ => 0) x = 0 := by simp [topJ, top2, D1, D2]

def Bd (f : ℕ → Cfg → ℝ) : Prop := ∃ B, ∀ N x, |f N x| ≤ B
lemma Bd.const (c : ℝ) : Bd fun _ _ => c := ⟨_, fun _ _ => le_rfl⟩
lemma Bd.add {f g : ℕ → Cfg → ℝ} : Bd f → Bd g → Bd fun N x => f N x + g N x :=
  fun ⟨a, h⟩ ⟨b, k⟩ => ⟨a + b, fun N x => (abs_add_le _ _).trans (add_le_add (h N x) (k N x))⟩
lemma Bd.sub {f g : ℕ → Cfg → ℝ} : Bd f → Bd g → Bd fun N x => f N x - g N x :=
  fun ⟨a, h⟩ ⟨b, k⟩ => ⟨a + b, fun N x => (abs_sub _ _).trans (add_le_add (h N x) (k N x))⟩
lemma abs_mul_le {x y a b : ℝ} (h : |x| ≤ a) (k : |y| ≤ b) : |x * y| ≤ a * b :=
  abs_mul x y ▸ mul_le_mul h k (abs_nonneg _) ((abs_nonneg _).trans h)
lemma Bd.mul {f g : ℕ → Cfg → ℝ} : Bd f → Bd g → Bd fun N x => f N x * g N x :=
  fun ⟨a, h⟩ ⟨b, k⟩ => ⟨a * b, fun N x => abs_mul_le (h N x) (k N x)⟩
lemma Bd.sum {ι : Type} (s : Finset ι) {f : ι → ℕ → Cfg → ℝ} (h : ∀ i, Bd (f i)) : Bd fun N x => ∑ i ∈ s, f i N x := by
  choose B h using h
  --> B : ι → ℝ;  h : ∀ (i : ι) (N : ℕ) (x : Cfg), |f i N x| ≤ B i
  exact ⟨∑ i ∈ s, B i, fun N x => (Finset.abs_sum_le_sum_abs _ _).trans (Finset.sum_le_sum fun i _ => h i N x)⟩

lemma pair_preserving (i : Fin 3) : ∃ j, MeasurePreserving fun x : Cfg => (pairv x i, pairv x j) := by
  have m := volume_preserving_finTwoArrow Space
  --> m : MeasurePreserving (⇑MeasurableEquiv.finTwoArrow) volume volume
  fin_cases i
  --> ⊢ ∃ j, MeasurePreserving (fun x => (pairv x ((fun i => i) ⟨0, ⋯⟩), pairv x j)) volume volume
  · exact ⟨1, m⟩
  --> ⊢ ∃ j, MeasurePreserving (fun x => (pairv x ((fun i => i) ⟨1, ⋯⟩), pairv x j)) volume volume
  · exact ⟨0, Measure.measurePreserving_swap.comp m⟩
  --> ⊢ ∃ j, MeasurePreserving (fun x => (pairv x ((fun i => i) ⟨2, ⋯⟩), pairv x j)) volume volume
  · exact ⟨1, (measurePreserving_sub_prod volume volume).comp m⟩

lemma dominator (R : ℝ) (i : Fin 3) : ∃ g : Cfg → ℝ, Integrable g ∧ (∀ x, 0 ≤ g x) ∧ ∀ x, (∀ j, ‖pairv x j‖ ≤ R) → (1 + ‖pairv x i‖⁻¹) ^ 2 ≤ g x := by
  obtain ⟨j, m⟩ := pair_preserving i
  --> j : Fin 3;  m : MeasurePreserving (fun x => (pairv x i, pairv x j)) volume volume
  let k : ℝ → ℝ := (Icc 0 R).indicator fun r => (1 + r⁻¹) ^ 2
  have k0 : ∀ r, 0 ≤ k r := indicator_nonneg fun _ _ => sq_nonneg _
  have : Integrable fun y : Space => k ‖y‖ := by
    rw [integrable_fun_norm_addHaar]
    --> ⊢ IntegrableOn (fun y => y ^ (Module.finrank ℝ Space - 1) • k y) (Ioi 0) volume
    refine IntegrableOn.congr_fun (f := (Icc 0 R).indicator fun r => (r + 1) ^ 2)
      ((Continuous.integrableOn_Icc (by fun_prop)).integrable_indicator measurableSet_Icc).integrableOn (fun r (hr : 0 < r) => ?_) measurableSet_Ioi
    --> r : ℝ;  hr : 0 < r
    --> ⊢ (Icc 0 R).indicator (fun r => (r + 1) ^ 2) r = r ^ (Module.finrank ℝ Space - 1) • k r
    simp only [k, indicator]; split_ifs <;> simp; /-> h✝ : r ∈ Icc 0 R  ⊢ (r + 1) ^ 2 = r ^ 2 * (1 + r⁻¹) ^ 2 -/ field_simp
  refine ⟨_, m.integrable_comp_of_integrable (this.mul_prod this), fun x => mul_nonneg (k0 _) (k0 _), fun x hx => ?_⟩
  --> x : Cfg;  hx : ∀ (j : Fin 3), ‖pairv x j‖ ≤ R
  --> ⊢ (1 + ‖pairv x i‖⁻¹) ^ 2 ≤ ((fun z => k ‖z.1‖ * k ‖z.2‖) ∘ fun x => (pairv x i, pairv x j)) x
  simp only [Function.comp, k, indicator, mem_Icc, norm_nonneg, hx, and_self, if_true]
  --> ⊢ (1 + ‖pairv x i‖⁻¹) ^ 2 ≤ (1 + ‖pairv x i‖⁻¹) ^ 2 * (1 + ‖pairv x j‖⁻¹) ^ 2
  exact le_mul_of_one_le_right (sq_nonneg _) (one_le_pow₀ (by simp))

lemma res_meas {f : Fin 3 → ℝ → ℕ → ℝ} (hf : ∀ a j, Measurable (f a · j)) (ε E : ℝ) : Measurable (resAt n C f ε E) := by
  have : ∀ a j i, Measurable fun x => f a (per ε x i) j := fun a j i => (hf a j).comp (Continuous.measurable (by unfold per soft; /-> a : Fin 3;  j : ℕ;  i : Fin 3  ⊢ Continuous fun x => ∑ j, sgn i j * √(ε + ‖pairv x j‖ ^ 2) -/ fun_prop))
  have : ∀ a b c, Measurable fun x => jetsAt n C f ε x a b c := fun a b c => by
    --> a b c : Fin 3  ⊢ Measurable fun x => jetsAt n C f ε x a b c
    unfold jetsAt jets ten
    --> ⊢ Measurable fun x => ∑ r ∈ Finset.range n, ∑ q ∈ Finset.range n, ∑ p ∈ Finset.range n, C r q p * (f a (per ε x 0) p * f b (per ε x 1) q * f c (per ε x 2) r)
    exact Finset.measurable_sum _ fun r _ => Finset.measurable_sum _ fun q _ =>
      Finset.measurable_sum _ fun p _ => (((this _ _ _).fun_mul (this _ _ _)).fun_mul (this _ _ _)).const_mul _
  have := pot_cont.measurable
  --> this : Measurable pot
  have := fun i => (pairv_cont i).measurable
  --> this : ∀ (i : Fin 3), Measurable fun x => pairv x i
  unfold resAt topJ top2 D1 D2 cosine soft
  fun_prop

lemma res_limit {f : ℕ → Fin 3 → ℝ → ℕ → ℝ} {g : Fin 3 → ℝ → ℕ → ℝ} {ε : ℕ → ℝ} {U L E : ℝ} (hε : ∀ N, ε N ∈ Icc 0 1) (ε0 : Tendsto ε atTop (𝓝 0))
    (meas : ∀ N a j, Measurable (f N a · j)) (bd : ∀ a j, ∃ B, ∀ N u, -1 ≤ u → |f N a u j| ≤ B) (supp : ∀ N a u j, U ≤ u → f N a u j = 0)
    (lim : ∀ x i a j, Tendsto (fun N => f N a (per (ε N) x i) j) atTop (𝓝 (g a (per 0 x i) j)))
    (neg : ∫ x, resAt n C g 0 L x * resAt n C g 0 E x < 0) : ∃ N, ∫ x, resAt n C (f N) (ε N) L x * resAt n C (f N) (ε N) E x < 0 := by
  have b0 : ∀ a j i, Bd fun N x => f N a (per (ε N) x i) j := fun a j i => (bd a j).imp fun B h N x => h N _ (per_ge (hε N) x i)
  have bJ : ∀ a b c, Bd fun N x => jetsAt n C (f N) (ε N) x a b c := fun a b c => by
    --> a b c : Fin 3  ⊢ Bd fun N x => jetsAt n C (f N) (ε N) x a b c
    unfold jetsAt jets ten
    --> ⊢ Bd fun N x => ∑ r ∈ Finset.range n, ∑ q ∈ Finset.range n, ∑ p ∈ Finset.range n, C r q p * (f N a (per (ε N) x 0) p * f N b (per (ε N) x 1) q * f N c (per (ε N) x 2) r)
    exact Bd.sum _ fun r => Bd.sum _ fun q => Bd.sum _ fun p => (Bd.const _).mul (((b0 _ _ _).mul (b0 _ _ _)).mul (b0 _ _ _))
  have s0 : ∀ N x i, 0 ≤ soft (ε N) x i := fun _ _ _ => sqrt_nonneg _
  have bc : ∀ i j, Bd fun N x => cosine (ε N) x i j := fun i j => ⟨1, fun N x => by
    --> i j : Fin 3;  N : ℕ;  x : Cfg  ⊢ |(fun N x => cosine (ε N) x i j) N x| ≤ 1
    dsimp only [cosine]; rw [← mul_inv, ← div_eq_mul_inv, abs_div]
    --> ⊢ |⟪pairv x i, pairv x j⟫_ℝ| / |soft (ε N) x i * soft (ε N) x j| ≤ 1
    exact div_le_one_of_le₀ ((abs_real_inner_le_norm _ _).trans ((mul_le_mul (le_soft (hε N).1 x i) (le_soft (hε N).1 x j) (norm_nonneg _) (s0 _ _ _)).trans
      (le_abs_self _))) (abs_nonneg _)⟩
  have bf : ∀ y : Cfg → Space, Bd fun _ x => force (y x) := fun y => ⟨|-depth|, fun _ x => by
    --> y : Cfg → Space;  x : Cfg  ⊢ |(fun x x_1 => force (y x_1)) x✝ x| ≤ |(-depth)|
    unfold force; rw [abs_div]; /-> ⊢ |(-depth)| / |cosh ‖y x‖ ^ 2| ≤ |(-depth)| -/ exact div_le_self (abs_nonneg _) ((one_le_pow₀ (one_le_cosh _)).trans (le_abs_self _))⟩
  --> bf : ∀ (y : Cfg → Space), Bd fun x x_1 => force (y x_1)
  have bR : ∀ E, ∃ B, ∀ N x, (∀ i, pairv x i ≠ 0) → |resAt n C (f N) (ε N) E x| ≤ B * ∑ i, (1 + ‖pairv x i‖⁻¹) := fun E => by
    --> neg : ∫ (x : Cfg), resAt n C g 0 L x * resAt n C g 0 E✝ x < 0
    --> ⊢ ∃ B, ∀ (N : ℕ) (x : Cfg), (∀ (i : Fin 3), pairv x i ≠ 0) → |resAt n C (f N) (ε N) E x| ≤ B * ∑ i, (1 + ‖pairv x i‖⁻¹)
    have h1 : ∀ i, Bd fun N x => (cosine (ε N) x i i - 3) * D1 (jetsAt n C (f N) (ε N) x) (sgn i) := fun i => by
      --> i : Fin 3  ⊢ Bd fun N x => (cosine (ε N) x i i - 3) * D1 (jetsAt n C (f N) (ε N) x) (sgn i)
      unfold D1; /-> ⊢ Bd fun N x => (cosine (ε N) x i i - 3) * (sgn i 0 * jetsAt n C (f N) (ε N) x 1 0 0 + sgn i 1 * jetsAt n C (f N) (ε N) x 0 1 0 + sgn i 2 * jetsAt n C (f N) (ε N) x 0 0 1) -/ repeat' with_reducible first | apply bJ | apply bc | apply Bd.const | apply Bd.add | apply Bd.sub | apply Bd.mul
    obtain ⟨A, hA⟩ : Bd fun N x => (pot x - E) * jetsAt n C (f N) (ε N) x 0 0 0 - top2 (ε N) (jetsAt n C (f N) (ε N) x) x := by
      simp only [top2, D2, pot, Fin.sum_univ_three]
      repeat' with_reducible first | apply bJ | apply bc | apply bf | apply Bd.const | apply Bd.add | apply Bd.sub | apply Bd.mul
    choose B hB using h1
    --> B : Fin 3 → ℝ
    --> hB : ∀ (i : Fin 3) (N : ℕ) (x : Cfg), |(fun N x => (cosine (ε N) x i i - 3) * D1 (jetsAt n C (f N) (ε N) x) (sgn i)) N x| ≤ B i
    obtain ⟨M, hM⟩ := Finite.exists_le B
    --> M : ℝ;  hM : ∀ (i : Fin 3), B i ≤ M
    refine ⟨max A M, fun N x hx => ?_⟩
    --> N : ℕ;  x : Cfg;  hx : ∀ (i : Fin 3), pairv x i ≠ 0
    --> ⊢ |resAt n C (f N) (ε N) E x| ≤ max A M * ∑ i, (1 + ‖pairv x i‖⁻¹)
    have t := fun i => abs_mul_le (x := (soft (ε N) x i)⁻¹) (a := ‖pairv x i‖⁻¹)
      (by rw [abs_inv]; /-> i : Fin 3  ⊢ |soft (ε N) x i|⁻¹ ≤ ‖pairv x i‖⁻¹ -/ exact inv_anti₀ (norm_pos_iff.2 (hx i)) ((le_soft (hε N).1 x i).trans (le_abs_self _)))
      ((hB i N x).trans ((hM i).trans (le_max_right A M)))
    --> t : ∀ (i : Fin 3), |(soft (ε N) x i)⁻¹ * (fun N x => (cosine (ε N) x i i - 3) * D1 (jetsAt n C (f N) (ε N) x) (sgn i)) N x| ≤ ‖pairv x i‖⁻¹ * max A M
    have a := (hA N x).trans (le_max_left A M)
    --> a : |(fun N x => (pot x - E) * jetsAt n C (f N) (ε N) x 0 0 0 - top2 (ε N) (jetsAt n C (f N) (ε N) x) x) N x| ≤ max A M
    simp only [resAt, topJ, Fin.sum_univ_three, abs_le] at t a ⊢
    --> t : ∀ (i : Fin 3), -(‖pairv x i‖⁻¹ * max A M) ≤ (soft (ε N) x i)⁻¹ * ((cosine (ε N) x i i - 3) * …) ∧ (soft (ε N) x i)⁻¹ * ((cosine (ε N) x i i - 3) * D1 (jetsAt n C (f N) (ε N) x) (sgn i)) ≤ ‖pairv x i‖⁻¹ * max A M
    --> a : -max A M ≤ … ∧ (pot x - E) * jetsAt n C (f N) (ε N) x 0 0 0 - top2 (ε N) (jetsAt n C (f N) (ε N) x) x ≤ max A M
    --> ⊢ (long)
    constructor <;> linarith [(t 0).1, (t 0).2, (t 1).1, (t 1).2, (t 2).1, (t 2).2, a.1, a.2]
  obtain ⟨A, hA⟩ := bR L
  --> A : ℝ
  --> hA : ∀ (N : ℕ) (x : Cfg), (∀ (i : Fin 3), pairv x i ≠ 0) → |resAt n C (f N) (ε N) L x| ≤ A * ∑ i, (1 + ‖pairv x i‖⁻¹)
  obtain ⟨B, hB⟩ := bR E
  --> B : ℝ
  --> hB : ∀ (N : ℕ) (x : Cfg), (∀ (i : Fin 3), pairv x i ≠ 0) → |resAt n C (f N) (ε N) E x| ≤ B * ∑ i, (1 + ‖pairv x i‖⁻¹)
  choose G iG G0 hG using dominator (2 * U)
  --> G : Fin 3 → Cfg → ℝ;  iG : ∀ (i : Fin 3), Integrable (G i) volume
  --> G0 : ∀ (i : Fin 3) (x : Cfg), 0 ≤ G i x
  --> hG : ∀ (i : Fin 3) (x : Cfg), (∀ (j : Fin 3), ‖pairv x j‖ ≤ 2 * U) → (1 + ‖pairv x i‖⁻¹) ^ 2 ≤ G i x
  have ae : ∀ᵐ x : Cfg, ∀ i, pairv x i ≠ 0 := ae_all_iff.2 fun i => by
    --> i : Fin 3  ⊢ ∀ᵐ (a : Cfg), pairv a i ≠ 0
    obtain ⟨j, m⟩ := pair_preserving i
    --> j : Fin 3;  m : MeasurePreserving (fun x => (pairv x i, pairv x j)) volume volume
    exact (Measure.quasiMeasurePreserving_fst.comp m.quasiMeasurePreserving).ae (Measure.ae_ne volume 0)
  refine ((tendsto_integral_of_dominated_convergence (fun x => |A * B| * (3 * (G 0 x + G 1 x + G 2 x)))
    (fun N => ((res_meas n C (meas N) _ _).fun_mul (res_meas n C (meas N) _ _)).aestronglyMeasurable)
    (((((iG 0).add (iG 1)).add (iG 2)).const_mul _).const_mul _) (fun N => ae.mono fun x hx => ?_) (ae.mono fun x hx => ?_)).eventually_lt_const neg).exists
  --> N : ℕ;  x : Cfg;  hx : ∀ (i : Fin 3), pairv x i ≠ 0
  --> ⊢ ‖resAt n C (f N) (ε N) L x * resAt n C (f N) (ε N) E x‖ ≤ |A * B| * (3 * (G 0 x + G 1 x + G 2 x))
  · by_cases h : ∀ i, ‖pairv x i‖ ≤ 2 * U
    --> h : ∀ (i : Fin 3), ‖pairv x i‖ ≤ 2 * U
    · refine (abs_mul_le (hA N x hx) (hB N x hx)).trans ?_
      --> ⊢ (A * ∑ i, (1 + ‖pairv x i‖⁻¹)) * (B * ∑ i, (1 + ‖pairv x i‖⁻¹)) ≤ |A * B| * (3 * (G 0 x + G 1 x + G 2 x))
      rw [mul_mul_mul_comm]
      --> ⊢ A * B * ((∑ i, (1 + ‖pairv x i‖⁻¹)) * ∑ i, (1 + ‖pairv x i‖⁻¹)) ≤ |A * B| * (3 * (G 0 x + G 1 x + G 2 x))
      refine mul_le_mul (le_abs_self _) ?_ (mul_self_nonneg _) (abs_nonneg _)
      --> ⊢ (∑ i, (1 + ‖pairv x i‖⁻¹)) * ∑ i, (1 + ‖pairv x i‖⁻¹) ≤ 3 * (G 0 x + G 1 x + G 2 x)
      rw [Fin.sum_univ_three]
      --> ⊢ (1 + ‖pairv x 0‖⁻¹ + (1 + ‖pairv x 1‖⁻¹) + (1 + ‖pairv x 2‖⁻¹)) * (1 + ‖pairv x 0‖⁻¹ + (1 + ‖pairv x 1‖⁻¹) + (1 + ‖pairv x 2‖⁻¹)) ≤ 3 * (G 0 x + G 1 x + G 2 x)
      linarith [hG 0 x h, hG 1 x h, hG 2 x h, sq_nonneg (‖pairv x 0‖⁻¹ - ‖pairv x 1‖⁻¹), sq_nonneg (‖pairv x 0‖⁻¹ - ‖pairv x 2‖⁻¹),
        sq_nonneg (‖pairv x 2‖⁻¹ - ‖pairv x 1‖⁻¹)]
    --> h : ¬∀ (i : Fin 3), ‖pairv x i‖ ≤ 2 * U
    · have := G0 0 x; have := G0 1 x; have := G0 2 x
      --> this✝¹ : 0 ≤ G 0 x;  this✝ : 0 ≤ G 1 x;  this : 0 ≤ G 2 x
      simp only [resAt, jetsAt_zero n C (supp N) (hε N).1 h, topJ_zero, mul_zero, add_zero, norm_zero]; /-> ⊢ 0 ≤ |A * B| * (3 * (G 0 x + G 1 x + G 2 x)) -/ positivity
  --> x : Cfg;  hx : ∀ (i : Fin 3), pairv x i ≠ 0
  --> ⊢ Tendsto (fun n_1 => resAt n C (f n_1) (ε n_1) L x * resAt n C (f n_1) (ε n_1) E x) atTop (𝓝 (resAt n C g 0 L x * resAt n C g 0 E x))
  · have tJ : ∀ a b c, Tendsto (fun N => jetsAt n C (f N) (ε N) x a b c) atTop (𝓝 (jetsAt n C g 0 x a b c)) := fun a b c => by
      --> a b c : Fin 3  ⊢ Tendsto (fun N => jetsAt n C (f N) (ε N) x a b c) atTop (𝓝 (jetsAt n C g 0 x a b c))
      unfold jetsAt jets ten
      --> ⊢ Tendsto (fun N => ∑ r ∈ Finset.range n, ∑ q ∈ Finset.range n, ∑ p ∈ Finset.range n, C r q p * (f N a (per (ε N) x 0) p * f N b (per (ε N) x 1) q * f N c (per (ε N) x 2) r)) atTop (𝓝 (∑ r ∈ Finset.range n, ∑ q ∈ Finset.range n, ∑ p ∈ Finset.range n, C r q p * (g a (per 0 x 0) p * g b (per 0 x 1) q * g c (per 0 x 2) r)))
      exact tendsto_finsetSum _ fun r _ => tendsto_finsetSum _ fun q _ => tendsto_finsetSum _ fun p _ =>
        (((lim _ _ _ _).mul (lim _ _ _ _)).mul (lim _ _ _ _)).const_mul _
    have ts : ∀ i, Tendsto (fun N => (soft (ε N) x i)⁻¹) atTop (𝓝 (soft 0 x i)⁻¹) := fun i =>
      (ε0.add_const _).sqrt.inv₀ (by simpa using hx i)
    have : ∀ E, Tendsto (fun N => resAt n C (f N) (ε N) E x) atTop (𝓝 (resAt n C g 0 E x)) := fun E => by
      --> neg : ∫ (x : Cfg), resAt n C g 0 L x * resAt n C g 0 E✝ x < 0
      --> hB : ∀ (N : ℕ) (x : Cfg), (∀ (i : Fin 3), pairv x i ≠ 0) → |resAt n C (f N) (ε N) E✝ x| ≤ B * ∑ i, (1 + ‖pairv x i‖⁻¹)
      --> ⊢ Tendsto (fun N => resAt n C (f N) (ε N) E x) atTop (𝓝 (resAt n C g 0 E x))
      simp only [resAt, topJ, top2, D1, D2, cosine, Fin.sum_univ_three]
      repeat' with_reducible_and_instances first | apply tJ | apply ts | apply tendsto_const_nhds | apply Tendsto.sub | apply Tendsto.add | apply Tendsto.neg | apply Tendsto.mul
    exact (this L).mul (this E)

lemma gap_of_smooth {f : Fin 3 → ℝ → ℕ → ℝ} {U L E : ℝ} (hf : ∀ j u, HasDerivAt (f 0 · j) (f 1 u j) u ∧ HasDerivAt (f 1 · j) (f 2 u j) u)
    (sm : ∀ j, ContDiff ℝ (⊤ : ℕ∞) (f 0 · j)) (ct : ∀ a j, Continuous (f a · j)) (bd : ∀ a j, ∃ B, ∀ u, -1 ≤ u → |f a u j| ≤ B)
    (supp : ∀ a u j, U ≤ u → f a u j = 0) (neg : ∫ x, resAt n C f 0 L x * resAt n C f 0 E x < 0) : Gap L E := by
  have ε0 := tendsto_one_div_add_atTop_nhds_zero_nat (𝕜 := ℝ)
  --> ε0 : Tendsto (fun n => 1 / (↑n + 1)) atTop (𝓝 0)
  obtain ⟨N, hN⟩ := res_limit n C (f := fun _ => f) (fun N => ⟨by positivity, div_le_self zero_le_one (by simp)⟩) ε0
    (fun _ a j => (ct a j).measurable) (fun a j => (bd a j).imp fun _ h _ => h) (fun _ => supp)
    (fun x i a j => (((ct a j).comp (f := fun ε => per ε x i) (by unfold per soft; fun_prop)).tendsto 0).comp ε0) neg
  --> N : ℕ;  hN : ∫ (x : Cfg), resAt n C f (1 / (↑N + 1)) L x * resAt n C f (1 / (↑N + 1)) E x < 0
  have hε : (0 : ℝ) < 1 / (N + 1) := by positivity
  generalize (1 / (N + 1) : ℝ) = ε at hN hε
  --> ε : ℝ;  hN : ∫ (x : Cfg), resAt n C f ε L x * resAt n C f ε E x < 0;  hε : 0 < ε
  have sp : ∀ i, ContDiff ℝ (⊤ : ℕ∞) fun x => per ε x i := fun i => ContDiff.sum fun j _ => contDiff_const.mul
    ((contDiff_const.add ((pairv_smooth j).norm_sq ℝ)).sqrt fun x => by positivity)
  have T : Test fun x => jetsAt n C f ε x 0 0 0 := by
    refine ⟨?_, HasCompactSupport.intro (isCompact_closedBall 0 (2 * U)) fun x hx => ?_, fun R x => by simp only [jetsAt, per, soft, pairv_map, R.norm_map]⟩
    --> ⊢ ContDiff ℝ ↑⊤ fun x => jetsAt n C f ε x 0 0 0
    · unfold jetsAt jets ten
      --> ⊢ ContDiff ℝ ↑⊤ fun x => ∑ r ∈ Finset.range n, ∑ q ∈ Finset.range n, ∑ p ∈ Finset.range n, C r q p * (f 0 (per ε x 0) p * f 0 (per ε x 1) q * f 0 (per ε x 2) r)
      exact ContDiff.sum fun r _ => ContDiff.sum fun q _ => ContDiff.sum fun p _ => contDiff_const.mul
        ((((sm p).comp (sp 0)).mul ((sm q).comp (sp 1))).mul ((sm r).comp (sp 2)))
    --> x : Cfg;  hx : x ∉ Metric.closedBall 0 (2 * U)  ⊢ jetsAt n C f ε x 0 0 0 = 0
    rw [jetsAt_zero n C supp hε.le fun h => hx ?_]
    --> h : ∀ (i : Fin 3), ‖pairv x i‖ ≤ 2 * U  ⊢ x ∈ Metric.closedBall 0 (2 * U)
    rw [mem_closedBall_zero_iff, pi_norm_le_iff_of_nonempty, Fin.forall_fin_two]
    --> ⊢ ‖x 0‖ ≤ 2 * U ∧ ‖x 1‖ ≤ 2 * U
    exact ⟨h 0, h 1⟩
  exact ⟨_, T, by simp only [top_eq n C hf hε T]; /-> ⊢ ∫ (x : Cfg), (topJ ε (jetsAt n C f ε x) x + (pot x - L) * jetsAt n C f ε x 0 0 0) * (topJ ε (jetsAt n C f ε x) x + (pot x - E) * jetsAt n C f ε x 0 0 0) < 0 -/ exact hN⟩

def ramp (y : ℝ) (a : Fin 3) : ℝ := if 0 < y then ![y ^ 2, 2 * y, 2] a else 0

lemma smooth_deriv {f : ℝ → ℝ} (h : ContDiff ℝ (⊤ : ℕ∞) f) : ∃ f' : ℝ → ℝ, ContDiff ℝ (⊤ : ℕ∞) f' ∧ ∀ x, HasDerivAt f (f' x) x :=
  ⟨deriv f, (contDiff_infty_iff_deriv.1 h).2, fun x => ((contDiff_infty_iff_deriv.1 h).1 x).hasDerivAt⟩

/-- Smooth functions that tend boundedly to `max y 0 ^ 2`, with two derivatives. -/
lemma ramps : ∃ c : ℕ → ℝ → Fin 3 → ℝ, (∀ N a, ContDiff ℝ (⊤ : ℕ∞) (c N · a)) ∧
    (∀ N y, HasDerivAt (c N · 0) (c N y 1) y ∧ HasDerivAt (c N · 1) (c N y 2) y) ∧ (∀ N y a, y ≤ 0 → c N y a = 0) ∧
    (∀ a, ∃ B : ℝ → ℝ, Continuous B ∧ ∀ N y, |c N y a| ≤ B y) ∧ ∀ y a, Tendsto (c · y a) atTop (𝓝 (ramp y a)) := by
  have c0 : ContDiff ℝ (⊤ : ℕ∞) smoothTransition := smoothTransition.contDiff
  obtain ⟨S1, c1, d0⟩ := smooth_deriv c0
  --> S1 : ℝ → ℝ;  c1 : ContDiff ℝ (↑⊤) S1;  d0 : ∀ (x : ℝ), HasDerivAt smoothTransition (S1 x) x
  obtain ⟨S2, c2, d1⟩ := smooth_deriv c1
  --> S2 : ℝ → ℝ;  c2 : ContDiff ℝ (↑⊤) S2;  d1 : ∀ (x : ℝ), HasDerivAt S1 (S2 x) x
  have flat : ∀ {f f' : ℝ → ℝ} {s : Set ℝ} {k : ℝ}, (∀ x, HasDerivAt f (f' x) x) → IsOpen s → (∀ z ∈ s, f z = k) → ∀ z ∈ s, f' z = 0 :=
    fun d o h z hz => (d z).unique ((hasDerivAt_const z _).congr_of_eventuallyEq (eventually_of_mem (o.mem_nhds hz) h))
  have l1 := flat d0 (isOpen_Iio (a := 0)) fun z hz => smoothTransition.zero_of_nonpos hz.le
  --> l1 : ∀ z ∈ Iio 0, S1 z = 0
  have r1 := flat d0 (isOpen_Ioi (a := 1)) fun z hz => smoothTransition.one_of_one_le hz.le
  --> r1 : ∀ z ∈ Ioi 1, S1 z = 0
  let G (z : ℝ) : Fin 3 → ℝ := ![smoothTransition z, 2 * smoothTransition z + z * S1 z, 2 * smoothTransition z + 4 * z * S1 z + z ^ 2 * S2 z]
  have cG : ∀ a, ContDiff ℝ (⊤ : ℕ∞) (G · a) := fun a => by fin_cases a <;> simp [G] <;> fun_prop
  have Gl : ∀ z a, z ≤ 0 → G z a = 0 := fun z a h => by
    --> z : ℝ;  a : Fin 3;  h : z ≤ 0  ⊢ G z a = 0
    rcases h.eq_or_lt with rfl | k
    --> h : 0 ≤ 0  ⊢ G 0 a = 0
    · fin_cases a <;> simp [G]
    --> k : z < 0
    · fin_cases a <;> simp [G, smoothTransition.zero_of_nonpos h, l1 z k, flat d1 isOpen_Iio l1 z k]
  have Gr : ∀ z, 1 < z → G z = ![1, 2, 2] := fun z k => by simp [G, smoothTransition.one_of_one_le k.le, r1 z k, flat d1 isOpen_Ioi r1 z k]
  have z : ∀ (N : ℕ) y a, y ≤ 0 → G (N * y) a = 0 := fun N y a h => Gl _ a (mul_nonpos_of_nonneg_of_nonpos N.cast_nonneg h)
  refine ⟨fun N y a => y ^ (2 - a.val) * G (N * y) a, fun N a => (contDiff_id.pow _).mul ((cG a).comp (contDiff_const.mul contDiff_id)),
    fun N y => ?_, fun N y a h => by simp only [z N y a h, mul_zero], fun a => ?_, fun y a => ?_⟩
  --> N : ℕ;  y : ℝ
  --> ⊢ HasDerivAt (fun x => (fun N y a => y ^ (2 - ↑a) * G (↑N * y) a) N x 0) ((fun N y a => y ^ (2 - ↑a) * G (↑N * y) a) N y 1) y ∧ HasDerivAt (fun x => (fun N y a => y ^ (2 - ↑a) * G (↑N * y) a) N x 1) ((fun N y a => y ^ (2 - ↑a) * G (↑N * y) a) N y 2) y
  · have e0 : HasDerivAt (fun y => smoothTransition (N * y)) _ y := (d0 _).comp y ((hasDerivAt_id' y).const_mul (N : ℝ))
    --> e0 : HasDerivAt (fun y => (↑N * y).smoothTransition) (S1 (↑N * y) * (↑N * 1)) y
    have e1 : HasDerivAt (fun y => S1 (N * y)) _ y := (d1 _).comp y ((hasDerivAt_id' y).const_mul (N : ℝ))
    --> e1 : HasDerivAt (fun y => S1 (↑N * y)) (S2 (↑N * y) * (↑N * 1)) y
    simp [G]
    --> ⊢ HasDerivAt (fun x => x ^ 2 * (↑N * x).smoothTransition) (y * (2 * (↑N * y).smoothTransition + ↑N * y * S1 (↑N * y))) y ∧ HasDerivAt (fun x => x * (2 * (↑N * x).smoothTransition + ↑N * x * S1 (↑N * x))) (2 * (↑N * y).smoothTransition + 4 * (↑N * y) * S1 (↑N * y) + (↑N * y) ^ 2 * S2 (↑N * y)) y
    constructor <;> (diff; push_cast; ring)
  --> a : Fin 3
  --> ⊢ ∃ B, Continuous B ∧ ∀ (N : ℕ) (y : ℝ), |(fun N y a => y ^ (2 - ↑a) * G (↑N * y) a) N y a| ≤ B y
  · obtain ⟨B, hB⟩ := (isCompact_Icc (a := (0 : ℝ)) (b := 2)).exists_bound_of_continuousOn (cG a).continuous.continuousOn
    --> B : ℝ;  hB : ∀ x ∈ Icc 0 2, ‖G x a‖ ≤ B
    refine ⟨fun y => |y ^ (2 - a.val)| * B, by fun_prop, fun N y => abs_mul_le le_rfl ?_⟩
    --> N : ℕ;  y : ℝ  ⊢ |G (↑N * y) a| ≤ B
    rcases le_total (N * y) 0 with h | h
    --> h : ↑N * y ≤ 0
    · rw [Gl _ a h, ← Gl 0 a le_rfl]; /-> ⊢ |G 0 a| ≤ B -/ exact hB 0 (by simp)
    --> h : 0 ≤ ↑N * y
    rcases le_total (N * y) 2 with k | k
    --> k : ↑N * y ≤ 2
    · exact hB _ ⟨h, k⟩
    --> k : 2 ≤ ↑N * y
    · rw [Gr _ (by linarith), ← Gr 2 one_lt_two]; /-> ⊢ |G 2 a| ≤ B -/ exact hB 2 (by simp)
  --> y : ℝ;  a : Fin 3
  --> ⊢ Tendsto (fun x => (fun N y a => y ^ (2 - ↑a) * G (↑N * y) a) x y a) atTop (𝓝 (ramp y a))
  · unfold ramp
    --> ⊢ Tendsto … atTop (𝓝 (if 0 < y then ![y ^ 2, 2 * y, 2] a else 0))
    split_ifs with h
    --> h : 0 < y
    --> ⊢ Tendsto (fun x => (fun N y a => y ^ (2 - ↑a) * G (↑N * y) a) x y a) atTop (𝓝 (![y ^ 2, 2 * y, 2] a))
    · refine tendsto_const_nhds.congr' (((tendsto_natCast_atTop_atTop.atTop_mul_const h).eventually_gt_atTop 1).mono fun N hN => ?_)
      --> N : ℕ;  hN : 1 < ↑N * y
      --> ⊢ ![y ^ 2, 2 * y, 2] a = (fun x => (fun N y a => y ^ (2 - ↑a) * G (↑N * y) a) x y a) N
      simp only [Gr _ hN]; /-> ⊢ ![y ^ 2, 2 * y, 2] a = y ^ (2 - ↑a) * ![1, 2, 2] a -/ fin_cases a <;> simp [mul_comm]
    --> h : ¬0 < y  ⊢ Tendsto (fun x => (fun N y a => y ^ (2 - ↑a) * G (↑N * y) a) x y a) atTop (𝓝 0)
    · simp [z _ y a (not_lt.1 h)]

lemma gap_of_ramp {y : ℝ → ℝ} {P : ℕ → ℝ → ℝ} {U : ℝ} (hy : ContDiff ℝ (⊤ : ℕ∞) y) (hP : ∀ j, ContDiff ℝ (⊤ : ℕ∞) (P j)) (hU : ∀ u, U ≤ u → y u ≤ 0) :
    ∃ g : Fin 3 → ℝ → ℕ → ℝ, (∀ a j, Measurable (g a · j)) ∧ (∀ a u j, U ≤ u → g a u j = 0) ∧
      (∀ j, ∃ b' b'' : ℝ → ℝ, (∀ u, HasDerivAt (fun u => y u ^ 2 * P j u) (b' u) u ∧ HasDerivAt b' (b'' u) u) ∧
        ∀ u, 0 < y u → g 0 u j = y u ^ 2 * P j u ∧ g 1 u j = b' u ∧ g 2 u j = b'' u) ∧
      ∀ L E, ∫ x, resAt n C g 0 L x * resAt n C g 0 E x < 0 → Gap L E := by
  obtain ⟨K, cK, K0, dK⟩ : ∃ K : ℕ → ℝ → Fin 3 → Fin 3 → ℝ, (∀ j a i, ContDiff ℝ (⊤ : ℕ∞) (K j · a i)) ∧ (∀ j u, K j u 0 = ![P j u, 0, 0]) ∧
      ∀ c : ℝ → Fin 3 → ℝ, (∀ y, HasDerivAt (c · 0) (c y 1) y ∧ HasDerivAt (c · 1) (c y 2) y) → ∀ j u,
      HasDerivAt (fun u => ∑ i, c (y u) i * K j u 0 i) (∑ i, c (y u) i * K j u 1 i) u ∧
      HasDerivAt (fun u => ∑ i, c (y u) i * K j u 1 i) (∑ i, c (y u) i * K j u 2 i) u := by
    obtain ⟨y1, c1, d0⟩ := smooth_deriv hy
    --> y1 : ℝ → ℝ;  c1 : ContDiff ℝ (↑⊤) y1;  d0 : ∀ (x : ℝ), HasDerivAt y (y1 x) x
    obtain ⟨y2, c2, d1⟩ := smooth_deriv c1
    --> y2 : ℝ → ℝ;  c2 : ContDiff ℝ (↑⊤) y2;  d1 : ∀ (x : ℝ), HasDerivAt y1 (y2 x) x
    choose P1 k1 e0 using fun j => smooth_deriv (hP j)
    --> P1 : ℕ → ℝ → ℝ;  k1 : ∀ (j : ℕ), ContDiff ℝ (↑⊤) (P1 j)
    --> e0 : ∀ (j : ℕ) (x : ℝ), HasDerivAt (P j) (P1 j x) x
    choose P2 k2 e1 using fun j => smooth_deriv (k1 j)
    --> P2 : ℕ → ℝ → ℝ;  k2 : ∀ (j : ℕ), ContDiff ℝ (↑⊤) (P2 j)
    --> e1 : ∀ (j : ℕ) (x : ℝ), HasDerivAt (P1 j) (P2 j x) x
    refine ⟨fun j u => ![![P j u, 0, 0], ![P1 j u, y1 u * P j u, 0], ![P2 j u, y2 u * P j u + 2 * y1 u * P1 j u, y1 u ^ 2 * P j u]],
      fun j a i => ?_, fun _ _ => rfl, fun c hc j u => ?_⟩
    --> j : ℕ;  a i : Fin 3
    --> ⊢ ContDiff ℝ ↑⊤ fun x => (fun j u => ![![P j u, 0, 0], ![P1 j u, y1 u * P j u, 0], ![P2 j u, y2 u * P j u + 2 * y1 u * P1 j u, y1 u ^ 2 * P j u]]) j x a i
    · have := hP j; have := k1 j; have := k2 j
      --> this✝¹ : ContDiff ℝ (↑⊤) (P j);  this✝ : ContDiff ℝ (↑⊤) (P1 j);  this : ContDiff ℝ (↑⊤) (P2 j)
      fin_cases a <;> fin_cases i <;> simp <;> fun_prop
    --> c : ℝ → Fin 3 → ℝ
    --> hc : ∀ (y : ℝ), HasDerivAt (fun x => c x 0) (c y 1) y ∧ HasDerivAt (fun x => c x 1) (c y 2) y;  j : ℕ
    --> u : ℝ  ⊢ (long)
    · have f0 : HasDerivAt (fun u => c (y u) 0) _ u := (hc _).1.comp u (d0 u)
      --> f0 : HasDerivAt (fun u => c (y u) 0) (c (y u) 1 * y1 u) u  ⊢ (long)
      have f1 : HasDerivAt (fun u => c (y u) 1) _ u := (hc _).2.comp u (d0 u)
      --> f1 : HasDerivAt (fun u => c (y u) 1) (c (y u) 2 * y1 u) u  ⊢ (long)
      simp only [Fin.sum_univ_three, Matrix.cons_val, mul_zero, add_zero]
      --> ⊢ HasDerivAt (fun u => c (y u) 0 * P j u) (c (y u) 0 * P1 j u + c (y u) 1 * (y1 u * P j u)) u ∧ HasDerivAt (fun u => c (y u) 0 * P1 j u + c (y u) 1 * (y1 u * P j u)) (c (y u) 0 * P2 j u + c (y u) 1 * (y2 u * P j u + 2 * y1 u * P1 j u) + c (y u) 2 * (y1 u ^ 2 * P j u)) u
      constructor <;> (diff; ring)
  obtain ⟨c, sm, dc, zc, bc, lc⟩ := ramps
  --> c : ℕ → ℝ → Fin 3 → ℝ;  sm : ∀ (N : ℕ) (a : Fin 3), ContDiff ℝ ↑⊤ fun x => c N x a
  --> dc : ∀ (N : ℕ) (y : ℝ), HasDerivAt (fun x => c N x 0) (c N y 1) y ∧ HasDerivAt (fun x => c N x 1) (c N y 2) y
  --> zc : ∀ (N : ℕ) (y : ℝ) (a : Fin 3), y ≤ 0 → c N y a = 0
  --> bc : ∀ (a : Fin 3), ∃ B, Continuous B ∧ ∀ (N : ℕ) (y : ℝ), |c N y a| ≤ B y
  --> lc : ∀ (y : ℝ) (a : Fin 3), Tendsto (fun x => c x y a) atTop (𝓝 (ramp y a))
  refine ⟨fun a u j => ∑ i, ramp (y u) i * K j u a i, fun a j => Finset.measurable_sum _ fun i _ => .mul ?_ (cK j a i).continuous.measurable,
    fun a u j h => by simp [ramp, (hU u h).not_gt], fun j => ?_, fun L E neg => ?_⟩
  --> a : Fin 3;  j : ℕ;  i : Fin 3;  x✝ : i ∈ Finset.univ  ⊢ Measurable fun x => ramp (y x) i
  · have := hy.continuous.measurable
    --> this : Measurable y
    exact Measurable.ite (measurableSet_lt measurable_const this) (by fin_cases i <;> simp <;> fun_prop) measurable_const
  --> j : ℕ
  --> ⊢ ∃ b' b'', … ∧ ∀ (u : ℝ), 0 < y u → (fun a u j => ∑ i, ramp (y u) i * K j u a i) 0 u j = y u ^ 2 * P j u ∧ (fun a u j => ∑ i, ramp (y u) i * K j u a i) 1 u j = b' u ∧ (fun a u j => ∑ i, ramp (y u) i * K j u a i) 2 u j = b'' u
  · have := dK (fun y => ![y ^ 2, 2 * y, 2]) (fun y => by simp only [Matrix.cons_val]; constructor <;> (diff; simp)) j
    --> this : ∀ (u : ℝ), HasDerivAt (fun u => ∑ i, ![y u ^ 2, 2 * y u, 2] i * K j u 0 i) (∑ i, ![y u ^ 2, 2 * y u, 2] i * K j u 1 i) u ∧ HasDerivAt (fun u => ∑ i, ![y u ^ 2, 2 * y u, 2] i * K j u 1 i) (∑ i, ![y u ^ 2, 2 * y u, 2] i * K j u 2 i) u
    refine ⟨_, _, fun u => ⟨(this u).1.congr_of_eventuallyEq (.of_forall fun u => ?_), (this u).2⟩, fun u h => ⟨?_, ?_, ?_⟩⟩ <;>
      simp [ramp, Fin.sum_univ_three, *]
  --> L E : ℝ
  --> neg : ∫ (x : Cfg), resAt n C (fun a u j => ∑ i, ramp (y u) i * K j u a i) 0 L x * resAt n C (fun a u j => ∑ i, ramp (y u) i * K j u a i) 0 E x < 0
  have sf : ∀ N a j, ContDiff ℝ (⊤ : ℕ∞) fun u => ∑ i, c N (y u) i * K j u a i := fun N a j => ContDiff.sum fun i _ => ((sm N i).comp hy).mul (cK j a i)
  have supp : ∀ N a u j, U ≤ u → ∑ i, c N (y u) i * K j u a i = 0 := fun N a u j h => by simp [zc _ _ _ (hU u h)]
  have bd : ∀ a j, ∃ B, ∀ N u, -1 ≤ u → |∑ i, c N (y u) i * K j u a i| ≤ B := fun a j => by
    --> a : Fin 3;  j : ℕ  ⊢ ∃ B, ∀ (N : ℕ) (u : ℝ), -1 ≤ u → |∑ i, c N (y u) i * K j u a i| ≤ B
    choose B cB hB using bc
    --> B : Fin 3 → ℝ → ℝ;  cB : ∀ (a : Fin 3), Continuous (B a)
    --> hB : ∀ (a : Fin 3) (N : ℕ) (y : ℝ), |c N y a| ≤ B a y
    obtain ⟨M, hM⟩ := (isCompact_Icc (a := -1) (b := U)).exists_bound_of_continuousOn (f := fun u => ∑ i, B i (y u) * |K j u a i|)
      (continuous_finsetSum _ fun i _ => ((cB i).comp hy.continuous).mul (cK j a i).continuous.abs).continuousOn
    --> M : ℝ;  hM : ∀ x ∈ Icc (-1) U, ‖∑ i, B i (y x) * |K j x a i|‖ ≤ M
    refine ⟨max M 0, fun N u hu => ?_⟩
    --> N : ℕ;  u : ℝ;  hu : -1 ≤ u  ⊢ |∑ i, c N (y u) i * K j u a i| ≤ max M 0
    rcases le_total U u with h | h
    --> h : U ≤ u
    · simp [supp N a u j h]
    --> h : u ≤ U
    · exact le_max_of_le_left (((Finset.abs_sum_le_sum_abs _ _).trans (Finset.sum_le_sum fun i _ => abs_mul_le (hB i N _) le_rfl)).trans
        ((le_abs_self _).trans (hM u ⟨hu, h⟩)))
  obtain ⟨N, hN⟩ := res_limit n C (f := fun N a u j => ∑ i, c N (y u) i * K j u a i) (ε := fun _ => 0) (by simp) tendsto_const_nhds
    (fun N a j => (sf N a j).continuous.measurable) bd supp (fun x i a j => tendsto_finsetSum _ fun k _ => (lc _ k).mul_const _) neg
  --> N : ℕ
  --> hN : ∫ (x : Cfg), resAt n C (fun a u j => ∑ i, c N (y u) i * K j u a i) 0 L x * resAt n C (fun a u j => ∑ i, c N (y u) i * K j u a i) 0 E x < 0
  exact gap_of_smooth n C (dK _ (dc N)) (sf N 0) (fun a j => (sf N a j).continuous) (fun a j => (bd a j).imp fun _ h => h N) (supp N) hN
end

end Efimov
end

/-! # Quadrature of functions that are analytic in a Bernstein ellipse -/
noncomputable section
namespace Efimov
open MeasureTheory Set Real Filter Topology

def Ell (τ : ℝ) (z : ℂ) : Prop := ∃ w : ℂ, |w.im| ≤ τ ∧ Complex.cos w = z
notation "II" => Set.Icc (-1 : ℝ) 1

lemma ell_real {τ x : ℝ} (hτ : 0 ≤ τ) (hx : x ∈ II) : Ell τ x :=
  ⟨arccos x, by simpa, by rw [← Complex.ofReal_cos, cos_arccos hx.1 hx.2]⟩

/-- `f` extends from `[-1, 1]` to an analytic function on the ellipse, where it is at most `M`. -/
def An (τ : ℝ) (f : ℝ → ℝ) (M : ℝ) : Prop :=
  ∃ F : ℂ → ℂ, (∀ z, Ell τ z → DifferentiableAt ℂ F z ∧ ‖F z‖ ≤ M) ∧ ∀ x ∈ II, F x = f x

section
variable {τ M N : ℝ} {f g : ℝ → ℝ}
lemma An.const {c : ℝ} (h : |c| ≤ M) : An τ (fun _ => c) M := ⟨fun _ => c, fun _ _ => ⟨by fun_prop, by simpa⟩, fun _ _ => rfl⟩
lemma An.add : An τ f M → An τ g N → An τ (fun x => f x + g x) (M + N) := fun ⟨F, h, e⟩ ⟨G, k, e'⟩ =>
  ⟨fun z => F z + G z, fun z hz => ⟨(h z hz).1.add (k z hz).1, norm_add_le_of_le (h z hz).2 (k z hz).2⟩, fun x hx => by simp [e x hx, e' x hx]⟩
lemma An.sub : An τ f M → An τ g N → An τ (fun x => f x - g x) (M + N) := fun ⟨F, h, e⟩ ⟨G, k, e'⟩ =>
  ⟨fun z => F z - G z, fun z hz => ⟨(h z hz).1.sub (k z hz).1, norm_sub_le_of_le (h z hz).2 (k z hz).2⟩, fun x hx => by simp [e x hx, e' x hx]⟩
lemma An.mul : An τ f M → An τ g N → An τ (fun x => f x * g x) (M * N) := fun ⟨F, h, e⟩ ⟨G, k, e'⟩ =>
  ⟨fun z => F z * G z, fun z hz => ⟨(h z hz).1.mul (k z hz).1, norm_mul_le_of_le (h z hz).2 (k z hz).2⟩, fun x hx => by simp [e x hx, e' x hx]⟩
lemma An.congr (h : An τ f M) (e : ∀ x ∈ II, f x = g x) (l : M ≤ N) : An τ g N :=
  h.imp fun _ h => ⟨fun z hz => ⟨(h.1 z hz).1, (h.1 z hz).2.trans l⟩, fun x hx => e x hx ▸ h.2 x hx⟩
lemma An.sum {s : Finset ℕ} {f : ℕ → ℝ → ℝ} {M : ℕ → ℝ} (h : ∀ i, An τ (f i) (M i)) : An τ (fun x => ∑ i ∈ s, f i x) (∑ i ∈ s, M i) := by
  induction s using Finset.cons_induction with
  --> ⊢ An τ (fun x => ∑ i ∈ ∅, f i x) (∑ i ∈ ∅, M i)
  | empty => simpa using An.const (c := 0) (M := 0) (by simp)
  --> i : ℕ;  hi : i ∉ s;  ih : An τ (fun x => ∑ i ∈ s, f i x) (∑ i ∈ s, M i)
  --> ⊢ An τ (fun x => ∑ i ∈ Finset.cons i s hi, f i x) (∑ i ∈ Finset.cons i s hi, M i)
  | cons i s hi ih => simp only [Finset.sum_cons]; /-> ⊢ An τ (fun x => f i x + ∑ i ∈ s, f i x) (M i + ∑ i ∈ s, M i) -/ exact (h i).add ih
lemma An.le (h : An τ f M) (hτ : 0 ≤ τ) {x : ℝ} (hx : x ∈ II) : |f x| ≤ M := by
  obtain ⟨F, h, e⟩ := h; /-> F : ℂ → ℂ;  h : ∀ (z : ℂ), Ell τ z → DifferentiableAt ℂ F z ∧ ‖F z‖ ≤ M;  e : ∀ x ∈ Icc (-1) 1, F ↑x = ↑(f x) -/ simpa [e x hx] using (h x (ell_real hτ hx)).2
end

def Tn (k : ℕ) (x : ℝ) : ℝ := (Polynomial.Chebyshev.T ℝ k).eval x
lemma Tn_cos (k : ℕ) (θ : ℝ) : Tn k (cos θ) = cos (k * θ) := by simp [Tn]
@[fun_prop] lemma Tn_cont (k : ℕ) : Continuous (Tn k) := Polynomial.continuous _
lemma Tn_le (k : ℕ) {x : ℝ} (hx : x ∈ II) : |Tn k x| ≤ 1 := by rw [← cos_arccos hx.1 hx.2, Tn_cos]; /-> ⊢ |cos (↑k * arccos x)| ≤ 1 -/ exact abs_cos_le_one _

lemma coeff_bound {G : ℂ → ℂ} {τ M : ℝ} (hp : Function.Periodic G (2 * π)) (h : ∀ w : ℂ, |w.im| ≤ τ → DifferentiableAt ℂ G w ∧ ‖G w‖ ≤ M)
    (k : ℤ) {η : ℝ} (hη : |η| ≤ τ) : ‖∫ x in (0 : ℝ)..2 * π, Complex.exp (-k * x * Complex.I) * G x‖ ≤ exp (k * η) * M * (2 * π) := by
  have := Complex.integral_boundary_rect_eq_zero_of_differentiableOn (fun w => Complex.exp (-k * w * Complex.I) * G w) 0 ⟨2 * π, η⟩ fun w hw => by
    --> w : ℂ
    --> hw : w ∈ uIcc (Complex.re 0) { re := 2 * π, im := η }.re ×ℂ uIcc (Complex.im 0) { re := 2 * π, im := η }.im
    --> ⊢ DifferentiableWithinAt ℂ (fun w => Complex.exp (-↑k * w * Complex.I) * G w) (uIcc (Complex.re 0) { re := 2 * π, im := η }.re ×ℂ uIcc (Complex.im 0) { re := 2 * π, im := η }.im) w
    have := (h w (le_trans (by simpa using abs_sub_left_of_mem_uIcc hw.2) hη)).1
    --> this : DifferentiableAt ℂ G w
    exact DifferentiableAt.differentiableWithinAt (by fun_prop)
  have e : ∀ y : ℂ, Complex.exp (-k * (2 * π + y) * Complex.I) * G (2 * π + y) = Complex.exp (-k * y * Complex.I) * G y := fun y => by
    --> y : ℂ
    --> ⊢ Complex.exp (-↑k * (2 * ↑π + y) * Complex.I) * G (2 * ↑π + y) = Complex.exp (-↑k * y * Complex.I) * G y
    rw [add_comm, hp y]; congr 1
    --> ⊢ Complex.exp (-↑k * (y + 2 * ↑π) * Complex.I) = Complex.exp (-↑k * y * Complex.I)
    exact Complex.exp_eq_exp_iff_exists_int.2 ⟨-k, by push_cast; /-> ⊢ -↑k * (y + 2 * ↑π) * Complex.I = -↑k * y * Complex.I + -↑k * (2 * ↑π * Complex.I) -/ ring⟩
  simp only [Complex.zero_re, Complex.zero_im, Complex.ofReal_zero, zero_mul, add_zero, zero_add, Complex.ofReal_mul, Complex.ofReal_ofNat, e,
    add_sub_cancel_right, sub_eq_zero] at this
  --> this : ∫ (x : ℝ) in 0..2 * π, Complex.exp (-↑k * ↑x * Complex.I) * G ↑x = ∫ (x : ℝ) in 0..2 * π, Complex.exp (-↑k * (↑x + ↑η * Complex.I) * Complex.I) * G (↑x + ↑η * Complex.I)
  rw [this]
  --> ⊢ ‖∫ (x : ℝ) in 0..2 * π, Complex.exp (-↑k * (↑x + ↑η * Complex.I) * Complex.I) * G (↑x + ↑η * Complex.I)‖ ≤ rexp (↑k * η) * M * (2 * π)
  refine (intervalIntegral.norm_integral_le_of_norm_le_const (C := exp (k * η) * M) fun x _ => ?_).trans (by rw [sub_zero, abs_of_pos two_pi_pos])
  --> x : ℝ;  x✝ : x ∈ uIoc 0 (2 * π)
  --> ⊢ ‖Complex.exp (-↑k * (↑x + ↑η * Complex.I) * Complex.I) * G (↑x + ↑η * Complex.I)‖ ≤ rexp (↑k * η) * M
  exact norm_mul_le_of_le (by simp [Complex.norm_exp]) (h _ (by simpa)).2

lemma An.series {τ M : ℝ} {f : ℝ → ℝ} (h : An τ f M) (hτ : 0 < τ) :
    ∃ a : ℕ → ℝ, (∀ k, |a k| ≤ 2 * M * exp (-τ) ^ k) ∧ ∀ x ∈ II, HasSum (fun k => a k * Tn k x) (f x) := by
  have M0 : 0 ≤ M := (abs_nonneg _).trans (h.le hτ.le (x := 0) (by simp))
  obtain ⟨F, h, e⟩ := h
  --> F : ℂ → ℂ;  h : ∀ (z : ℂ), Ell τ z → DifferentiableAt ℂ F z ∧ ‖F z‖ ≤ M
  --> e : ∀ x ∈ Icc (-1) 1, F ↑x = ↑(f x)
  have hG : ∀ w : ℂ, |w.im| ≤ τ → DifferentiableAt ℂ (fun w => F (Complex.cos w)) w ∧ ‖F (Complex.cos w)‖ ≤ M := fun w hw =>
    ⟨(h _ ⟨w, hw, rfl⟩).1.comp w (by fun_prop), (h _ ⟨w, hw, rfl⟩).2⟩
  have : Fact (0 < 2 * π) := ⟨two_pi_pos⟩
  have hp : Function.Periodic (fun x : ℝ => F (Complex.cos x)) (2 * π) := fun x => by simp [Complex.cos_add_two_pi]
  let g : C(AddCircle (2 * π), ℂ) := ⟨hp.lift, continuous_coinduced_dom.2 (continuous_iff_continuousAt.2 fun x : ℝ =>
    (hG x (by simpa using hτ.le)).1.continuousAt.comp Complex.continuous_ofReal.continuousAt)⟩
  have hg : ∀ x : ℝ, g x = F (Complex.cos x) := fun _ => rfl
  have b : ∀ (k : ℤ) (η : ℝ), |η| ≤ τ → ‖fourierCoeff g k‖ ≤ M * exp (k * η) := fun k η hη => by
    --> k : ℤ;  η : ℝ;  hη : |η| ≤ τ  ⊢ ‖fourierCoeff (⇑g) k‖ ≤ M * rexp (↑k * η)
    have := coeff_bound (G := fun w => F (Complex.cos w)) (fun w => by simp [Complex.cos_add_two_pi]) hG k hη
    --> this : ‖∫ (x : ℝ) in 0..2 * π, Complex.exp (-↑k * ↑x * Complex.I) * F (Complex.cos ↑x)‖ ≤ rexp (↑k * η) * M * (2 * π)
    have e : ∀ x : ℝ, fourier (-k) (x : AddCircle (2 * π)) = Complex.exp (-k * x * Complex.I) := fun x => by
      --> x : ℝ  ⊢ (fourier (-k)) ↑x = Complex.exp (-↑k * ↑x * Complex.I)
      rw [fourier_coe_apply]; congr 1; push_cast; /-> ⊢ 2 * ↑π * Complex.I * -↑k * ↑x / (2 * ↑π) = -↑k * ↑x * Complex.I -/ field_simp
    rw [fourierCoeff_eq_intervalIntegral _ _ 0, norm_smul, norm_of_nonneg (by positivity), one_div, inv_mul_le_iff₀ two_pi_pos]
    --> ⊢ ‖∫ (x : ℝ) in 0..0 + 2 * π, (fourier (-k)) ↑x • g ↑x‖ ≤ 2 * π * (M * rexp (↑k * η))
    simp only [e, hg, zero_add, smul_eq_mul]
    --> ⊢ ‖∫ (x : ℝ) in 0..2 * π, Complex.exp (-↑k * ↑x * Complex.I) * F (Complex.cos ↑x)‖ ≤ 2 * π * (M * rexp (↑k * η))
    linarith
  have b1 : ∀ k : ℕ, ‖fourierCoeff g k‖ ≤ M * exp (-τ) ^ k := fun k => by
    --> k : ℕ  ⊢ ‖fourierCoeff ⇑g ↑k‖ ≤ M * rexp (-τ) ^ k
    simpa [← exp_nat_mul] using b k (-τ) (by simp [abs_of_pos hτ])
  have b2 : ∀ k : ℕ, ‖fourierCoeff g (-k)‖ ≤ M * exp (-τ) ^ k := fun k => by
    --> k : ℕ  ⊢ ‖fourierCoeff (⇑g) (-↑k)‖ ≤ M * rexp (-τ) ^ k
    simpa [← exp_nat_mul] using b (-k) τ (by simp [abs_of_pos hτ])
  have geo := (summable_geometric_of_lt_one (exp_pos (-τ)).le (by simpa)).mul_left M
  --> geo : Summable fun i => M * rexp (-τ) ^ i
  have S := has_pointwise_sum_fourier_series_of_summable (f := g) (.of_nat_of_neg (geo.of_norm_bounded b1) (geo.of_norm_bounded b2))
  --> S : ∀ (x : AddCircle (2 * π)), HasSum (fun i => fourierCoeff (⇑g) i • (fourier i) x) (g x)
  generalize fourierCoeff g = c at *
  --> c : ℤ → ℂ;  b : ∀ (k : ℤ) (η : ℝ), |η| ≤ τ → ‖c k‖ ≤ M * rexp (↑k * η)
  --> b1 : ∀ (k : ℕ), ‖c ↑k‖ ≤ M * rexp (-τ) ^ k;  b2 : ∀ (k : ℕ), ‖c (-↑k)‖ ≤ M * rexp (-τ) ^ k
  --> S : ∀ (x : AddCircle (2 * π)), HasSum (fun i => c i • (fourier i) x) (g x)
  refine ⟨fun k => (c k).re + (c (-k)).re - if k = 0 then (c 0).re else 0, fun k => ?_, fun x hx => ?_⟩
  --> k : ℕ
  --> ⊢ |(fun k => (c ↑k).re + (c (-↑k)).re - if k = 0 then (c 0).re else 0) k| ≤ 2 * M * rexp (-τ) ^ k
  · have h1 := (Complex.abs_re_le_norm _).trans (b1 k)
    --> h1 : |(c ↑k).re| ≤ M * rexp (-τ) ^ k
    have h2 := (Complex.abs_re_le_norm _).trans (b2 k)
    --> h2 : |(c (-↑k)).re| ≤ M * rexp (-τ) ^ k
    by_cases z : k = 0
    --> z : k = 0
    · simp [z] at h1 ⊢; /-> h1 : |(c 0).re| ≤ M  ⊢ |(c 0).re| ≤ 2 * M -/ linarith
    --> z : ¬k = 0
    · simp only [z, if_false, sub_zero]; /-> ⊢ |(c ↑k).re + (c (-↑k)).re| ≤ 2 * M * rexp (-τ) ^ k -/ linarith [abs_add_le (c k).re (c (-k)).re]
  --> x : ℝ;  hx : x ∈ Icc (-1) 1
  --> ⊢ HasSum (fun k => (fun k => (c ↑k).re + (c (-↑k)).re - if k = 0 then (c 0).re else 0) k * Tn k x) (f x)
  have ex := e x hx
  --> ex : F ↑x = ↑(f x)
  rw [← cos_arccos hx.1 hx.2] at ex ⊢
  --> ex : F ↑(cos (arccos x)) = ↑(f (cos (arccos x)))
  --> ⊢ HasSum (fun k => … * Tn k (cos (arccos x))) (f (cos (arccos x)))
  generalize arccos x = θ at ex
  --> θ : ℝ;  ex : F ↑(cos θ) = ↑(f (cos θ))  ⊢ HasSum (fun k => … * Tn k (cos θ)) (f (cos θ))
  have e : ∀ (k : ℤ) (x : ℝ), fourier k (x : AddCircle (2 * π)) = Complex.exp ((k * x : ℝ) * Complex.I) := fun k x => by
    --> hx : x✝ ∈ Icc (-1) 1;  k : ℤ  ⊢ (fourier k) ↑x = Complex.exp (↑(↑k * x) * Complex.I)
    rw [fourier_coe_apply]; congr 1; push_cast; /-> ⊢ 2 * ↑π * Complex.I * ↑k * ↑x / (2 * ↑π) = ↑k * ↑x * Complex.I -/ field_simp
  have s1 : HasSum (fun k : ℤ => (c k).re * cos (k * θ)) (f (cos θ)) := by
    have := (Complex.hasSum_re ((S θ).add (S (-θ : ℝ)))).div_const 2
    --> this : HasSum (fun i => (c i • (fourier i) ↑θ + c i • (fourier i) ↑(-θ)).re / 2) ((g ↑θ + g ↑(-θ)).re / 2)
    simp only [e, hg, Complex.ofReal_neg, Complex.cos_neg, ← Complex.ofReal_cos, ex, Complex.add_re, Complex.ofReal_re, add_self_div_two, smul_eq_mul,
      Complex.mul_re, Complex.exp_ofReal_mul_I_re, Complex.exp_ofReal_mul_I_im] at this
    --> this : HasSum (fun i => ((c i).re * cos (↑i * θ) - (c i).im * sin (↑i * θ) + ((c i).re * cos (↑i * -θ) - (c i).im * sin (↑i * -θ))) / 2) (f (cos θ))
    exact this.congr_fun fun k => by simp
  have := s1.nat_add_neg.sub (hasSum_ite_eq 0 (c 0).re)
  --> this : HasSum (fun b => (c ↑b).re * cos (↑↑b * θ) + (c (-↑b)).re * cos (↑(-↑b) * θ) - if b = 0 then (c 0).re else 0) (f (cos θ) + (c 0).re * cos (↑0 * θ) - (c 0).re)
  simp only [Int.cast_zero, zero_mul, cos_zero, mul_one, add_sub_cancel_right] at this
  --> this : HasSum … (f (cos θ))
  exact this.congr_fun fun k => by by_cases z : k = 0 <;> simp [Tn_cos, z, add_mul]

/-- The nodes `x` and weights `w` integrate against `ω` with the relative error `ε`. -/
structure Rule (τ : ℝ) (m : ℕ) (x w : ℕ → ℝ) (ω : ℝ → ℝ) (ε Λ : ℝ) : Prop where
  mem : ∀ i, x i ∈ II
  int : IntegrableOn ω II
  mass : ∫ y in II, |ω y| ≤ Λ
  total : ∑ i ∈ Finset.range m, |w i| ≤ Λ
  err : ∀ f M, An τ f M → |(∫ y in II, ω y * f y) - ∑ i ∈ Finset.range m, w i * f (x i)| ≤ ε * M

section
variable {τ ε Λ : ℝ} {m : ℕ} {x w : ℕ → ℝ} {ω : ℝ → ℝ}

lemma int_le (hi : IntegrableOn ω II) (hm : ∫ y in II, |ω y| ≤ Λ) {f : ℝ → ℝ} {e : ℝ} (h : ∀ y ∈ II, |f y| ≤ e) : |∫ y in II, ω y * f y| ≤ Λ * e := by
  refine (norm_integral_le_of_norm_le (f := fun y => ω y * f y) (hi.abs.mul_const e) ((ae_restrict_mem measurableSet_Icc).mono fun y hy => abs_mul_le le_rfl (h y hy))).trans ?_
  --> ⊢ ∫ (x : ℝ) in Icc (-1) 1, |ω x| * e ≤ Λ * e
  rw [integral_mul_const]
  --> ⊢ (∫ (a : ℝ) in Icc (-1) 1, |ω a|) * e ≤ Λ * e
  exact mul_le_mul_of_nonneg_right hm ((abs_nonneg _).trans (h 0 (by simp)))

lemma rule_of_moments (hτ : 0 < τ) (hx : ∀ i, x i ∈ II) (hi : IntegrableOn ω II) (hm : ∫ y in II, |ω y| ≤ Λ)
    (ht : ∑ i ∈ Finset.range m, |w i| ≤ Λ) {K : ℕ} {δ : ℝ} (hδ : 0 ≤ δ)
    (H : ∀ k < K, |(∫ y in II, ω y * Tn k y) - ∑ i ∈ Finset.range m, w i * Tn k (x i)| ≤ δ) :
    Rule τ m x w ω (2 * (δ + 2 * Λ * exp (-τ) ^ K) / (1 - exp (-τ))) Λ := by
  refine ⟨hx, hi, hm, ht, fun f M hf => ?_⟩
  --> f : ℝ → ℝ;  M : ℝ;  hf : An τ f M
  --> ⊢ |(∫ (y : ℝ) in Icc (-1) 1, ω y * f y) - ∑ i ∈ Finset.range m, w i * f (x i)| ≤ 2 * (δ + 2 * Λ * rexp (-τ) ^ K) / (1 - rexp (-τ)) * M
  obtain ⟨a, ha, S⟩ := hf.series hτ
  --> a : ℕ → ℝ;  ha : ∀ (k : ℕ), |a k| ≤ 2 * M * rexp (-τ) ^ k
  --> S : ∀ x ∈ Icc (-1) 1, HasSum (fun k => a k * Tn k x) (f x)
  have geo := hasSum_geometric_of_lt_one (exp_pos (-τ)).le (by simpa)
  --> geo : HasSum (fun n => rexp (-τ) ^ n) (1 - rexp (-τ))⁻¹
  have s1 : HasSum (fun k => ∫ y in II, ω y * (a k * Tn k y)) (∫ y in II, ω y * f y) := by
    refine hasSum_integral_of_dominated_convergence (fun k y => |ω y| * (2 * M * exp (-τ) ^ k * 1))
      (fun k => hi.1.mul (Continuous.aestronglyMeasurable (by fun_prop)))
      (fun k => (ae_restrict_mem measurableSet_Icc).mono fun y hy => abs_mul_le le_rfl (abs_mul_le (ha k) (Tn_le k hy)))
      (.of_forall fun y => ((geo.summable.mul_left _).mul_right _).mul_left _) ?_ ((ae_restrict_mem measurableSet_Icc).mono fun y hy => (S y hy).mul_left _)
    --> ⊢ Integrable (fun a => ∑' (n : ℕ), |ω a| * (2 * M * rexp (-τ) ^ n * 1)) (volume.restrict (Icc (-1) 1))
    simp only [tsum_mul_left]; /-> ⊢ Integrable (fun a => |ω a| * ∑' (x : ℕ), 2 * M * rexp (-τ) ^ x * 1) (volume.restrict (Icc (-1) 1)) -/ exact hi.abs.mul_const _
  have s2 := hasSum_sum (s := Finset.range m) fun i _ => (S _ (hx i)).mul_left (w i)
  --> s2 : HasSum (fun b => ∑ i ∈ Finset.range m, w i * (a b * Tn b (x i))) (∑ i ∈ Finset.range m, w i * f (x i))
  have s3 : HasSum (fun k => if K ≤ k then exp (-τ) ^ k else 0) ((1 - exp (-τ))⁻¹ * exp (-τ) ^ K) := by
    rw [← hasSum_nat_add_iff' K, Finset.sum_eq_zero fun i hi => if_neg (by simpa using hi)]
    --> ⊢ HasSum (fun n => if K ≤ n + K then rexp (-τ) ^ (n + K) else 0) ((1 - rexp (-τ))⁻¹ * rexp (-τ) ^ K - 0)
    simpa [pow_add] using geo.mul_right (exp (-τ) ^ K)
  refine ((s1.sub s2).norm_le_of_bounded (((geo.mul_left δ).add (s3.mul_left (2 * Λ))).mul_left (2 * M)) fun k => ?_).trans_eq (by ring)
  --> k : ℕ
  --> ⊢ ‖(∫ (y : ℝ) in Icc (-1) 1, ω y * (a k * Tn k y)) - ∑ i ∈ Finset.range m, w i * (a k * Tn k (x i))‖ ≤ 2 * M * (δ * rexp (-τ) ^ k + 2 * Λ * if K ≤ k then rexp (-τ) ^ k else 0)
  simp only [mul_left_comm _ (a k), integral_const_mul, ← Finset.mul_sum, ← mul_sub]
  --> ⊢ ‖a k * ((∫ (a : ℝ) in Icc (-1) 1, ω a * Tn k a) - ∑ i ∈ Finset.range m, w i * Tn k (x i))‖ ≤ …
  split_ifs with h
  --> h : K ≤ k  ⊢ … ≤ 2 * M * (δ * rexp (-τ) ^ k + 2 * Λ * rexp (-τ) ^ k)
  · refine (abs_mul_le (b := δ + 2 * Λ) (ha k) ((abs_sub _ _).trans ?_)).trans_eq (by ring)
    --> ⊢ |∫ (a : ℝ) in Icc (-1) 1, ω a * Tn k a| + |∑ i ∈ Finset.range m, w i * Tn k (x i)| ≤ δ + 2 * Λ
    have : |∑ i ∈ Finset.range m, w i * Tn k (x i)| ≤ ∑ i ∈ Finset.range m, |w i| * 1 :=
      (Finset.abs_sum_le_sum_abs _ _).trans (Finset.sum_le_sum fun i _ => abs_mul_le le_rfl (Tn_le k (hx i)))
    simp only [mul_one] at this
    --> this : |∑ i ∈ Finset.range m, w i * Tn k (x i)| ≤ ∑ x ∈ Finset.range m, |w x|
    linarith [int_le hi hm fun y hy => Tn_le k hy]
  --> h : ¬K ≤ k  ⊢ … ≤ 2 * M * (δ * rexp (-τ) ^ k + 2 * Λ * 0)
  · exact (abs_mul_le (ha k) (H k (by omega))).trans_eq (by ring)

lemma Tn_int (k : ℕ) : ∫ y in II, Tn k y = (1 + (-1) ^ k) / (1 - (k : ℝ) ^ 2) := by
  rw [integral_Icc_eq_integral_Ioc, ← intervalIntegral.integral_of_le (by norm_num)]
  --> ⊢ ∫ (x : ℝ) in -1..1, Tn k x = (1 + (-1) ^ k) / (1 - ↑k ^ 2)
  by_cases h : k = 1
  --> h : k = 1
  · simp [h, Tn]
  --> h : ¬k = 1
  have h : (1 - k : ℝ) ≠ 0 := sub_ne_zero.2 (by exact_mod_cast Ne.symm h)
  have := intervalIntegral.integral_comp_mul_deriv (a := π) (b := 0) (fun θ _ => hasDerivAt_cos θ) (by fun_prop) (Tn_cont k)
  --> this : ∫ (x : ℝ) in π..0, (Tn k ∘ cos) x * -sin x = ∫ (x : ℝ) in cos π..cos 0, Tn k x
  simp only [cos_pi, cos_zero, Function.comp, Tn_cos] at this
  --> this : ∫ (x : ℝ) in π..0, cos (↑k * x) * -sin x = ∫ (x : ℝ) in -1..1, Tn k x
  rw [← this, intervalIntegral.integral_eq_sub_of_hasDerivAt (f := fun θ => (cos θ * cos (k * θ) + k * sin θ * sin (k * θ)) / ((1 - k) * (1 + k)))
    (fun θ _ => by diff; field_simp; ring) (Continuous.intervalIntegrable (by fun_prop) _ _)]
  --> ⊢ (cos 0 * cos (↑k * 0) + ↑k * sin 0 * sin (↑k * 0)) / ((1 - ↑k) * (1 + ↑k)) - (cos π * cos (↑k * π) + ↑k * sin π * sin (↑k * π)) / ((1 - ↑k) * (1 + ↑k)) = (1 + (-1) ^ k) / (1 - ↑k ^ 2)
  simp only [cos_nat_mul_pi, sin_pi, cos_pi, mul_zero, sin_zero, cos_zero]; /-> ⊢ (1 * 1 + 0) / ((1 - ↑k) * (1 + ↑k)) - (-1 * (-1) ^ k + 0 * sin (↑k * π)) / ((1 - ↑k) * (1 + ↑k)) = (1 + (-1) ^ k) / (1 - ↑k ^ 2) -/ ring

/-- One set of nodes serves both the plain integral and the nearly singular weight `1 / (1 - x + η)`. -/
theorem two_rules (hτ : 0 < τ) (hx : ∀ i, x i ∈ II) {K : ℕ} {δ η : ℝ} (hη : 0 < η) (hl : log ((2 + η) / η) ≤ Λ) (hs : η * Λ ≤ δ)
    (ht : ∑ i ∈ Finset.range m, |w i| ≤ Λ) (ht' : ∑ i ∈ Finset.range m, |w i * (1 - x i)| ≤ 3)
    (h0 : |log ((2 + η) / η) - ∑ i ∈ Finset.range m, w i| ≤ δ)
    (H : ∀ k < K, |(if k = 1 then 0 else (1 + (-1) ^ k) / (1 - (k : ℝ) ^ 2)) - ∑ i ∈ Finset.range m, w i * (1 - x i) * Tn k (x i)| ≤ δ) :
    Rule τ m x (fun i => w i * (1 - x i)) (fun _ => 1) (2 * (δ + 2 * 3 * exp (-τ) ^ K) / (1 - exp (-τ))) 3 ∧
    Rule τ m x w (fun y => (1 - y + η)⁻¹) (2 * ((1 + 2 * K ^ 2) * δ + 2 * Λ * exp (-τ) ^ K) / (1 - exp (-τ))) Λ := by
  have hδ := (abs_nonneg _).trans h0
  --> hδ : 0 ≤ δ
  have H : ∀ k < K, |(∫ y in II, Tn k y) - ∑ i ∈ Finset.range m, w i * (1 - x i) * Tn k (x i)| ≤ δ := fun k hk => by
    --> k : ℕ;  hk : k < K
    --> ⊢ |(∫ (y : ℝ) in Icc (-1) 1, Tn k y) - ∑ i ∈ Finset.range m, w i * (1 - x i) * Tn k (x i)| ≤ δ
    have := H k hk
    --> this : |(if k = 1 then 0 else (1 + (-1) ^ k) / (1 - ↑k ^ 2)) - ∑ i ∈ Finset.range m, w i * (1 - x i) * Tn k (x i)| ≤ δ
    rw [Tn_int]; split_ifs at this with h
    --> h : k = 1;  this : |0 - ∑ i ∈ Finset.range m, w i * (1 - x i) * Tn k (x i)| ≤ δ
    --> ⊢ |(1 + (-1) ^ k) / (1 - ↑k ^ 2) - ∑ i ∈ Finset.range m, w i * (1 - x i) * Tn k (x i)| ≤ δ
    · simpa [h] using this
    --> h : ¬k = 1
    --> this : |(1 + (-1) ^ k) / (1 - ↑k ^ 2) - ∑ i ∈ Finset.range m, w i * (1 - x i) * Tn k (x i)| ≤ δ
    --> ⊢ |(1 + (-1) ^ k) / (1 - ↑k ^ 2) - ∑ i ∈ Finset.range m, w i * (1 - x i) * Tn k (x i)| ≤ δ
    · exact this
  have pos : ∀ y ∈ II, 0 < 1 - y + η := fun y hy => by linarith [hy.2]
  have co : ContinuousOn (fun y : ℝ => (1 - y + η)⁻¹) II := ContinuousOn.inv₀ (by fun_prop) fun y hy => (pos y hy).ne'
  have i0 : ∫ y in II, (1 - y + η)⁻¹ = log ((2 + η) / η) := by
    rw [integral_Icc_eq_integral_Ioc, ← intervalIntegral.integral_of_le (by norm_num)]
    --> ⊢ ∫ (x : ℝ) in -1..1, (1 - x + η)⁻¹ = log ((2 + η) / η)
    simp only [sub_add_eq_add_sub, intervalIntegral.integral_comp_sub_left fun y : ℝ => y⁻¹]
    --> ⊢ ∫ (x : ℝ) in 1 + η - 1..1 + η - -1, x⁻¹ = log ((2 + η) / η)
    rw [integral_inv_of_pos (by linarith) (by linarith)]; /-> ⊢ log ((1 + η - -1) / (1 + η - 1)) = log ((2 + η) / η) -/ congr 2 <;> ring
  have hm : ∫ y in II, |(1 - y + η)⁻¹| ≤ Λ := by
    rwa [setIntegral_congr_fun measurableSet_Icc fun y hy => abs_of_pos (inv_pos.2 (pos y hy)), i0]
  refine ⟨rule_of_moments hτ hx (by simp) (by norm_num) ht' hδ (by simpa using H), rule_of_moments hτ hx co.integrableOn_Icc hm ht (by positivity) ?_⟩
  --> ⊢ ∀ k < K, |(∫ (y : ℝ) in Icc (-1) 1, (1 - y + η)⁻¹ * Tn k y) - ∑ i ∈ Finset.range m, w i * Tn k (x i)| ≤ (1 + 2 * ↑K ^ 2) * δ
  obtain ⟨e, he⟩ : ∃ e : ℕ → ℝ, ∀ k, (∫ y in II, (1 - y + η)⁻¹ * Tn k y) - ∑ i ∈ Finset.range m, w i * Tn k (x i) = e k := ⟨_, fun _ => rfl⟩
  have iT := fun k => (co.fun_mul (Tn_cont k).continuousOn).integrableOn_Icc (μ := volume)
  --> iT : ∀ (k : ℕ), IntegrableOn (fun i => (1 - i + η)⁻¹ * Tn k i) (Icc (-1) 1) volume
  have step : ∀ j k l, k < K → (∀ y, Tn l y = 2 * y * Tn k y - Tn j y) → |e l - 2 * e k + e j| ≤ 4 * δ := fun j k l hk r => by
    --> j k l : ℕ;  hk : k < K;  r : ∀ (y : ℝ), Tn l y = 2 * y * Tn k y - Tn j y
    --> ⊢ |e l - 2 * e k + e j| ≤ 4 * δ
    have a : ∫ y in II, (1 - y + η)⁻¹ * Tn l y = ∫ y in II, 2 * (1 + η) * ((1 - y + η)⁻¹ * Tn k y) - (1 - y + η)⁻¹ * Tn j y - 2 * Tn k y :=
      setIntegral_congr_fun measurableSet_Icc fun y hy => by have := pos y hy; rw [r]; field_simp; /-> y : ℝ;  hy : y ∈ Icc (-1) 1;  this : 0 < 1 - y + η  ⊢ y * 2 * Tn k y - Tn j y = 2 * Tn k y * (1 + η) - Tn j y - (1 - y + η) * 2 * Tn k y -/ ring
    rw [integral_sub (by exact ((iT k).const_mul _).sub (iT j)) (Continuous.integrableOn_Icc (by fun_prop)), integral_sub ((iT k).const_mul _) (iT j),
      integral_const_mul, integral_const_mul] at a
    --> a : … = ((2 * (1 + η) * ∫ (a : ℝ) in Icc (-1) 1, (1 - a + η)⁻¹ * Tn k a) - ∫ (a : ℝ) in Icc (-1) 1, (1 - a + η)⁻¹ * Tn j a) - 2 * ∫ (a : ℝ) in Icc (-1) 1, Tn k a
    have b : ∑ i ∈ Finset.range m, w i * Tn l (x i) = ∑ i ∈ Finset.range m, (2 * (w i * Tn k (x i)) - w i * Tn j (x i) - 2 * (w i * (1 - x i) * Tn k (x i))) :=
      Finset.sum_congr rfl fun i _ => by rw [r]; /-> i : ℕ;  x✝ : i ∈ Finset.range m  ⊢ w i * (2 * x i * Tn k (x i) - Tn j (x i)) = 2 * (w i * Tn k (x i)) - w i * Tn j (x i) - 2 * (w i * (1 - x i) * Tn k (x i)) -/ ring
    simp only [Finset.sum_sub_distrib, ← Finset.mul_sum] at b
    --> b : … = 2 * ∑ i ∈ Finset.range m, w i * Tn k (x i) - ∑ x_1 ∈ Finset.range m, w x_1 * Tn j (x x_1) - 2 * ∑ i ∈ Finset.range m, w i * (1 - x i) * Tn k (x i)
    have c := abs_le.1 (abs_mul_le (abs_of_pos hη).le (int_le co.integrableOn_Icc hm fun y hy => Tn_le k hy))
    --> c : -(η * (Λ * 1)) ≤ η * ∫ (y : ℝ) in Icc (-1) 1, (1 - y + η)⁻¹ * Tn k y ∧ η * ∫ (y : ℝ) in Icc (-1) 1, (1 - y + η)⁻¹ * Tn k y ≤ η * (Λ * 1)
    have d := abs_le.1 (H k hk)
    --> d : -δ ≤ (∫ (y : ℝ) in Icc (-1) 1, Tn k y) - ∑ i ∈ Finset.range m, w i * (1 - x i) * Tn k (x i) ∧ (∫ (y : ℝ) in Icc (-1) 1, Tn k y) - ∑ i ∈ Finset.range m, w i * (1 - x i) * Tn k (x i) ≤ δ
    simp only [← he, abs_le]
    constructor <;> linarith
  have e0 : |e 0| ≤ δ := by simpa [← he, Tn, i0] using h0
  have ind : ∀ k < K, |e k| ≤ (1 + 2 * k ^ 2) * δ ∧ |e (k + 1) - e k| ≤ (2 + 4 * k) * δ := fun k hk => by
    --> k : ℕ;  hk : k < K  ⊢ |e k| ≤ (1 + 2 * ↑k ^ 2) * δ ∧ |e (k + 1) - e k| ≤ (2 + 4 * ↑k) * δ
    induction k with
    | zero =>
      --> hk : 0 < K  ⊢ |e 0| ≤ (1 + 2 * ↑0 ^ 2) * δ ∧ |e (0 + 1) - e 0| ≤ (2 + 4 * ↑0) * δ
      have := abs_le.1 (step 1 0 1 hk fun y => by simp [Tn]; /-> y : ℝ  ⊢ y = 2 * y - y -/ ring)
      --> this : -(4 * δ) ≤ e 1 - 2 * e 0 + e 1 ∧ e 1 - 2 * e 0 + e 1 ≤ 4 * δ
      exact ⟨by simpa, by simp only [abs_le]; push_cast; /-> ⊢ -((2 + 4 * 0) * δ) ≤ e 1 - e 0 ∧ e 1 - e 0 ≤ (2 + 4 * 0) * δ -/ constructor <;> linarith⟩
    | succ k ih =>
      --> ih : k < K → |e k| ≤ (1 + 2 * ↑k ^ 2) * δ ∧ |e (k + 1) - e k| ≤ (2 + 4 * ↑k) * δ;  hk : k + 1 < K
      --> ⊢ |e (k + 1)| ≤ (1 + 2 * ↑(k + 1) ^ 2) * δ ∧ |e (k + 1 + 1) - e (k + 1)| ≤ (2 + 4 * ↑(k + 1)) * δ
      have ih := ih (by omega)
      --> ih : |e k| ≤ (1 + 2 * ↑k ^ 2) * δ ∧ |e (k + 1) - e k| ≤ (2 + 4 * ↑k) * δ
      have := step k (k + 1) (k + 1 + 1) hk fun y => by simp [Tn, add_assoc]
      --> this : |e (k + 1 + 1) - 2 * e (k + 1) + e k| ≤ 4 * δ
      simp only [abs_le] at ih this ⊢
      --> ih : (-((1 + 2 * ↑k ^ 2) * δ) ≤ e k ∧ e k ≤ (1 + 2 * ↑k ^ 2) * δ) ∧ -((2 + 4 * ↑k) * δ) ≤ e (k + 1) - e k ∧ e (k + 1) - e k ≤ (2 + 4 * ↑k) * δ
      --> this : -(4 * δ) ≤ e (k + 1 + 1) - 2 * e (k + 1) + e k ∧ e (k + 1 + 1) - 2 * e (k + 1) + e k ≤ 4 * δ
      --> ⊢ (-((1 + 2 * ↑(k + 1) ^ 2) * δ) ≤ e (k + 1) ∧ e (k + 1) ≤ (1 + 2 * ↑(k + 1) ^ 2) * δ) ∧ -((2 + 4 * ↑(k + 1)) * δ) ≤ e (k + 1 + 1) - e (k + 1) ∧ e (k + 1 + 1) - e (k + 1) ≤ (2 + 4 * ↑(k + 1)) * δ
      push_cast
      --> ⊢ (-((1 + 2 * (↑k + 1) ^ 2) * δ) ≤ e (k + 1) ∧ e (k + 1) ≤ (1 + 2 * (↑k + 1) ^ 2) * δ) ∧ -((2 + 4 * (↑k + 1)) * δ) ≤ e (k + 1 + 1) - e (k + 1) ∧ e (k + 1 + 1) - e (k + 1) ≤ (2 + 4 * (↑k + 1)) * δ
      refine ⟨⟨?_, ?_⟩, ?_, ?_⟩ <;> linarith
  intro k hk
  --> k : ℕ;  hk : k < K
  rw [he]
  --> ⊢ |e k| ≤ (1 + 2 * ↑K ^ 2) * δ
  exact (ind k hk).1.trans (by gcongr)

lemma Rule.mul (h : Rule τ m x w ω ε Λ) (hτ : 0 ≤ τ) {k : ℝ → ℝ} {K : ℝ} (hk : An τ k K) (ck : Continuous k) :
    Rule τ m x (fun i => w i * k (x i)) (fun y => ω y * k y) (ε * K) (Λ * K) := by
  refine ⟨h.mem, h.int.mul_continuousOn ck.continuousOn isCompact_Icc, ?_, ?_, fun f M hf => by simpa only [mul_assoc] using h.err _ _ (hk.mul hf)⟩
  --> ⊢ ∫ (y : ℝ) in Icc (-1) 1, |ω y * k y| ≤ Λ * K
  · simp only [abs_mul]
    --> ⊢ ∫ (y : ℝ) in Icc (-1) 1, |ω y| * |k y| ≤ Λ * K
    exact (le_abs_self _).trans (int_le h.int.abs (by simpa using h.mass) fun y hy => by simpa using hk.le hτ hy)
  --> ⊢ ∑ i ∈ Finset.range m, |w i * k (x i)| ≤ Λ * K
  · refine (Finset.sum_le_sum fun i _ => abs_mul_le le_rfl (hk.le hτ (h.mem i))).trans ?_
    --> ⊢ ∑ i ∈ Finset.range m, |w i| * K ≤ Λ * K
    rw [← Finset.sum_mul]; /-> ⊢ (∑ i ∈ Finset.range m, |w i|) * K ≤ Λ * K -/ exact mul_le_mul_of_nonneg_right h.total ((abs_nonneg _).trans (hk.le hτ (h.mem 0)))

lemma Rule.an (h : Rule τ m x w ω ε Λ) {f : ℝ → ℝ → ℝ} {M : ℝ} (hM : 0 ≤ M) (hf : ∀ z ∈ II, An τ (f · z) M) :
    An τ (fun y => ∑ i ∈ Finset.range m, w i * f y (x i)) (Λ * M) :=
  (An.sum fun i => (An.const le_rfl).mul (hf _ (h.mem i))).congr (fun _ _ => rfl) (by rw [← Finset.sum_mul]; /-> ⊢ (∑ i ∈ Finset.range m, |w i|) * M ≤ Λ * M -/ exact mul_le_mul_of_nonneg_right h.total hM)

lemma An.contOn {f : ℝ → ℝ} {M : ℝ} (h : An τ f M) (hτ : 0 ≤ τ) : ContinuousOn f II := by
  obtain ⟨F, h, e⟩ := h
  --> F : ℂ → ℂ;  h : ∀ (z : ℂ), Ell τ z → DifferentiableAt ℂ F z ∧ ‖F z‖ ≤ M
  --> e : ∀ x ∈ Icc (-1) 1, F ↑x = ↑(f x)
  refine ContinuousOn.congr (f := fun x : ℝ => (F x).re) (fun x hx => ContinuousAt.continuousWithinAt ?_) fun x hx => by simp [e x hx]
  --> x : ℝ;  hx : x ∈ Icc (-1) 1  ⊢ ContinuousAt (fun x => (F ↑x).re) x
  have := (h x (ell_real hτ hx)).1.continuousAt
  --> this : ContinuousAt F ↑x
  fun_prop

lemma Rule.prod (h : Rule τ m x w ω ε Λ) (hτ : 0 ≤ τ) {β : Type} [MeasurableSpace β] {ν : Measure β} [SFinite ν] (f : ℝ → β → ℝ)
    (hi : Integrable (fun p : ℝ × β => ω p.1 * f p.1 p.2) ((volume.restrict II).prod ν)) {H : ℝ → ℝ} {M e : ℝ} (hH : An τ H M)
    (he : ∀ y ∈ II, |(∫ z, f y z ∂ν) - H y| ≤ e) :
    |(∫ p, ω p.1 * f p.1 p.2 ∂(volume.restrict II).prod ν) - ∑ i ∈ Finset.range m, w i * H (x i)| ≤ Λ * e + ε * M := by
  have a := int_le h.int h.mass he
  --> a : |∫ (y : ℝ) in Icc (-1) 1, ω y * (∫ (z : β), f y z ∂ν - H y)| ≤ Λ * e
  have i1 := hi.integral_prod_left
  --> i1 : Integrable (fun x => ∫ (y : β), ω (x, y).1 * f (x, y).1 (x, y).2 ∂ν) (volume.restrict (Icc (-1) 1))
  rw [integral_prod _ hi]
  --> ⊢ |(∫ (x : ℝ) in Icc (-1) 1, ∫ (y : β), ω (x, y).1 * f (x, y).1 (x, y).2 ∂ν) - ∑ i ∈ Finset.range m, w i * H (x i)| ≤ Λ * e + ε * M
  simp only [integral_const_mul, mul_sub] at i1 a ⊢
  --> i1 : Integrable (fun x => ω x * ∫ (a : β), f x a ∂ν) (volume.restrict (Icc (-1) 1))
  --> a : |∫ (y : ℝ) in Icc (-1) 1, ω y * ∫ (z : β), f y z ∂ν - ω y * H y| ≤ Λ * e
  --> ⊢ |(∫ (x : ℝ) in Icc (-1) 1, ω x * ∫ (a : β), f x a ∂ν) - ∑ i ∈ Finset.range m, w i * H (x i)| ≤ Λ * e + ε * M
  rw [integral_sub i1 (h.int.mul_continuousOn (hH.contOn hτ) isCompact_Icc)] at a
  --> a : |(∫ (a : ℝ) in Icc (-1) 1, ω a * ∫ (a_1 : β), f a a_1 ∂ν) - ∫ (a : ℝ) in Icc (-1) 1, ω a * H a| ≤ Λ * e
  exact (abs_sub_le _ _ _).trans (add_le_add a (h.err _ _ hH))

def cube : Measure R3 := (volume.restrict II).prod ((volume.restrict II).prod (volume.restrict II))
def Sym {α : Type} (f : α → α → α → ℝ) : Prop := ∀ a b c, f a b c = f b a c ∧ f a b c = f a c b
def sum3 (m : ℕ) (x w : ℕ → ℝ) (f : ℝ → ℝ → ℝ → ℝ) : ℝ :=
  ∑ i ∈ Finset.range m, w i * ∑ j ∈ Finset.range m, w j * ∑ k ∈ Finset.range m, w k * f (x i) (x j) (x k)

theorem Rule.three (h : Rule τ m x w ω ε Λ) (hτ : 0 ≤ τ) (f : ℝ → ℝ → ℝ → ℝ) {M : ℝ} (hs : Sym f) (hm : Measurable fun p : R3 => f p.1 p.2.1 p.2.2)
    (hf : ∀ b ∈ II, ∀ c ∈ II, An τ (f · b c) M) :
    Integrable (fun p : R3 => ω p.1 * (ω p.2.1 * (ω p.2.2 * f p.1 p.2.1 p.2.2))) cube ∧
    |(∫ p, ω p.1 * (ω p.2.1 * (ω p.2.2 * f p.1 p.2.1 p.2.2)) ∂cube) - sum3 m x w f| ≤ 3 * ε * Λ ^ 2 * M := by
  have M0 : 0 ≤ M := (abs_nonneg _).trans ((hf _ (h.mem 0) _ (h.mem 0)).le hτ (h.mem 0))
  have i3 : Integrable (fun p : R3 => ω p.1 * (ω p.2.1 * (ω p.2.2 * f p.1 p.2.1 p.2.2))) cube := by
    simpa only [mul_assoc, cube] using (h.int.mul_prod (h.int.mul_prod h.int)).mul_bdd (c := M) hm.aestronglyMeasurable (by
      --> ⊢ ∀ᵐ (x : ℝ × ℝ × ℝ) ∂(volume.restrict (Icc (-1) 1)).prod ((volume.restrict (Icc (-1) 1)).prod (volume.restrict (Icc (-1) 1))), ‖f x.1 x.2.1 x.2.2‖ ≤ M
      simp only [Measure.prod_restrict]
      --> ⊢ ∀ᵐ (x : ℝ × ℝ × ℝ) ∂(volume.prod (volume.prod volume)).restrict (Icc (-1) 1 ×ˢ Icc (-1) 1 ×ˢ Icc (-1) 1), ‖f x.1 x.2.1 x.2.2‖ ≤ M
      exact (ae_restrict_mem (by measurability)).mono fun p hp => (hf _ hp.2.1 _ hp.2.2).le hτ hp.1)
  refine ⟨i3, (h.prod hτ (fun a (p : ℝ × ℝ) => ω p.1 * (ω p.2 * f a p.1 p.2)) i3 (e := Λ * (ε * M) + ε * (Λ * M))
    (h.an (mul_nonneg (le_trans (by positivity) h.total) M0) fun b hb => h.an M0 (hf b hb)) fun a ha => ?_).trans_eq (by ring)⟩
  --> a : ℝ;  ha : a ∈ Icc (-1) 1
  --> ⊢ |∫ (z : ℝ × ℝ), ω z.1 * (ω z.2 * f a z.1 z.2) ∂(volume.restrict (Icc (-1) 1)).prod (volume.restrict (Icc (-1) 1)) - ∑ i ∈ Finset.range m, w i * ∑ i_1 ∈ Finset.range m, w i_1 * f a (x i) (x i_1)| ≤ Λ * (ε * M) + ε * (Λ * M)
  refine h.prod hτ (fun b c => ω c * f a b c) ?_ (h.an (f := f a) M0 fun c hc => (hf a ha c hc).congr (fun b _ => (hs _ _ _).1) le_rfl)
    fun b hb => h.err _ _ ((hf a ha b hb).congr (fun c _ => (hs _ _ _).1.trans (hs _ _ _).2) le_rfl)
  --> ⊢ Integrable (fun p => ω p.1 * (ω p.2 * f a p.1 p.2)) ((volume.restrict (Icc (-1) 1)).prod (volume.restrict (Icc (-1) 1)))
  simpa only [mul_assoc] using (h.int.mul_prod h.int).mul_bdd (g := fun p : ℝ × ℝ => f a p.1 p.2) (c := M) (hm.comp measurable_prodMk_left).aestronglyMeasurable (by
    --> ⊢ ∀ᵐ (x : ℝ × ℝ) ∂(volume.restrict (Icc (-1) 1)).prod (volume.restrict (Icc (-1) 1)), ‖f a x.1 x.2‖ ≤ M
    simp only [Measure.prod_restrict]
    --> ⊢ ∀ᵐ (x : ℝ × ℝ) ∂(volume.prod volume).restrict (Icc (-1) 1 ×ˢ Icc (-1) 1), ‖f a x.1 x.2‖ ≤ M
    exact (ae_restrict_mem (by measurability)).mono fun p hp => (hf _ hp.1 _ hp.2).le hτ ha)
end

/-- Of any three nodes, two have indices of the same parity. This is the weight of the order that lists them first. -/
def mult (i j k : ℕ) : ℕ :=
  if j ≤ i ∧ (i + j) % 2 = 0 then (if (i + k) % 2 = 1 ∨ k < j then (if i = j then 3 else 6) else if k = j then (if i = j then 1 else 3) else 0) else 0

set_option maxHeartbeats 2000000 in
lemma mult_sum (i j k : ℕ) : mult i j k + mult i k j + mult j i k + mult j k i + mult k i j + mult k j i = 6 := by
  have key : ∀ i j k, k ≤ j → j ≤ i → mult i j k + mult i k j + mult j i k + mult j k i + mult k i j + mult k j i = 6 := by
    intro i j k a b
    --> a : k ≤ j;  b : j ≤ i
    rcases a.eq_or_lt with a | a <;> rcases b.eq_or_lt with b | b <;> rcases Nat.mod_two_eq_zero_or_one (i + j) with c | c <;>
      rcases Nat.mod_two_eq_zero_or_one (j + k) with d | d <;>
      first | (exfalso; omega) | (simp (disch := omega) only [mult, if_pos, if_neg])
  have := key i j k; have := key i k j; have := key j i k; have := key j k i; have := key k i j; have := key k j i
  --> this✝⁴ : k ≤ j → j ≤ i → mult i j k + mult i k j + mult j i k + mult j k i + mult k i j + mult k j i = 6
  --> this✝³ : j ≤ k → k ≤ i → mult i k j + mult i j k + mult k i j + mult k j i + mult j i k + mult j k i = 6
  --> this✝² : k ≤ i → i ≤ j → mult j i k + mult j k i + mult i j k + mult i k j + mult k j i + mult k i j = 6
  --> this✝¹ : i ≤ k → k ≤ j → mult j k i + mult j i k + mult k j i + mult k i j + mult i j k + mult i k j = 6
  --> this✝ : j ≤ i → i ≤ k → mult k i j + mult k j i + mult i k j + mult i j k + mult j k i + mult j i k = 6
  --> this : i ≤ j → j ≤ k → mult k j i + mult k i j + mult j k i + mult j i k + mult i k j + mult i j k = 6
  omega

lemma sum3_eq (m : ℕ) (x w : ℕ → ℝ) {f : ℝ → ℝ → ℝ → ℝ} (hs : Sym f) : sum3 m x w f =
    ∑ i ∈ Finset.range m, ∑ j ∈ Finset.range m, ∑ k ∈ Finset.range m, mult i j k * (w i * w j * w k * f (x i) (x j) (x k)) := by
  let S (c : ℕ → ℕ → ℕ → ℕ) := ∑ i ∈ Finset.range m, ∑ j ∈ Finset.range m, ∑ k ∈ Finset.range m, c i j k * (w i * w j * w k * f (x i) (x j) (x k))
  have a : ∀ c, S (fun i j k => c j i k) = S c := fun c => Finset.sum_comm.trans
    (Finset.sum_congr rfl fun i _ => Finset.sum_congr rfl fun j _ => Finset.sum_congr rfl fun k _ => by rw [(hs _ _ _).1]; /-> c : ℕ → ℕ → ℕ → ℕ;  i : ℕ;  x✝² : i ∈ Finset.range m;  j : ℕ;  x✝¹ : j ∈ Finset.range m;  k : ℕ;  x✝ : k ∈ Finset.range m  ⊢ ↑((fun i j k => c j i k) j i k) * (w j * w i * w k * f (x i) (x j) (x k)) = ↑(c i j k) * … -/ ring)
  have b : ∀ c, S (fun i j k => c i k j) = S c := fun c => Finset.sum_congr rfl fun i _ => Finset.sum_comm.trans
    (Finset.sum_congr rfl fun j _ => Finset.sum_congr rfl fun k _ => by rw [(hs _ _ _).2]; /-> c : ℕ → ℕ → ℕ → ℕ;  i : ℕ;  x✝² : i ∈ Finset.range m;  j : ℕ;  x✝¹ : j ∈ Finset.range m;  k : ℕ;  x✝ : k ∈ Finset.range m  ⊢ ↑((fun i j k => c i k j) i k j) * (w i * w k * w j * f (x i) (x j) (x k)) = ↑(c i j k) * … -/ ring)
  have add : ∀ c d : ℕ → ℕ → ℕ → ℕ, S (fun i j k => c i j k + d i j k) = S c + S d := fun c d => by simp only [S, Nat.cast_add, add_mul, Finset.sum_add_distrib]
  have e : S (fun i j k => mult i j k + mult i k j + mult j i k + mult j k i + mult k i j + mult k j i) = 6 * sum3 m x w f := by
    simp only [mult_sum, S, sum3, Finset.mul_sum, mul_assoc, Nat.cast_ofNat]
  simp only [add] at e
  --> e : (((((S mult + S fun i j k => mult i k j) + S fun i j => mult j i) + S fun i j k => mult j k i) + S fun i j k => mult k i j) + S fun i j k => mult k j i) = 6 * sum3 m x w f
  show _ = S mult
  --> ⊢ sum3 m x w f = S mult
  linarith [a mult, b mult, a fun i j k => mult i k j, b fun i j k => mult j i k, a fun i j k => mult k i j]

end Efimov
end

/-! # The Temple–Lehmann integral as an integral over a cube -/
noncomputable section
namespace Efimov
open MeasureTheory Set Real Filter Topology
open scoped InnerProductSpace

def vol (u v w : ℝ) : ℝ := (v + w) * (u + w) * (u + v)
def pp (r : ℝ) : ℝ := depth / cosh r ^ 2
def cf (u v w : ℝ) : ℝ := w * (u + v + w) + v * (u + v)
/-- The volume element times `(E - H) ψ`, where `V` is `E` less the potential, and `J` has the images of `ψ` under `1`, `u ∂` and `∂ u ∂`. -/
def resV (V u v w : ℝ) (J : Jets) : ℝ := V * vol u v w * J 0 0 0 + cf u v w * J 2 0 0 + cf v u w * J 0 2 0 + cf w u v * J 0 0 2
  - (u * J 1 0 0 + v * J 0 1 0 + w * J 0 0 1 + (u + v) * J 1 1 0 + (u + w) * J 1 0 1 + (v + w) * J 0 1 1)
def res (E u v w : ℝ) (J : Jets) : ℝ := resV (pp (v + w) + pp (u + w) + pp (u + v) + E) u v w J
def euler (f : Fin 3 → ℝ → ℕ → ℝ) (a : Fin 3) (u : ℝ) (j : ℕ) : ℝ := ![f 0 u j, u * f 1 u j, f 1 u j + u * f 2 u j] a

def octant : Set R3 := Ioi 0 ×ˢ Ioi 0 ×ˢ Ioi 0
lemma octant_meas : MeasurableSet octant := measurableSet_Ioi.prod (measurableSet_Ioi.prod measurableSet_Ioi)
def periGram (q : R3) : R3 := ((q.2.1 + q.2.2) ^ 2, q.2.2 * (q.1 + q.2.1 + q.2.2) - q.1 * q.2.1, (q.1 + q.2.2) ^ 2)

variable (n : ℕ) (C : ℕ → ℕ → ℕ → ℝ)

lemma resAt_eq (f : Fin 3 → ℝ → ℕ → ℝ) (E : ℝ) {u v w : ℝ} (hu : 0 < u) (hv : 0 < v) (hw : 0 < w) {x : Cfg} (h : gram x = periGram (u, v, w)) :
    resAt n C f 0 E x = -res E u v w (jets n C (euler f) u v w) / vol u v w := by
  simp only [gram, periGram, Prod.mk.injEq] at h
  --> h : ‖x 0‖ ^ 2 = (v + w) ^ 2 ∧ ⟪x 0, x 1⟫_ℝ = w * (u + v + w) - u * v ∧ ‖x 1‖ ^ 2 = (u + w) ^ 2
  obtain ⟨h0, h01, h1⟩ := h
  --> h0 : ‖x 0‖ ^ 2 = (v + w) ^ 2;  h01 : ⟪x 0, x 1⟫_ℝ = w * (u + v + w) - u * v
  --> h1 : ‖x 1‖ ^ 2 = (u + w) ^ 2
  have n0 : ‖x 0‖ = v + w := (sq_eq_sq₀ (norm_nonneg _) (by positivity)).1 h0
  have n1 : ‖x 1‖ = u + w := (sq_eq_sq₀ (norm_nonneg _) (by positivity)).1 h1
  have n2 : ‖x 0 - x 1‖ = u + v := (sq_eq_sq₀ (norm_nonneg _) (by positivity)).1 (by rw [norm_sub_sq_real, h0, h01, h1]; /-> ⊢ (v + w) ^ 2 - 2 * (w * (u + v + w) - u * v) + (u + w) ^ 2 = (u + v) ^ 2 -/ ring)
  have s : ∀ i, soft 0 x i = ‖pairv x i‖ := fun i => by simp [soft]
  have p := per_eq 0 x
  --> p : soft 0 x 0 = per 0 x 1 + per 0 x 2 ∧ soft 0 x 1 = per 0 x 0 + per 0 x 2 ∧ soft 0 x 2 = per 0 x 0 + per 0 x 1
  simp only [s, pairv, Matrix.cons_val, n0, n1, n2] at p
  --> p : v + w = per 0 x 1 + per 0 x 2 ∧ u + w = per 0 x 0 + per 0 x 2 ∧ u + v = per 0 x 0 + per 0 x 1
  obtain ⟨p0, p1, p2⟩ : per 0 x 0 = u ∧ per 0 x 1 = v ∧ per 0 x 2 = w := by refine ⟨?_, ?_, ?_⟩ <;> linarith
  have e : ∀ a b c, jets n C (euler f) u v w a b c = ∑ i, ∑ j, ∑ k, ![![1, 0, 0], ![0, u, 0], ![0, 1, u]] a i * ![![1, 0, 0], ![0, v, 0], ![0, 1, v]] b j
      * ![![1, 0, 0], ![0, w, 0], ![0, 1, w]] c k * jets n C f u v w i j k := fun a b c => by
    --> a b c : Fin 3
    --> ⊢ jets n C (euler f) u v w a b c = ∑ i, ∑ j, ∑ k, ![![1, 0, 0], ![0, u, 0], ![0, 1, u]] a i * ![![1, 0, 0], ![0, v, 0], ![0, 1, v]] b j * ![![1, 0, 0], ![0, w, 0], ![0, 1, w]] c k * jets n C f u v w i j k
    have : ∀ a u j, euler f a u j = ∑ i, ![![1, 0, 0], ![0, u, 0], ![0, 1, u]] a i * f i u j := fun a u j => by
      --> hu : 0 < u✝;  h01 : ⟪x 0, x 1⟫_ℝ = w * (u✝ + v + w) - u✝ * v;  h1 : ‖x 1‖ ^ 2 = (u✝ + w) ^ 2
      --> n1 : ‖x 1‖ = u✝ + w;  n2 : ‖x 0 - x 1‖ = u✝ + v
      --> p : v + w = per 0 x 1 + per 0 x 2 ∧ u✝ + w = per 0 x 0 + per 0 x 2 ∧ u✝ + v = per 0 x 0 + per 0 x 1
      --> p0 : per 0 x 0 = u✝;  j : ℕ
      --> ⊢ euler f a u j = ∑ i, ![![1, 0, 0], ![0, u, 0], ![0, 1, u]] a i * f i u j
      fin_cases a <;> simp [euler, Fin.sum_univ_three]
    simp only [jets, ten, this, Fin.sum_univ_three]
    simp only [Finset.mul_sum, ← Finset.sum_add_distrib]
    exact Finset.sum_congr rfl fun r _ => Finset.sum_congr rfl fun q _ => Finset.sum_congr rfl fun p _ => by ring
  simp only [res, resV, e, resAt, jetsAt, p0, p1, p2]
  generalize jets n C f u v w = J
  --> J : Fin 3 → Fin 3 → Fin 3 → ℝ  ⊢ (long)
  simp only [topJ, top2, cosine, D1, D2, Fin.sum_univ_three, sgn, Fin.reduceEq, if_true, if_false, Matrix.cons_val, s, pairv, n2, pot,
    show ∀ y, force y = -pp ‖y‖ from fun y => neg_div _ _, inner_sub_left, inner_sub_right, real_inner_comm (x 0) (x 1), h01, vol, cf, zero_mul, mul_zero, add_zero, zero_add]
  simp only [real_inner_self_eq_norm_sq, n0, n1]
  field_simp
  ring

lemma peri_integral {f : Fin 3 → ℝ → ℕ → ℝ} (hf : ∀ a j, Measurable (f a · j)) (L E : ℝ) :
    ∫ x, resAt n C f 0 L x * resAt n C f 0 E x = 2 * π ^ 2 * ∫ q in octant, 8 * vol q.1 q.2.1 q.2.2 *
      (res L q.1 q.2.1 q.2.2 (jets n C (euler f) q.1 q.2.1 q.2.2) * res E q.1 q.2.1 q.2.2 (jets n C (euler f) q.1 q.2.1 q.2.2) / vol q.1 q.2.1 q.2.2 ^ 2) := by
  refine scalar_integral (T := periGram) (fun R x => ?_) ((res_meas n C hf _ _).fun_mul (res_meas n C hf _ _)) octant_meas ?_ ?_ ?_ (.of_forall ?_) ?_
  --> R : Space ≃ₗᵢ[ℝ] Space;  x : Fin 2 → Space
  --> ⊢ resAt n C f 0 L (⇑R ∘ x) * resAt n C f 0 E (⇑R ∘ x) = resAt n C f 0 L x * resAt n C f 0 E x
  · simp only [resAt, topJ, top2, cosine, jetsAt, per, soft, pairv_map, R.norm_map, R.inner_map_map, pot_scalar R]
  --> ⊢ ∀ p ∈ octant, HasJac periGram (8 * vol p.1 p.2.1 p.2.2) p
  · rintro ⟨u, v, w⟩ ⟨hu : 0 < u, hv : 0 < v, hw : 0 < w⟩
    --> u v w : ℝ;  hu : 0 < u;  hv : 0 < v;  hw : 0 < w
    --> ⊢ HasJac periGram (8 * vol (u, v, w).1 (u, v, w).2.1 (u, v, w).2.2) (u, v, w)
    unfold HasJac periGram vol
    dsimp only
    refine ⟨by fun_prop, _, _, _, by diff_all, by diff_all, by diff_all, ?_⟩
    --> ⊢ |det3 (0, 0 * (u + v + w) + w * (1 + 0 + 0) + -(1 * v + u * 0), ↑2 * (u + w) ^ (2 - 1) * (1 + 0)) (↑2 * (v + w) ^ (2 - 1) * (1 + 0), 0 * (u + v + w) + w * (0 + 1 + 0) + -(0 * v + u * 1), 0) (↑2 * (v + w) ^ (2 - 1) * (0 + 1), 1 * (u + v + w) + w * (0 + 1) + 0, ↑2 * (u + w) ^ (2 - 1) * (0 + 1))| = 8 * ((v + w) * (u + w) * (u + v))
    rw [abs_eq (by positivity)]
    --> ⊢ … = 8 * ((v + w) * (u + w) * (u + v)) ∨ det3 (0, 0 * (u + v + w) + w * (1 + 0 + 0) + -(1 * v + u * 0), ↑2 * (u + w) ^ (2 - 1) * (1 + 0)) (↑2 * (v + w) ^ (2 - 1) * (1 + 0), 0 * (u + v + w) + w * (0 + 1 + 0) + -(0 * v + u * 1), 0) (↑2 * (v + w) ^ (2 - 1) * (0 + 1), 1 * (u + v + w) + w * (0 + 1) + 0, ↑2 * (u + w) ^ (2 - 1) * (0 + 1)) = -(8 * ((v + w) * (u + w) * (u + v)))
    simp only [det3]; push_cast
    left; ring
  --> ⊢ InjOn periGram octant
  · rintro ⟨u, v, w⟩ ⟨hu : 0 < u, hv : 0 < v, hw : 0 < w⟩ ⟨u', v', w'⟩ ⟨hu' : 0 < u', hv' : 0 < v', hw' : 0 < w'⟩ h
    --> u v w : ℝ;  hu : 0 < u;  hv : 0 < v;  hw : 0 < w;  u' v' w' : ℝ;  hu' : 0 < u';  hv' : 0 < v'
    --> hw' : 0 < w';  h : periGram (u, v, w) = periGram (u', v', w')  ⊢ (u, v, w) = (u', v', w')
    simp only [periGram, Prod.mk.injEq] at h ⊢
    --> h : (v + w) ^ 2 = (v' + w') ^ 2 ∧ w * (u + v + w) - u * v = w' * (u' + v' + w') - u' * v' ∧ (u + w) ^ 2 = (u' + w') ^ 2
    --> ⊢ u = u' ∧ v = v' ∧ w = w'
    have a := (sq_eq_sq₀ (by positivity) (by positivity)).1 h.1
    --> a : v + w = v' + w'
    have b := (sq_eq_sq₀ (by positivity) (by positivity)).1 h.2.2
    --> b : u + w = u' + w'
    have c : u + v = u' + v' := (sq_eq_sq₀ (by positivity) (by positivity)).1 (by linarith only [h])
    refine ⟨?_, ?_, ?_⟩ <;> linarith only [a, b, c]
  --> ⊢ MapsTo periGram octant cone
  · rintro ⟨u, v, w⟩ ⟨hu : 0 < u, hv : 0 < v, hw : 0 < w⟩
    --> u v w : ℝ;  hu : 0 < u;  hv : 0 < v;  hw : 0 < w  ⊢ periGram (u, v, w) ∈ cone
    have : 0 < u * v * w * (u + v + w) := by positivity
    exact ⟨by dsimp only [periGram]; positivity, by dsimp only [periGram]; /-> ⊢ (w * (u + v + w) - u * v) ^ 2 < (v + w) ^ 2 * (u + w) ^ 2 -/ linarith⟩
  --> ⊢ ∀ x ∈ cone, x ∈ periGram '' octant
  · rintro ⟨a, c, b⟩ ⟨ha : 0 < a, h : c ^ 2 < a * b⟩
    --> a c b : ℝ;  ha : 0 < a;  h : c ^ 2 < a * b  ⊢ (a, c, b) ∈ periGram '' octant
    have root : ∀ a : ℝ, 0 < a → ∃ r, 0 < r ∧ r ^ 2 = a := fun a h => ⟨_, sqrt_pos.2 h, sq_sqrt h.le⟩
    obtain ⟨s, hs, rfl⟩ := root b (pos_of_mul_pos_right ((sq_nonneg c).trans_lt h) ha.le)
    --> s : ℝ;  hs : 0 < s;  h : c ^ 2 < a * s ^ 2  ⊢ (a, c, s ^ 2) ∈ periGram '' octant
    obtain ⟨r, hr, rfl⟩ := root a ha
    --> r : ℝ;  hr : 0 < r;  ha : 0 < r ^ 2;  h : c ^ 2 < r ^ 2 * s ^ 2
    --> ⊢ (r ^ 2, c, s ^ 2) ∈ periGram '' octant
    obtain ⟨c1, c2⟩ := abs_lt_of_sq_lt_sq' (mul_pow r s 2 ▸ h) (by positivity)
    --> c1 : -(r * s) < c;  c2 : c < r * s
    obtain ⟨t, ht, e⟩ := root (r ^ 2 + s ^ 2 - 2 * c) (by linarith [sq_nonneg (r - s)])
    --> t : ℝ;  ht : 0 < t;  e : t ^ 2 = r ^ 2 + s ^ 2 - 2 * c
    obtain ⟨d1, d2⟩ := abs_lt_of_sq_lt_sq' (a := r - s) (by linarith) ht.le
    --> d1 : -t < r - s;  d2 : r - s < t
    obtain ⟨-, d3⟩ := abs_lt_of_sq_lt_sq' (a := t) (b := r + s) (by linarith) (by positivity)
    --> d3 : t < r + s
    refine ⟨((s + t - r) / 2, (r + t - s) / 2, (r + s - t) / 2), ?_, ?_⟩ <;> simp only [octant, periGram, mem_prod, mem_Ioi, Prod.mk.injEq] <;>
      refine ⟨?_, ?_, ?_⟩ <;> linarith
  --> ⊢ ∀ p ∈ octant, ∀ (x : Cfg), gram x = periGram p → … = res L p.1 p.2.1 p.2.2 (jets n C (euler f) p.1 p.2.1 p.2.2) * res E p.1 p.2.1 p.2.2 (jets n C (euler f) p.1 p.2.1 p.2.2) / vol p.1 p.2.1 p.2.2 ^ 2
  · rintro ⟨u, v, w⟩ ⟨hu : 0 < u, hv : 0 < v, hw : 0 < w⟩ x h
    --> u v w : ℝ;  hu : 0 < u;  hv : 0 < v;  hw : 0 < w;  x : Cfg;  h : gram x = periGram (u, v, w)
    --> ⊢ … = res L (u, v, w).1 (u, v, w).2.1 (u, v, w).2.2 (jets n C (euler f) (u, v, w).1 (u, v, w).2.1 (u, v, w).2.2) * res E (u, v, w).1 (u, v, w).2.1 (u, v, w).2.2 (jets n C (euler f) (u, v, w).1 (u, v, w).2.1 (u, v, w).2.2) / vol (u, v, w).1 (u, v, w).2.1 (u, v, w).2.2 ^ 2
    simp only [resAt_eq n C f _ hu hv hw h]; /-> ⊢ -res L u v w (jets n C (euler f) u v w) / vol u v w * (-res E u v w (jets n C (euler f) u v w) / vol u v w) = res L u v w (jets n C (euler f) u v w) * res E u v w (jets n C (euler f) u v w) / vol u v w ^ 2 -/ ring

lemma smooth_inverse {g G : ℝ → ℝ} {δ : ℝ} (hδ : 0 < δ) (dg : ∀ x, HasDerivAt g (-G x) x) (sG : ContDiff ℝ (⊤ : ℕ∞) G) (hG : ∀ x ∈ II, 2 * δ ≤ G x) (g1 : g 1 = 0) :
    ∃ X : ℝ → ℝ, ContDiff ℝ (⊤ : ℕ∞) X ∧ Antitone X ∧ ∀ x ∈ II, X (g x) = x := by
  obtain ⟨k, sk, lk, ek⟩ : ∃ k : ℝ → ℝ, ContDiff ℝ (⊤ : ℕ∞) k ∧ (∀ x, δ ≤ k x) ∧ ∀ x ∈ II, k x = G x := by
    have : ContDiff ℝ (⊤ : ℕ∞) smoothTransition := smoothTransition.contDiff
    refine ⟨fun x => δ + (G x - δ) * smoothTransition ((G x - δ) / δ), by fun_prop, fun x => le_add_of_nonneg_right ?_, fun x hx => ?_⟩
    --> x : ℝ  ⊢ 0 ≤ (G x - δ) * ((G x - δ) / δ).smoothTransition
    · rcases le_total 0 (G x - δ) with h | h
      --> h : 0 ≤ G x - δ
      · exact mul_nonneg h (smoothTransition.nonneg _)
      --> h : G x - δ ≤ 0
      · rw [smoothTransition.zero_of_nonpos (div_nonpos_of_nonpos_of_nonneg h hδ.le), mul_zero]
    --> x : ℝ;  hx : x ∈ Icc (-1) 1  ⊢ (fun x => δ + (G x - δ) * ((G x - δ) / δ).smoothTransition) x = G x
    · simp [smoothTransition.one_of_one_le ((one_le_div hδ).2 (by linarith [hG x hx] : δ ≤ G x - δ))]
  obtain ⟨K, dK, K1⟩ : ∃ K : ℝ → ℝ, (∀ x, HasDerivAt K (k x) x) ∧ K 1 = 0 := ⟨_, fun x => (sk.continuous.integral_hasStrictDerivAt 1 x).hasDerivAt, by simp⟩
  have sK : ContDiff ℝ (⊤ : ℕ∞) K := contDiff_infty_iff_deriv.2 ⟨fun x => (dK x).differentiableAt, by rwa [funext fun x => (dK x).deriv]⟩
  have mono := strictMono_of_hasDerivAt_pos dK fun x => hδ.trans_le (lk x)
  --> mono : StrictMono K
  have grow := monotone_of_hasDerivAt_nonneg (fun x => (dK x).fun_sub ((hasDerivAt_id' x).const_mul δ)) fun x => by simpa using lk x
  --> grow : Monotone fun i => K i - δ * i
  have surj : Function.Surjective K := fun y => by
    --> y : ℝ  ⊢ ∃ a, K a = y
    have p : 0 ≤ |y| / δ := by positivity
    have e := mul_div_cancel₀ |y| hδ.ne'
    --> e : δ * (|y| / δ) = |y|
    have a := grow (sub_le_self 1 p); have b := grow (le_add_of_nonneg_right (a := 1) p)
    --> a : (fun i => K i - δ * i) (1 - |y| / δ) ≤ (fun i => K i - δ * i) 1
    --> b : (fun i => K i - δ * i) 1 ≤ (fun i => K i - δ * i) (1 + |y| / δ)
    dsimp only at a b
    --> a : K (1 - |y| / δ) - δ * (1 - |y| / δ) ≤ K 1 - δ * 1
    --> b : K 1 - δ * 1 ≤ K (1 + |y| / δ) - δ * (1 + |y| / δ)
    exact mem_range_of_exists_le_of_exists_ge sK.continuous ⟨1 - |y| / δ, by linarith [neg_abs_le y]⟩ ⟨1 + |y| / δ, by linarith [le_abs_self y]⟩
  let e := mono.orderIsoOfSurjective K surj
  refine ⟨fun u => e.symm (-u), (e.toHomeomorph.contDiff_symm_deriv (fun x => (hδ.trans_le (lk x)).ne') dK sK).comp contDiff_neg,
    fun a b h => e.symm.monotone (neg_le_neg h), fun x hx => e.symm_apply_eq.2 ?_⟩
  --> x : ℝ;  hx : x ∈ Icc (-1) 1  ⊢ -g x = e x
  have := (convex_Icc (-1 : ℝ) 1).norm_image_sub_le_of_norm_hasDerivWithin_le (C := 0) (fun x _ => ((dK x).fun_add (dg x)).hasDerivWithinAt)
    (fun x hx => by simp [ek x hx]) (x := 1) (by simp) hx
  --> this : ‖K x + g x - (K 1 + g 1)‖ ≤ 0 * ‖x - 1‖
  simp [K1, g1] at this
  --> this : K x + g x = 0
  show _ = K x
  --> ⊢ -g x = K x
  linarith

theorem gap_of_cube {g G : ℝ → ℝ} {e : Fin 3 → ℝ → ℕ → ℝ} {L E : ℝ} (dg : ∀ x, HasDerivAt g (-G x) x) (sG : ContDiff ℝ (⊤ : ℕ∞) G)
    (hG : ∀ x ∈ II, 1 ≤ G x) (g1 : g 1 = 0) (hP : ∀ j, ∃ P : ℝ → ℝ, ContDiff ℝ (⊤ : ℕ∞) P ∧ (j < n → ∀ x, e 0 x j = (1 + x) ^ 2 * P x))
    (de : ∀ j, ∀ x ∈ II, (∃ d, HasDerivAt (e 0 · j) d x ∧ e 1 x j * -G x = g x * d) ∧ HasDerivAt (e 1 · j) (e 2 x j * -G x) x)
    (neg : ∫ p, G p.1 * G p.2.1 * G p.2.2 * (res L (g p.1) (g p.2.1) (g p.2.2) (jets n C e p.1 p.2.1 p.2.2) *
      res E (g p.1) (g p.2.1) (g p.2.2) (jets n C e p.1 p.2.1 p.2.2) / vol (g p.1) (g p.2.1) (g p.2.2)) ∂cube < 0) : Gap L E := by
  obtain ⟨X, sX, aX, iX⟩ := smooth_inverse (δ := 1 / 2) (by norm_num) dg sG (by simpa using hG) g1
  --> X : ℝ → ℝ;  sX : ContDiff ℝ (↑⊤) X;  aX : Antitone X;  iX : ∀ x ∈ Icc (-1) 1, X (g x) = x
  choose P sP eP using hP
  --> P : ℕ → ℝ → ℝ;  sP : ∀ (j : ℕ), ContDiff ℝ (↑⊤) (P j)
  --> eP : ∀ j < n, ∀ (x : ℝ), e 0 x j = (1 + x) ^ 2 * P j x
  obtain ⟨f, mf, zf, df, gap⟩ := gap_of_ramp n C (y := fun u => 1 + X u) (P := fun j u => P j (X u)) (U := g (-1)) (by fun_prop) (fun j => (sP j).comp sX)
    fun u hu => by linarith [aX hu, iX (-1) (by simp)]
  --> f : Fin 3 → ℝ → ℕ → ℝ;  mf : ∀ (a : Fin 3) (j : ℕ), Measurable fun x => f a x j
  --> zf : ∀ (a : Fin 3) (u : ℝ) (j : ℕ), g (-1) ≤ u → f a u j = 0
  --> df : ∀ (j : ℕ), ∃ b' b'', (∀ (u : ℝ), HasDerivAt (fun u => (1 + X u) ^ 2 * P j (X u)) (b' u) u ∧ HasDerivAt b' (b'' u) u) ∧ ∀ (u : ℝ), 0 < 1 + X u → f 0 u j = (1 + X u) ^ 2 * P j (X u) ∧ f 1 u j = b' u ∧ f 2 u j = b'' u
  --> gap : ∀ (L E : ℝ), ∫ (x : Cfg), resAt n C f 0 L x * resAt n C f 0 E x < 0 → Gap L E
  have io : ∀ {x}, x ∈ Ioo (-1 : ℝ) 1 → x ∈ II := fun h => Ioo_subset_Icc_self h
  have Gp : ∀ {x}, x ∈ Ioo (-1 : ℝ) 1 → 0 < G x := fun h => one_pos.trans_le (hG _ (io h))
  have gp : ∀ {x}, x ∈ Ioo (-1 : ℝ) 1 → 0 < g x := fun {x} h => not_le.1 fun k => by linarith [aX (k.trans g1.ge), iX 1 (by simp), iX x (io h), h.2]
  have eul : ∀ j < n, ∀ x ∈ Ioo (-1 : ℝ) 1, ∀ a, euler f a (g x) j = e a x j := fun j hj => by
    --> j : ℕ;  hj : j < n  ⊢ ∀ x ∈ Ioo (-1) 1, ∀ (a : Fin 3), euler f a (g x) j = e a x j
    obtain ⟨b', b'', db, eb⟩ := df j
    --> b' b'' : ℝ → ℝ
    --> db : ∀ (u : ℝ), HasDerivAt (fun u => (1 + X u) ^ 2 * P j (X u)) (b' u) u ∧ HasDerivAt b' (b'' u) u
    --> eb : ∀ (u : ℝ), 0 < 1 + X u → f 0 u j = (1 + X u) ^ 2 * P j (X u) ∧ f 1 u j = b' u ∧ f 2 u j = b'' u
    have e0 : ∀ x ∈ Ioo (-1 : ℝ) 1, e 0 x j = (1 + X (g x)) ^ 2 * P j (X (g x)) := fun x hx => by rw [iX x (io hx), eP j hj]
    have e1 : ∀ x ∈ Ioo (-1 : ℝ) 1, e 1 x j = g x * b' (g x) := fun x hx => by
      --> x : ℝ;  hx : x ∈ Ioo (-1) 1  ⊢ e 1 x j = g x * b' (g x)
      obtain ⟨d, h, k⟩ := (de j x (io hx)).1
      --> d : ℝ;  h : HasDerivAt (fun x => e 0 x j) d x;  k : e 1 x j * -G x = g x * d
      obtain rfl := h.unique (((db _).1.comp x (dg x)).congr_of_eventuallyEq (eventually_of_mem (isOpen_Ioo.mem_nhds hx) e0))
      --> h : HasDerivAt (fun x => e 0 x j) (b' (g x) * -G x) x;  k : e 1 x j * -G x = g x * (b' (g x) * -G x)
      exact mul_right_cancel₀ (Gp hx).ne' (by linarith)
    intro x hx a
    --> x : ℝ;  hx : x ∈ Ioo (-1) 1;  a : Fin 3
    have e2 := (de j x (io hx)).2.unique (((dg x).mul ((db _).2.comp x (dg x))).congr_of_eventuallyEq (eventually_of_mem (isOpen_Ioo.mem_nhds hx) e1))
    --> e2 : e 2 x j * -G x = -G x * (b' ∘ g) x + g x * (b'' (g x) * -G x)
    have e2 : e 2 x j = b' (g x) + g x * b'' (g x) := mul_right_cancel₀ (Gp hx).ne' (by simp only [Function.comp] at e2; /-> e2 : e 2 x j * -G x = -G x * b' (g x) + g x * (b'' (g x) * -G x)  ⊢ e 2 x j * G x = (b' (g x) + g x * b'' (g x)) * G x -/ linarith)
    obtain ⟨f0, f1, f2⟩ := eb (g x) (by rw [iX x (io hx)]; /-> ⊢ 0 < 1 + x -/ linarith [hx.1])
    --> f0 : f 0 (g x) j = (1 + X (g x)) ^ 2 * P j (X (g x));  f1 : f 1 (g x) j = b' (g x)
    --> f2 : f 2 (g x) j = b'' (g x)
    fin_cases a <;> simp [euler, f0, f1, f2, e0 x hx, e1 x hx, e2]
  apply gap
  --> ⊢ ∫ (x : Cfg), resAt n C f 0 L x * resAt n C f 0 E x < 0
  let S : Set R3 := Ioo (-1) 1 ×ˢ Ioo (-1) 1 ×ˢ Ioo (-1) 1
  have mS : MeasurableSet S := measurableSet_Ioo.prod (measurableSet_Ioo.prod measurableSet_Ioo)
  have Dg : Differentiable ℝ g := fun x => (dg x).differentiableAt
  rw [peri_integral n C mf, setIntegral_eq_of_subset_of_forall_sdiff_eq_zero (s := (fun p : R3 => (g p.1, g p.2.1, g p.2.2)) '' S) octant_meas,
    cov3 mS (J := fun p => G p.1 * G p.2.1 * G p.2.2)]
  · refine mul_neg_of_pos_of_neg (by positivity) (lt_of_eq_of_lt ?_ (mul_neg_of_pos_of_neg (a := 8) (by norm_num) neg))
    simp only [cube, ← restrict_Ioo_eq_restrict_Icc, Measure.prod_restrict, ← integral_const_mul]
    refine setIntegral_congr_fun mS fun p ⟨h1, h2, h3⟩ => ?_
    --> p : R3;  x✝ : p ∈ S;  h1 : p.1 ∈ Ioo (-1) 1;  h2 : p.2.1 ∈ Ioo (-1) 1;  h3 : p.2.2 ∈ Ioo (-1) 1
    --> ⊢ (long)
    have : jets n C (euler f) (g p.1) (g p.2.1) (g p.2.2) = jets n C e p.1 p.2.1 p.2.2 := by
      funext a b c
      --> a b c : Fin 3
      --> ⊢ jets n C (euler f) (g p.1) (g p.2.1) (g p.2.2) a b c = jets n C e p.1 p.2.1 p.2.2 a b c
      unfold jets ten
      --> ⊢ ∑ r ∈ Finset.range n, ∑ q ∈ Finset.range n, ∑ p_1 ∈ Finset.range n, C r q p_1 * (euler f a (g p.1) p_1 * euler f b (g p.2.1) q * euler f c (g p.2.2) r) = ∑ r ∈ Finset.range n, ∑ q ∈ Finset.range n, ∑ p_1 ∈ Finset.range n, C r q p_1 * (e a p.1 p_1 * e b p.2.1 q * e c p.2.2 r)
      exact Finset.sum_congr rfl fun r hr => Finset.sum_congr rfl fun q hq => Finset.sum_congr rfl fun s hs => by
        --> r : ℕ;  hr : r ∈ Finset.range n;  q : ℕ;  hq : q ∈ Finset.range n;  s : ℕ;  hs : s ∈ Finset.range n
        --> ⊢ C r q s * (euler f a (g p.1) s * euler f b (g p.2.1) q * euler f c (g p.2.2) r) = C r q s * (e a p.1 s * e b p.2.1 q * e c p.2.2 r)
        rw [eul r (by simpa using hr) _ h3, eul q (by simpa using hq) _ h2, eul s (by simpa using hs) _ h1]
    simp only [this]
    have : 0 < vol (g p.1) (g p.2.1) (g p.2.2) := by have := gp h1; have := gp h2; have := gp h3; unfold vol; /-> this✝¹ : 0 < g p.1;  this✝ : 0 < g p.2.1;  this : 0 < g p.2.2  ⊢ 0 < (g p.2.1 + g p.2.2) * (g p.1 + g p.2.2) * (g p.1 + g p.2.1) -/ positivity
    field_simp
  --> ⊢ ∀ p ∈ S, HasJac (fun p => (g p.1, g p.2.1, g p.2.2)) (G p.1 * G p.2.1 * G p.2.2) p
  · rintro p ⟨h1, h2, h3⟩
    --> p : R3;  h1 : p.1 ∈ Ioo (-1) 1;  h2 : p.2.1 ∈ Ioo (-1) 1;  h3 : p.2.2 ∈ Ioo (-1) 1
    have := Gp h1; have := Gp h2; have := Gp h3
    --> this✝¹ : 0 < G p.1;  this✝ : 0 < G p.2.1;  this : 0 < G p.2.2
    unfold HasJac; dsimp only
    --> ⊢ DifferentiableAt ℝ … p ∧ ∃ a b c, HasDerivAt (fun t => (g t, g p.2.1, g p.2.2)) a p.1 ∧ HasDerivAt (fun t => (g p.1, g t, g p.2.2)) b p.2.1 ∧ HasDerivAt (fun t => (g p.1, g p.2.1, g t)) c p.2.2 ∧ |det3 a b c| = G p.1 * G p.2.1 * G p.2.2
    refine ⟨by fun_prop, _, _, _, by diff_all, by diff_all, by diff_all, ?_⟩
    --> ⊢ |det3 (-G p.1, 0) (0, -G p.2.1, 0) (0, 0, -G p.2.2)| = G p.1 * G p.2.1 * G p.2.2
    rw [abs_eq (by positivity)]; right; simp only [det3]; /-> ⊢ -G p.1 * (-G p.2.1 * -G p.2.2 - 0 * 0) - 0 * (0.1 * -G p.2.2 - 0.2 * 0) + 0 * (0.1 * 0 - 0.2 * -G p.2.1) = -(G p.1 * G p.2.1 * G p.2.2) -/ ring
  --> ⊢ InjOn (fun p => (g p.1, g p.2.1, g p.2.2)) S
  · rintro p ⟨h1, h2, h3⟩ q ⟨k1, k2, k3⟩ h
    --> p : R3;  h1 : p.1 ∈ Ioo (-1) 1;  h2 : p.2.1 ∈ Ioo (-1) 1;  h3 : p.2.2 ∈ Ioo (-1) 1;  q : R3
    --> k1 : q.1 ∈ Ioo (-1) 1;  k2 : q.2.1 ∈ Ioo (-1) 1;  k3 : q.2.2 ∈ Ioo (-1) 1
    --> h : (fun p => (g p.1, g p.2.1, g p.2.2)) p = (fun p => (g p.1, g p.2.1, g p.2.2)) q  ⊢ p = q
    simpa only [iX _ (io h1), iX _ (io h2), iX _ (io h3), iX _ (io k1), iX _ (io k2), iX _ (io k3)] using congrArg (fun p : R3 => (X p.1, X p.2.1, X p.2.2)) h
  --> ⊢ (fun p => (g p.1, g p.2.1, g p.2.2)) '' S ⊆ octant
  · rintro _ ⟨p, ⟨h1, h2, h3⟩, rfl⟩; /-> p : R3;  h1 : p.1 ∈ Ioo (-1) 1;  h2 : p.2.1 ∈ Ioo (-1) 1;  h3 : p.2.2 ∈ Ioo (-1) 1  ⊢ (fun p => (g p.1, g p.2.1, g p.2.2)) p ∈ octant -/ exact ⟨gp h1, gp h2, gp h3⟩
  --> ⊢ ∀ x ∈ octant \ (fun p => (g p.1, g p.2.1, g p.2.2)) '' S, 8 * vol x.1 x.2.1 x.2.2 * (res L x.1 x.2.1 x.2.2 (jets n C (euler f) x.1 x.2.1 x.2.2) * res E x.1 x.2.1 x.2.2 (jets n C (euler f) x.1 x.2.1 x.2.2) / vol x.1 x.2.1 x.2.2 ^ 2) = 0
  · rintro ⟨u, v, w⟩ ⟨⟨hu, hv, hw⟩, h⟩
    --> u v w : ℝ;  h : (u, v, w) ∉ (fun p => (g p.1, g p.2.1, g p.2.2)) '' S;  hu : (u, v, w).1 ∈ Ioi 0
    --> hv : (u, v, w).2.1 ∈ Ioi 0;  hw : (u, v, w).2.2 ∈ Ioi 0
    --> ⊢ 8 * vol (u, v, w).1 (u, v, w).2.1 (u, v, w).2.2 * (res L (u, v, w).1 (u, v, w).2.1 (u, v, w).2.2 (jets n C (euler f) (u, v, w).1 (u, v, w).2.1 (u, v, w).2.2) * res E (u, v, w).1 (u, v, w).2.1 (u, v, w).2.2 (jets n C (euler f) (u, v, w).1 (u, v, w).2.1 (u, v, w).2.2) / vol (u, v, w).1 (u, v, w).2.1 (u, v, w).2.2 ^ 2) = 0
    suffices z : jets n C (euler f) u v w = fun _ _ _ => 0 by simp [z, res, resV]
    --> ⊢ jets n C (euler f) u v w = fun x x_1 x_2 => 0
    refine jets_zero n C (U := g (-1)) (fun a u j h => by fin_cases a <;> simp [euler, zf _ _ _ h]) fun ⟨a, b, c⟩ => h ?_
    --> x✝ : u < g (-1) ∧ v < g (-1) ∧ w < g (-1);  a : u < g (-1);  b : v < g (-1);  c : w < g (-1)
    --> ⊢ (u, v, w) ∈ (fun p => (g p.1, g p.2.1, g p.2.2)) '' S
    have ivt := intermediate_value_Ioo' (by norm_num : (-1 : ℝ) ≤ 1) Dg.continuous.continuousOn
    --> ivt : Ioo (g 1) (g (-1)) ⊆ g '' Ioo (-1) 1
    rw [g1] at ivt
    --> ivt : Ioo 0 (g (-1)) ⊆ g '' Ioo (-1) 1
    obtain ⟨x, hx, ex⟩ := ivt ⟨hu, a⟩
    --> x : ℝ;  hx : x ∈ Ioo (-1) 1;  ex : g x = (u, v, w).1
    obtain ⟨y, hy, ey⟩ := ivt ⟨hv, b⟩
    --> y : ℝ;  hy : y ∈ Ioo (-1) 1;  ey : g y = (u, v, w).2.1
    obtain ⟨z, hz, ez⟩ := ivt ⟨hw, c⟩
    --> z : ℝ;  hz : z ∈ Ioo (-1) 1;  ez : g z = (u, v, w).2.2
    exact ⟨(x, y, z), ⟨hx, hy, hz⟩, by simp only [ex, ey, ez]⟩

end Efimov
end

/-! # Chebyshev sums, and the map `u = a sinh t(x)` on the ellipse -/
noncomputable section
namespace Efimov
open Set Real Filter

def cheb (n : ℕ) (c : ℕ → ℝ) (x : ℝ) : ℝ := ∑ k ∈ Finset.range n, c k * Tn k x
def chebC (n : ℕ) (c : ℕ → ℝ) (z : ℂ) : ℂ := ∑ k ∈ Finset.range n, c k * (Polynomial.Chebyshev.T ℂ k).eval z
def der (n : ℕ) (c : ℕ → ℝ) (k : ℕ) : ℝ := (if k = 0 then 1 else 2) * ∑ j ∈ Finset.range n, if k < j ∧ (j + k) % 2 = 1 then j * c j else 0
def nrm (n : ℕ) (c : ℕ → ℝ) (τ : ℝ) : ℝ := ∑ k ∈ Finset.range n, |c k| * cosh (k * τ)

lemma cheb_poly (n : ℕ) (c : ℕ → ℝ) : ∃ P : Polynomial ℝ, cheb n c = fun x => P.eval x :=
  ⟨∑ k ∈ Finset.range n, .C (c k) * Polynomial.Chebyshev.T ℝ k, by ext; /-> x✝ : ℝ  ⊢ cheb n c x✝ = Polynomial.eval x✝ (∑ k ∈ Finset.range n, Polynomial.C (c k) * Polynomial.Chebyshev.T ℝ ↑k) -/ simp [cheb, Tn, Polynomial.eval_finsetSum]⟩
lemma poly_smooth (P : Polynomial ℝ) : ContDiff ℝ (⊤ : ℕ∞) fun x => P.eval x := by simp only [Polynomial.eval_eq_sum_range]; fun_prop
@[fun_prop] lemma cheb_smooth (n : ℕ) (c : ℕ → ℝ) : ContDiff ℝ (⊤ : ℕ∞) (cheb n c) := by
  obtain ⟨P, h⟩ := cheb_poly n c; /-> P : Polynomial ℝ;  h : cheb n c = fun x => Polynomial.eval x P -/ exact h ▸ poly_smooth P
@[fun_prop] lemma cheb_cont (n : ℕ) (c : ℕ → ℝ) : Continuous (cheb n c) := (cheb_smooth n c).continuous
@[fun_prop] lemma chebC_diff (n : ℕ) (c : ℕ → ℝ) : Differentiable ℂ (chebC n c) :=
  Differentiable.fun_sum fun _ _ => (Polynomial.differentiable _).const_mul _
lemma chebC_real (n : ℕ) (c : ℕ → ℝ) (x : ℝ) : chebC n c x = cheb n c x := by simp [chebC, cheb, Tn]

lemma U_sum (x : ℝ) (j : ℕ) : (Polynomial.Chebyshev.U ℝ (j - 1)).eval x =
    ∑ k ∈ Finset.range j, if (j + k) % 2 = 1 then (if k = 0 then 1 else 2) * Tn k x else 0 := by
  induction j using Nat.twoStepInduction with
  --> ⊢ Polynomial.eval x (Polynomial.Chebyshev.U ℝ (↑0 - 1)) = ∑ k ∈ Finset.range 0, if (0 + k) % 2 = 1 then (if k = 0 then 1 else 2) * Tn k x else 0
  | zero => simp
  --> ⊢ Polynomial.eval x (Polynomial.Chebyshev.U ℝ (↑1 - 1)) = ∑ k ∈ Finset.range 1, if (1 + k) % 2 = 1 then (if k = 0 then 1 else 2) * Tn k x else 0
  | one => simp [Tn]
  | more j ih _ =>
    --> ih : Polynomial.eval x (Polynomial.Chebyshev.U ℝ (↑j - 1)) = ∑ k ∈ Finset.range j, if (j + k) % 2 = 1 then (if k = 0 then 1 else 2) * Tn k x else 0
    --> a✝ : Polynomial.eval x (Polynomial.Chebyshev.U ℝ (↑(j + 1) - 1)) = ∑ k ∈ Finset.range (j + 1), if (j + 1 + k) % 2 = 1 then (if k = 0 then 1 else 2) * Tn k x else 0
    --> ⊢ Polynomial.eval x (Polynomial.Chebyshev.U ℝ (↑(j + 2) - 1)) = ∑ k ∈ Finset.range (j + 2), if (j + 2 + k) % 2 = 1 then (if k = 0 then 1 else 2) * Tn k x else 0
    rw [show ((j + 2 : ℕ) : ℤ) - 1 = j - 1 + 2 by omega, Polynomial.Chebyshev.U_eq_two_mul_T_add_U, Polynomial.eval_add, ih, Finset.sum_range_succ,
      Finset.sum_range_succ, if_neg (by omega), if_pos (by omega), show (j : ℤ) - 1 + 2 = (j + 1 : ℕ) by omega]
    --> ⊢ (Polynomial.eval x (2 * Polynomial.Chebyshev.T ℝ ↑(j + 1)) + ∑ k ∈ Finset.range j, if (j + k) % 2 = 1 then (if k = 0 then 1 else 2) * Tn k x else 0) = (∑ x_1 ∈ Finset.range j, if (j + 2 + x_1) % 2 = 1 then (if x_1 = 0 then 1 else 2) * Tn x_1 x else 0) + 0 + (if j + 1 = 0 then 1 else 2) * Tn (j + 1) x
    simp only [show ∀ k, (j + 2 + k) % 2 = (j + k) % 2 by omega]
    --> ⊢ … = (∑ k ∈ Finset.range j, if (j + k) % 2 = 1 then (if k = 0 then 1 else 2) * Tn k x else 0) + 0 + …
    simp [Tn, add_comm]

lemma cheb_deriv (n : ℕ) (c : ℕ → ℝ) (x : ℝ) : HasDerivAt (cheb n c) (cheb n (der n c) x) x := by
  refine (HasDerivAt.fun_sum (u := Finset.range n) fun (k : ℕ) _ => ((Polynomial.Chebyshev.T ℝ k).hasDerivAt x).const_mul (c k)).congr_deriv ?_
  --> ⊢ ∑ i ∈ Finset.range n, c i * Polynomial.eval x (Polynomial.derivative (Polynomial.Chebyshev.T ℝ ↑i)) = cheb n (der n c) x
  simp only [Polynomial.Chebyshev.T_derivative_eq_U, Polynomial.eval_mul, U_sum, cheb, der, Finset.mul_sum, Finset.sum_mul]
  --> ⊢ ∑ x_1 ∈ Finset.range n, ∑ i ∈ Finset.range x_1, c x_1 * (Polynomial.eval x ↑↑x_1 * if (x_1 + i) % 2 = 1 then (if i = 0 then 1 else 2) * Tn i x else 0) = ∑ x_1 ∈ Finset.range n, ∑ i ∈ Finset.range n, ((if x_1 = 0 then 1 else 2) * if x_1 < i ∧ (i + x_1) % 2 = 1 then ↑i * c i else 0) * Tn x_1 x
  rw [Finset.sum_comm (s := Finset.range n) (t := Finset.range n)]
  --> ⊢ … = ∑ y ∈ Finset.range n, ∑ x_1 ∈ Finset.range n, ((if x_1 = 0 then 1 else 2) * if x_1 < y ∧ (y + x_1) % 2 = 1 then ↑y * c y else 0) * Tn x_1 x
  refine Finset.sum_congr rfl fun j hj => Finset.sum_subset_zero_on_sdiff (Finset.range_subset_range.2 (Finset.mem_range.1 hj).le) (fun k hk => ?_) fun k hk => ?_
  --> j : ℕ;  hj : j ∈ Finset.range n;  k : ℕ;  hk : k ∈ Finset.range n \ Finset.range j
  --> ⊢ ((if k = 0 then 1 else 2) * if k < j ∧ (j + k) % 2 = 1 then ↑j * c j else 0) * Tn k x = 0
  · have : ¬k < j := by simp at hk; /-> hk : k < n ∧ j ≤ k -/ omega
    simp [this]
  --> j : ℕ;  hj : j ∈ Finset.range n;  k : ℕ;  hk : k ∈ Finset.range j
  --> ⊢ c j * (Polynomial.eval x ↑↑j * if (j + k) % 2 = 1 then (if k = 0 then 1 else 2) * Tn k x else 0) = ((if k = 0 then 1 else 2) * if k < j ∧ (j + k) % 2 = 1 then ↑j * c j else 0) * Tn k x
  · simp only [Finset.mem_range.1 hk, true_and]; /-> ⊢ … = ((if k = 0 then 1 else 2) * if (j + k) % 2 = 1 then ↑j * c j else 0) * Tn k x -/ split_ifs <;> simp <;> ring

lemma cheb_double {n : ℕ} {c : ℕ → ℝ} (h0 : ∑ k ∈ Finset.range n, c k * (-1) ^ k = 0) (h1 : ∑ k ∈ Finset.range n, der n c k * (-1) ^ k = 0) :
    ∃ P : ℝ → ℝ, ContDiff ℝ (⊤ : ℕ∞) P ∧ ∀ x, cheb n c x = (1 + x) ^ 2 * P x := by
  have e : ∀ k, (-1) ^ k = Tn k (-1) := fun k => by rw [← cos_nat_mul_pi, ← Tn_cos, cos_pi]
  simp only [e] at h0 h1
  --> h0 : ∑ x ∈ Finset.range n, c x * Tn x (-1) = 0;  h1 : ∑ x ∈ Finset.range n, der n c x * Tn x (-1) = 0
  have d := cheb_deriv n c (-1)
  --> d : HasDerivAt (cheb n c) (cheb n (der n c) (-1)) (-1)
  rw [← cheb] at h0 h1
  --> h0 : cheb n c (-1) = 0;  h1 : cheb n (der n c) (-1) = 0
  obtain ⟨P, h⟩ := cheb_poly n c
  --> P : Polynomial ℝ;  h : cheb n c = fun x => Polynomial.eval x P
  rw [h] at h0 d ⊢
  --> d : HasDerivAt (fun x => Polynomial.eval x P) (cheb n (der n c) (-1)) (-1)
  --> h0 : (fun x => Polynomial.eval x P) (-1) = 0
  --> ⊢ ∃ P_1, ContDiff ℝ (↑⊤) P_1 ∧ ∀ (x : ℝ), (fun x => Polynomial.eval x P) x = (1 + x) ^ 2 * P_1 x
  obtain ⟨Q, rfl⟩ := Polynomial.dvd_iff_isRoot.2 h0
  --> Q : Polynomial ℝ
  --> d : HasDerivAt (fun x => Polynomial.eval x ((Polynomial.X - Polynomial.C (-1)) * Q)) (cheb n (der n c) (-1)) (-1)
  --> h0 : (fun x => Polynomial.eval x ((Polynomial.X - Polynomial.C (-1)) * Q)) (-1) = 0
  --> h : cheb n c = fun x => Polynomial.eval x ((Polynomial.X - Polynomial.C (-1)) * Q)
  --> ⊢ ∃ P, ContDiff ℝ (↑⊤) P ∧ ∀ (x : ℝ), (fun x => Polynomial.eval x ((Polynomial.X - Polynomial.C (-1)) * Q)) x = (1 + x) ^ 2 * P x
  obtain ⟨R, rfl⟩ := (Polynomial.dvd_iff_isRoot (p := Q) (a := -1)).2 (by simpa [h1] using (Polynomial.hasDerivAt _ _).unique d)
  --> R : Polynomial ℝ
  --> d : HasDerivAt (fun x => Polynomial.eval x ((Polynomial.X - Polynomial.C (-1)) * ((Polynomial.X - Polynomial.C (-1)) * R))) (cheb n (der n c) (-1)) (-1)
  --> h0 : (fun x => Polynomial.eval x ((Polynomial.X - Polynomial.C (-1)) * ((Polynomial.X - Polynomial.C (-1)) * R))) (-1) = 0
  --> h : cheb n c = fun x => Polynomial.eval x ((Polynomial.X - Polynomial.C (-1)) * ((Polynomial.X - Polynomial.C (-1)) * R))
  --> ⊢ ∃ P, ContDiff ℝ (↑⊤) P ∧ ∀ (x : ℝ), (fun x => Polynomial.eval x ((Polynomial.X - Polynomial.C (-1)) * ((Polynomial.X - Polynomial.C (-1)) * R))) x = (1 + x) ^ 2 * P x
  exact ⟨_, poly_smooth R, fun x => by simp; /-> x : ℝ  ⊢ (x + 1) * ((x + 1) * Polynomial.eval x R) = (1 + x) ^ 2 * Polynomial.eval x R -/ ring⟩

lemma cosh_parts (z : ℂ) : (Complex.cosh z).re = cosh z.re * cos z.im ∧ (Complex.cosh z).im = sinh z.re * sin z.im := by
  simp [Complex.cosh, Complex.exp_re, Complex.exp_im, cosh_eq, sinh_eq]; /-> ⊢ (rexp z.re * cos z.im + rexp (-z.re) * cos z.im) / 2 = (rexp z.re + rexp (-z.re)) / 2 * cos z.im ∧ (rexp z.re * sin z.im + -(rexp (-z.re) * sin z.im)) / 2 = (rexp z.re - rexp (-z.re)) / 2 * sin z.im -/ constructor <;> ring
lemma sinh_parts (z : ℂ) : (Complex.sinh z).re = sinh z.re * cos z.im ∧ (Complex.sinh z).im = cosh z.re * sin z.im := by
  simp [Complex.sinh, Complex.exp_re, Complex.exp_im, cosh_eq, sinh_eq]; /-> ⊢ (rexp z.re * cos z.im - rexp (-z.re) * cos z.im) / 2 = (rexp z.re - rexp (-z.re)) / 2 * cos z.im ∧ (rexp z.re * sin z.im + rexp (-z.re) * sin z.im) / 2 = (rexp z.re + rexp (-z.re)) / 2 * sin z.im -/ constructor <;> ring
lemma cos_parts (z : ℂ) : (Complex.cos z).re = cosh z.im * cos z.re ∧ (Complex.cos z).im = -(sinh z.im * sin z.re) := by
  simpa [Complex.cosh_mul_I] using cosh_parts (z * Complex.I)
lemma cosh_norm (z : ℂ) : ‖Complex.cosh z‖ ^ 2 = sinh z.re ^ 2 + cos z.im ^ 2 := by
  rw [Complex.sq_norm, Complex.normSq_apply, (cosh_parts z).1, (cosh_parts z).2]
  --> ⊢ cosh z.re * cos z.im * (cosh z.re * cos z.im) + sinh z.re * sin z.im * (sinh z.re * sin z.im) = sinh z.re ^ 2 + cos z.im ^ 2
  linear_combination cos z.im ^ 2 * cosh_sq z.re + sinh z.re ^ 2 * sin_sq_add_cos_sq z.im
lemma sinh_norm (z : ℂ) : ‖Complex.sinh z‖ ≤ cosh z.re := le_of_sq_le_sq (by
  rw [Complex.sq_norm, Complex.normSq_apply, (sinh_parts z).1, (sinh_parts z).2]
  linear_combination sq_nonneg (cos z.im) - cos z.im ^ 2 * cosh_sq z.re + cosh z.re ^ 2 * sin_sq_add_cos_sq z.im) (cosh_pos _).le
lemma cosh_norm_le (z : ℂ) : ‖Complex.cosh z‖ ≤ cosh z.re :=
  le_of_sq_le_sq (by linarith [cosh_norm z, cosh_sq z.re, cos_sq_le_one z.im]) (cosh_pos _).le

lemma chebC_le (n : ℕ) (c : ℕ → ℝ) {τ : ℝ} {z : ℂ} : Ell τ z → ‖chebC n c z‖ ≤ nrm n c τ := by
  rintro ⟨w, hw, rfl⟩
  --> w : ℂ;  hw : |w.im| ≤ τ  ⊢ ‖chebC n c (Complex.cos w)‖ ≤ nrm n c τ
  refine norm_sum_le_of_le _ fun k _ => norm_mul_le_of_le (by simp) ?_
  --> k : ℕ;  x✝ : k ∈ Finset.range n
  --> ⊢ ‖Polynomial.eval (Complex.cos w) (Polynomial.Chebyshev.T ℂ ↑k)‖ ≤ cosh (↑k * τ)
  rw [Polynomial.Chebyshev.T_complex_cos, ← Complex.cosh_mul_I]
  --> ⊢ ‖Complex.cosh (↑↑k * w * Complex.I)‖ ≤ cosh (↑k * τ)
  refine (cosh_norm_le _).trans (cosh_le_cosh.2 ?_)
  --> ⊢ |(↑↑k * w * Complex.I).re| ≤ |↑k * τ|
  simpa using mul_le_mul_of_nonneg_left (hw.trans (le_abs_self τ)) k.cast_nonneg

lemma cheb_an (n : ℕ) (c : ℕ → ℝ) (τ : ℝ) : An τ (cheb n c) (nrm n c τ) :=
  ⟨chebC n c, fun z hz => ⟨chebC_diff n c z, chebC_le n c hz⟩, fun x _ => chebC_real n c x⟩

def edge (n : ℕ) (c : ℕ → ℝ) (τ α β θ : ℝ) : ℝ := ∑ k ∈ Finset.range n, c k * (α * cosh (k * τ) * cos (k * θ) - β * sinh (k * τ) * sin (k * θ))
def bend (n : ℕ) (c : ℕ → ℝ) (τ α β : ℝ) : ℝ := ∑ k ∈ Finset.range n, |c k * k ^ 2| * (|α * cosh (k * τ)| + |β * sinh (k * τ)|)
/-- On a grid of the ellipse's boundary, the sum lies safely in a half plane. -/
def Half (N n : ℕ) (c : ℕ → ℝ) (τ α β γ : ℝ) : Prop :=
  ∀ i : ℕ, i < N + 1 → edge n c τ α β (i * (2 * π / N)) + bend n c τ α β * (2 * π / N) ^ 2 / 8 ≤ γ

lemma Half.le {N n : ℕ} {c : ℕ → ℝ} {τ α β γ : ℝ} (h : Half N n c τ α β γ) (hN : 0 < N) {z : ℂ} (hz : Ell τ z) :
    α * (chebC n c z).re + β * (chebC n c z).im ≤ γ := by
  have bdry : ∀ θ, edge n c τ α β θ ≤ γ := fun θ => by
    --> θ : ℝ  ⊢ edge n c τ α β θ ≤ γ
    have per : Function.Periodic (edge n c τ α β) (2 * π) := fun θ => by simp [edge, mul_add]
    obtain ⟨x, hx, e⟩ := per.exists_mem_Ico₀ two_pi_pos θ
    --> x : ℝ;  hx : x ∈ Ico 0 (2 * π);  e : edge n c τ α β θ = edge n c τ α β x
    obtain ⟨i, hi, hx⟩ := find_cell (fun i => i * (2 * π / N)) (x := x) N (by simpa using hx.1) (hx.2.trans_eq (by field_simp))
    --> i : ℕ;  hi : i < N;  hx : x ∈ Icc (↑i * (2 * π / ↑N)) (↑(i + 1) * (2 * π / ↑N))
    have a := h i (by omega); have b := h (i + 1) (by omega)
    --> a : edge n c τ α β (↑i * (2 * π / ↑N)) + bend n c τ α β * (2 * π / ↑N) ^ 2 / 8 ≤ γ
    --> b : edge n c τ α β (↑(i + 1) * (2 * π / ↑N)) + bend n c τ α β * (2 * π / ↑N) ^ 2 / 8 ≤ γ
    simp only [Nat.cast_succ, add_mul _ _ (2 * π / N), one_mul] at b hx
    --> b : edge n c τ α β (↑i * (2 * π / ↑N) + 2 * π / ↑N) + bend n c τ α β * (2 * π / ↑N) ^ 2 / 8 ≤ γ
    --> hx : x ∈ Icc (↑i * (2 * π / ↑N)) (↑i * (2 * π / ↑N) + 2 * π / ↑N)
    have K0 : 0 ≤ bend n c τ α β := by unfold bend; /-> ⊢ 0 ≤ ∑ k ∈ Finset.range n, |c k * ↑k ^ 2| * (|α * cosh (↑k * τ)| + |β * sinh (↑k * τ)|) -/ positivity
    generalize i * (2 * π / N) = l at a b hx
    --> l : ℝ;  a : edge n c τ α β l + bend n c τ α β * (2 * π / ↑N) ^ 2 / 8 ≤ γ
    --> b : edge n c τ α β (l + 2 * π / ↑N) + bend n c τ α β * (2 * π / ↑N) ^ 2 / 8 ≤ γ
    --> hx : x ∈ Icc l (l + 2 * π / ↑N)
    generalize 2 * π / N = s at a b hx
    --> s : ℝ;  a : edge n c τ α β l + bend n c τ α β * s ^ 2 / 8 ≤ γ
    --> b : edge n c τ α β (l + s) + bend n c τ α β * s ^ 2 / 8 ≤ γ;  hx : x ∈ Icc l (l + s)
    have d1 : ∀ x, HasDerivAt (fun x => edge n c τ α β x + bend n c τ α β / 2 * (x - l - s / 2) ^ 2)
        (∑ k ∈ Finset.range n, -(c k * k) * (α * cosh (k * τ) * sin (k * x) + β * sinh (k * τ) * cos (k * x)) + bend n c τ α β * (x - l - s / 2)) x :=
      fun x => (HasDerivAt.fun_sum fun k _ => by diff; ring).fun_add (by diff; push_cast; /-> hx✝ : x✝ ∈ Ico 0 (2 * π);  e : edge n c τ α β θ = edge n c τ α β x✝;  hx : x✝ ∈ Icc l (l + s)  ⊢ 0 * (x - l - s / 2) ^ 2 + bend n c τ α β / 2 * (2 * (x - l - s / 2) ^ 1 * (1 + 0 + 0)) = bend n c τ α β * (x - l - s / 2) -/ ring)
    have d2 : ∀ x, HasDerivAt (fun x => ∑ k ∈ Finset.range n, -(c k * k) * (α * cosh (k * τ) * sin (k * x) + β * sinh (k * τ) * cos (k * x)) + bend n c τ α β * (x - l - s / 2))
        (∑ k ∈ Finset.range n, c k * k ^ 2 * (α * cosh (k * τ) * -cos (k * x) + β * sinh (k * τ) * sin (k * x)) + bend n c τ α β) x :=
      fun x => (HasDerivAt.fun_sum fun k _ => by diff; ring).fun_add (by diff; /-> hx✝ : x✝ ∈ Ico 0 (2 * π);  e : edge n c τ α β θ = edge n c τ α β x✝;  hx : x✝ ∈ Icc l (l + s)  ⊢ 0 * (x - l - s / 2) + bend n c τ α β * (1 + 0 + 0) = bend n c τ α β -/ ring)
    have cv := convexOn_of_hasDerivWithinAt2_nonneg convex_univ (fun x _ => (d1 x).continuousAt.continuousWithinAt)
      (fun x _ => (d1 x).hasDerivWithinAt) (fun x _ => (d2 x).hasDerivWithinAt) fun x _ => by
        --> hx✝ : x✝¹ ∈ Ico 0 (2 * π);  e : edge n c τ α β θ = edge n c τ α β x✝¹;  hx : x✝¹ ∈ Icc l (l + s)
        --> x✝ : x ∈ interior univ
        --> ⊢ 0 ≤ ∑ k ∈ Finset.range n, c k * ↑k ^ 2 * (α * cosh (↑k * τ) * -cos (↑k * x) + β * sinh (↑k * τ) * sin (↑k * x)) + bend n c τ α β
        rw [bend, ← Finset.sum_add_distrib]
        --> ⊢ 0 ≤ ∑ x_1 ∈ Finset.range n, (c x_1 * ↑x_1 ^ 2 * (α * cosh (↑x_1 * τ) * -cos (↑x_1 * x) + β * sinh (↑x_1 * τ) * sin (↑x_1 * x)) + |c x_1 * ↑x_1 ^ 2| * (|α * cosh (↑x_1 * τ)| + |β * sinh (↑x_1 * τ)|))
        refine Finset.sum_nonneg fun k _ => neg_le_iff_add_nonneg.1 (neg_le_of_abs_le (abs_mul_le le_rfl ((abs_add_le _ _).trans (add_le_add ?_ ?_)))) <;>
          exact (abs_mul_le le_rfl (by simp [abs_cos_le_one, abs_sin_le_one])).trans_eq (mul_one _)
    --> cv : ConvexOn ℝ univ fun x => edge n c τ α β x + bend n c τ α β / 2 * (x - l - s / 2) ^ 2
    rcases le_max_iff.1 (cv.le_max_of_mem_Icc trivial trivial hx) with k | k <;> linarith [mul_nonneg K0 (sq_nonneg (x - l - s / 2))]
  obtain ⟨w, hw, rfl⟩ := hz
  --> w : ℂ;  hw : |w.im| ≤ τ
  --> ⊢ α * (chebC n c (Complex.cos w)).re + β * (chebC n c (Complex.cos w)).im ≤ γ
  have e : ∀ w : ℂ, ((α - β * Complex.I) * chebC n c (Complex.cos w)).re = edge n c w.im α β w.re := fun w => by
    --> hw : |w✝.im| ≤ τ  ⊢ ((↑α - ↑β * Complex.I) * chebC n c (Complex.cos w)).re = edge n c w.im α β w.re
    simp only [chebC, Finset.mul_sum, Complex.re_sum]
    --> ⊢ ∑ i ∈ Finset.range n, ((↑α - ↑β * Complex.I) * (↑(c i) * Polynomial.eval (Complex.cos w) (Polynomial.Chebyshev.T ℂ ↑i))).re = edge n c w.im α β w.re
    exact Finset.sum_congr rfl fun k _ => by simp [cos_parts]; /-> k : ℕ;  x✝ : k ∈ Finset.range n  ⊢ α * (c k * (cosh (↑k * w.im) * cos (↑k * w.re))) - β * (c k * (sinh (↑k * w.im) * sin (↑k * w.re))) = c k * (α * cosh (↑k * w.im) * cos (↑k * w.re) - β * sinh (↑k * w.im) * sin (↑k * w.re)) -/ ring
  have := PhragmenLindelof.horizontal_strip (f := fun w => Complex.exp ((α - β * Complex.I) * chebC n c (Complex.cos w))) (a := -τ) (b := τ) (C := exp γ) (z := w)
    (Differentiable.diffContOnCl (by fun_prop)) ⟨π / (τ - -τ) - 1, by simp, 0, .of_bound (exp (‖(α - β * Complex.I : ℂ)‖ * nrm n c τ))
      (eventually_inf_principal.2 (.of_forall fun w hw => ?_))⟩ (fun w hw => ?_) (fun w hw => ?_) (abs_le.1 hw).1 (abs_le.1 hw).2
  --> this : ‖Complex.exp ((↑α - ↑β * Complex.I) * chebC n c (Complex.cos w))‖ ≤ rexp γ
  · simpa [Complex.norm_exp] using this
  --> hw✝ : |w✝.im| ≤ τ;  hw : w ∈ Complex.im ⁻¹' Ioo (-τ) τ
  --> ⊢ ‖Complex.exp ((↑α - ↑β * Complex.I) * chebC n c (Complex.cos w))‖ ≤ rexp (‖↑α - ↑β * Complex.I‖ * nrm n c τ) * ‖rexp (0 * rexp ((π / (τ - -τ) - 1) * |w.re|))‖
  all_goals simp only [Complex.norm_exp, zero_mul, exp_zero, norm_one, mul_one, exp_le_exp]
  --> ⊢ ((↑α - ↑β * Complex.I) * chebC n c (Complex.cos w)).re ≤ ‖↑α - ↑β * Complex.I‖ * nrm n c τ
  · exact (Complex.re_le_norm _).trans (norm_mul_le_of_le le_rfl (chebC_le n c ⟨w, (abs_lt.2 hw).le, rfl⟩))
  --> hw : w.im = -τ  ⊢ ((↑α - ↑β * Complex.I) * chebC n c (Complex.cos w)).re ≤ γ
  · rw [e, hw]; /-> ⊢ edge n c (-τ) α β w.re ≤ γ -/ simpa [edge] using bdry (-w.re)
  --> hw : w.im = τ  ⊢ ((↑α - ↑β * Complex.I) * chebC n c (Complex.cos w)).re ≤ γ
  · rw [e, hw]; /-> ⊢ edge n c τ α β w.re ≤ γ -/ exact bdry _

/-- On the ellipse, `t` lies in a strip with a pointed end, and `t'` stays away from 0. -/
structure Strip (d : ℕ) (p : ℕ → ℝ) (τ H σ δ : ℝ) : Prop where
  H0 : 0 ≤ H
  H1 : H < π / 2
  δ0 : 0 < δ
  im : ∀ z, Ell τ z → |(chebC d p z).im| ≤ H
  wedge : ∀ z, Ell τ z → |(chebC d p z).im| ≤ π / 2 + (chebC d p z).re
  slope : ∀ z, Ell τ z → (chebC d (der d p) z).re ≤ -δ
  σ0 : 0 < σ
  near : ∀ z, Ell τ z → cosh (chebC d p z).re * σ ≤ ‖Complex.cosh (chebC d p z)‖

variable {d : ℕ} {p : ℕ → ℝ} {τ H σ δ : ℝ}

lemma cos_le_of_abs {y H : ℝ} (h : |y| ≤ H) (k : H ≤ π) : cos H ≤ cos y := cos_abs y ▸ cos_le_cos_of_nonneg_of_le_pi (abs_nonneg y) k h

lemma near_of {N : ℕ} {k W c : ℝ} (hN : 0 < N) (k0 : 0 ≤ k) (h1 : W + k * c ≤ π) (h2 : σ ≤ cos (W + k * c)) (h3 : σ * cosh c ≤ sinh c)
    (a : Half N d p τ (-k) 1 W) (b : Half N d p τ (-k) (-1) W) (z : ℂ) (hz : Ell τ z) : cosh (chebC d p z).re * σ ≤ ‖Complex.cosh (chebC d p z)‖ := by
  have a := a.le hN hz; have b := b.le hN hz
  --> a : -k * (chebC d p z).re + 1 * (chebC d p z).im ≤ W
  --> b : -k * (chebC d p z).re + -1 * (chebC d p z).im ≤ W
  generalize chebC d p z = t at *
  --> t : ℂ;  a : -k * t.re + 1 * t.im ≤ W;  b : -k * t.re + -1 * t.im ≤ W
  --> ⊢ cosh t.re * σ ≤ ‖Complex.cosh t‖
  have := cosh_pos t.re
  --> this : 0 < cosh t.re
  rcases le_total t.re c with h | h
  --> h : t.re ≤ c
  · refine le_trans ?_ (Complex.re_le_norm _)
    --> ⊢ cosh t.re * σ ≤ (Complex.cosh t).re
    have := mul_le_mul_of_nonneg_left h k0
    --> this : k * t.re ≤ k * c
    rw [(cosh_parts t).1]; gcongr
    --> ⊢ σ ≤ cos t.im
    exact h2.trans (cos_le_of_abs (abs_le.2 ⟨by linarith, by linarith⟩) h1)
  --> h : c ≤ t.re
  · have s := sinh_nonneg_iff.2 (sub_nonneg.2 h)
    --> s : 0 ≤ sinh (t.re - c)
    rw [sinh_sub] at s
    --> s : 0 ≤ sinh t.re * cosh c - cosh t.re * sinh c
    refine le_trans (b := sinh t.re) (le_of_mul_le_mul_right (by linear_combination s + cosh t.re * h3) (cosh_pos c)) ?_
    --> ⊢ sinh t.re ≤ ‖Complex.cosh t‖
    exact le_of_sq_le_sq (by linarith [cosh_norm t, sq_nonneg (cos t.im)]) (norm_nonneg _)

lemma strip_of {N : ℕ} (hN : 0 < N) (H0 : 0 ≤ H) (H1 : H < π / 2) (δ0 : 0 < δ) (a : Half N d p τ 0 1 H) (b : Half N d p τ 0 (-1) H)
    (c : Half N d p τ (-1) 1 (π / 2)) (e : Half N d p τ (-1) (-1) (π / 2)) (f : Half N d (der d p) τ 1 0 (-δ)) (σ0 : 0 < σ)
    (near : ∀ z, Ell τ z → cosh (chebC d p z).re * σ ≤ ‖Complex.cosh (chebC d p z)‖) : Strip d p τ H σ δ :=
  ⟨H0, H1, δ0, fun z hz => abs_le.2 ⟨by linarith [b.le hN hz], by linarith [a.le hN hz]⟩,
    fun z hz => abs_le.2 ⟨by linarith [e.le hN hz], by linarith [c.le hN hz]⟩, fun z hz => by linarith [f.le hN hz], σ0, near⟩

lemma Strip.cos_pos (s : Strip d p τ H σ δ) : 0 < cos H := cos_pos_of_mem_Ioo ⟨by linarith [s.H0, pi_pos], s.H1⟩
lemma Strip.cos_le (s : Strip d p τ H σ δ) {z : ℂ} (hz : Ell τ z) : cos H ≤ cos (chebC d p z).im := cos_le_of_abs (s.im z hz) (by linarith [s.H1, pi_pos])

lemma an_div {F G : ℂ → ℂ} {f : ℝ → ℝ} {M : ℝ} (hF : Differentiable ℂ F) (hG : Differentiable ℂ G) (e : ∀ x : ℝ, F x / G x = f x)
    (h : ∀ z, Ell τ z → ∃ a b, 0 < b ∧ b ≤ ‖G z‖ ∧ ‖F z‖ ≤ a ∧ a / b = M) : An τ f M := by
  refine ⟨fun z => F z / G z, fun z hz => ?_, fun x _ => e x⟩
  --> z : ℂ;  hz : Ell τ z  ⊢ DifferentiableAt ℂ (fun z => F z / G z) z ∧ ‖(fun z => F z / G z) z‖ ≤ M
  obtain ⟨a, b, b0, hb, ha, rfl⟩ := h z hz
  --> a b : ℝ;  b0 : 0 < b;  hb : b ≤ ‖G z‖;  ha : ‖F z‖ ≤ a
  --> h : ∀ (z : ℂ), Ell τ z → ∃ a_2 b_1, 0 < b_1 ∧ b_1 ≤ ‖G z‖ ∧ ‖F z‖ ≤ a_2 ∧ a_2 / b_1 = a / b
  --> ⊢ DifferentiableAt ℂ (fun z => F z / G z) z ∧ ‖(fun z => F z / G z) z‖ ≤ a / b
  exact ⟨(hF z).div (hG z) (norm_pos_iff.1 (b0.trans_le hb)), norm_div (F z) _ ▸ div_le_div₀ ((norm_nonneg _).trans ha) ha b0 hb⟩

lemma Strip.over_cosh (s : Strip d p τ H σ δ) {F : ℂ → ℂ} {f : ℝ → ℝ} (hF : Differentiable ℂ F) (e : ∀ x : ℝ, F x / Complex.cosh (chebC d p x) = f x)
    (h : ∀ z, ‖F z‖ ≤ cosh (chebC d p z).re) : An τ f σ⁻¹ :=
  an_div (G := fun z => Complex.cosh (chebC d p z)) hF (by fun_prop) e fun z hz => ⟨_, _, mul_pos (cosh_pos _) s.σ0, s.near z hz, h z,
    div_mul_cancel_left₀ (cosh_pos _).ne' _⟩

lemma Strip.sech (s : Strip d p τ H σ δ) : An τ (fun x => (cosh (cheb d p x))⁻¹) σ⁻¹ :=
  s.over_cosh (F := fun _ => 1) (by fun_prop) (by simp [chebC_real]) fun z => by simp [one_le_cosh]
lemma Strip.tanh (s : Strip d p τ H σ δ) : An τ (fun x => sinh (cheb d p x) / cosh (cheb d p x)) σ⁻¹ :=
  s.over_cosh (F := fun z => Complex.sinh (chebC d p z)) (by fun_prop) (by simp [chebC_real]) fun _ => sinh_norm _
lemma Strip.inv (s : Strip d p τ H σ δ) : An τ (fun x => (cheb d (der d p) x)⁻¹) δ⁻¹ :=
  an_div (F := fun _ => 1) (by fun_prop) (chebC_diff d (der d p)) (by simp [chebC_real]) fun z hz =>
    ⟨1, δ, s.δ0, by linarith [s.slope z hz, (abs_le.1 (Complex.abs_re_le_norm (chebC d (der d p) z))).1], by simp, by simp⟩

lemma cosh_re_le {z : ℂ} (hz : Ell τ z) : cosh (chebC d p z).re ≤ cosh (nrm d p τ) :=
  cosh_le_cosh.2 (((Complex.abs_re_le_norm _).trans (chebC_le d p hz)).trans (le_abs_self _))
lemma sinh_an : An τ (fun x => sinh (cheb d p x)) (cosh (nrm d p τ)) :=
  ⟨fun z => Complex.sinh (chebC d p z), fun z hz => ⟨by fun_prop, (sinh_norm _).trans (cosh_re_le hz)⟩, fun x _ => by simp [chebC_real]⟩
lemma cosh_an : An τ (fun x => cosh (cheb d p x)) (cosh (nrm d p τ)) :=
  ⟨fun z => Complex.cosh (chebC d p z), fun z hz => ⟨by fun_prop, (cosh_norm_le _).trans (cosh_re_le hz)⟩, fun x _ => by simp [chebC_real]⟩

lemma cosh_mul_cos {x : ℝ} (h0 : 0 ≤ x) (h1 : x ≤ π) : cosh x * cos x ≤ 1 := by
  have a : ∀ y ∈ Ioo 0 x, sinh y * cos y - cosh y * sin y ≤ 0 := fun y hy => by
    --> y : ℝ;  hy : y ∈ Ioo 0 x  ⊢ sinh y * cos y - cosh y * sin y ≤ 0
    simpa using ftc_le (F := fun y => sinh y * cos y - cosh y * sin y) (F' := fun y => -(2 * (sinh y * sin y))) (g := fun _ => 0) hy.1.le
      (fun y => by diff; ring) (by fun_prop) fun z hz => by
        --> z : ℝ;  hz : z ∈ Ioo 0 y  ⊢ -(2 * (sinh z * sin z)) ≤ 0
        linarith [mul_pos (sinh_pos_iff.2 hz.1) (sin_pos_of_pos_of_lt_pi hz.1 (by linarith [hz.2, hy.2]))]
  simpa using ftc_le (F := fun y => cosh y * cos y) (g := fun _ => 0) h0 (fun y => by diff; ring) (by fun_prop) a

/-- The image of the ellipse avoids the poles of the potential. -/
lemma Strip.pot (s : Strip d p τ H σ δ) {a c ζ v : ℝ} (a0 : 0 < a) (c0 : 0 < c) (ζ0 : 0 < ζ) (h1 : a * cosh c ≤ π) (h2 : ζ ≤ cos (a * cosh c))
    (h3 : ζ ≤ a * (c * cos H)) (hv : 0 ≤ v) :
    An τ (fun x => (a * sinh (cheb d p x) + v) * (depth / cosh (a * sinh (cheb d p x) + v) ^ 2)) (depth * (1 + (cos H)⁻¹ + a * cosh c / ζ) / ζ) := by
  have cp := s.cos_pos
  --> cp : 0 < cos H
  have key : ∀ z, Ell τ z → ∀ w : ℂ, w = a * Complex.sinh (chebC d p z) + v → ζ ≤ ‖Complex.cosh w‖ ∧ |w.im| ≤ a * cosh c + |w.re| * (cos H)⁻¹ := by
    intro z hz w e
    --> z : ℂ;  hz : Ell τ z;  w : ℂ;  e : w = ↑a * Complex.sinh (chebC d p z) + ↑v
    have wd := s.wedge z hz
    --> wd : |(chebC d p z).im| ≤ π / 2 + (chebC d p z).re
    have cl := s.cos_le hz
    --> cl : cos H ≤ cos (chebC d p z).im
    have er := congrArg Complex.re e; have ei := congrArg Complex.im e
    --> er : w.re = (↑a * Complex.sinh (chebC d p z) + ↑v).re
    --> ei : w.im = (↑a * Complex.sinh (chebC d p z) + ↑v).im
    simp only [Complex.add_re, Complex.add_im, Complex.re_ofReal_mul, Complex.im_ofReal_mul, sinh_parts, Complex.ofReal_re, Complex.ofReal_im, add_zero] at er ei
    --> er : w.re = a * (sinh (chebC d p z).re * cos (chebC d p z).im) + v
    --> ei : w.im = a * (cosh (chebC d p z).re * sin (chebC d p z).im)
    generalize (chebC d p z).re = x, (chebC d p z).im = y at *
    --> x y : ℝ;  wd : |y| ≤ π / 2 + x;  cl : cos H ≤ cos y;  er : w.re = a * (sinh x * cos y) + v
    --> ei : w.im = a * (cosh x * sin y)
    rw [← sq_le_sq₀ ζ0.le (norm_nonneg _), cosh_norm]
    --> ⊢ ζ ^ 2 ≤ sinh w.re ^ 2 + cos w.im ^ 2 ∧ |w.im| ≤ a * cosh c + |w.re| * (cos H)⁻¹
    rcases le_total c x with h | h
    --> h : c ≤ x
    · have := h.trans (self_le_sinh_iff.2 (c0.le.trans h))
      --> this : c ≤ sinh x
      have := c0.trans_le this
      --> this : 0 < sinh x
      have k : ζ ≤ a * (sinh x * cos y) + v := le_add_of_le_of_nonneg (h3.trans (by gcongr)) hv
      rw [← er] at k
      --> k : ζ ≤ w.re
      refine ⟨le_add_of_le_of_nonneg (pow_le_pow_left₀ ζ0.le (k.trans (self_le_sinh_iff.2 (ζ0.le.trans k))) 2) (sq_nonneg _), ?_⟩
      --> ⊢ |w.im| ≤ a * cosh c + |w.re| * (cos H)⁻¹
      have b : cosh x - sinh x ≤ 1 := by simpa using c0.le.trans h
      have r : a * sinh x ≤ |w.re| * (cos H)⁻¹ := by rw [le_mul_inv_iff₀ cp]; /-> ⊢ a * sinh x * cos H ≤ |w.re| -/ linear_combination le_abs_self w.re - er + hv + a * sinh x * cl
      rw [ei]
      --> ⊢ |a * (cosh x * sin y)| ≤ a * cosh c + |w.re| * (cos H)⁻¹
      linear_combination abs_mul_le (abs_of_pos a0).le (abs_mul_le (abs_of_pos (cosh_pos x)).le (abs_sin_le_one y)) + r + a * (b + one_le_cosh c)
    --> h : x ≤ c
    suffices h : |w.im| ≤ a * cosh c from
      ⟨le_add_of_nonneg_of_le (sq_nonneg _) (pow_le_pow_left₀ ζ0.le (h2.trans (cos_le_of_abs h h1)) 2), le_add_of_le_of_nonneg h (by positivity)⟩
    --> ⊢ |w.im| ≤ a * cosh c
    refine ei ▸ abs_mul_le (abs_of_pos a0).le ?_
    --> ⊢ |cosh x * sin y| ≤ cosh c
    rcases le_total 0 x with k | k
    --> k : 0 ≤ x
    · exact (abs_mul_le (abs_of_pos (cosh_pos x)).le (abs_sin_le_one y)).trans (by rwa [mul_one, cosh_le_cosh, abs_of_nonneg k, abs_of_pos c0])
    --> k : x ≤ 0
    have y0 := abs_nonneg y
    --> y0 : 0 ≤ |y|
    have := cosh_mul_cos (neg_nonneg.2 k) (by linarith [pi_pos])
    --> this : cosh (-x) * cos (-x) ≤ 1
    rw [cosh_neg, cos_neg] at this
    --> this : cosh x * cos x ≤ 1
    refine ((abs_mul_le (abs_of_pos (cosh_pos x)).le ?_).trans this).trans (one_le_cosh c)
    --> ⊢ |sin y| ≤ cos x
    rw [abs_sin_eq_sin_abs_of_abs_le_pi (by linarith [pi_pos]), ← sin_add_pi_div_two]
    --> ⊢ sin |y| ≤ sin (x + π / 2)
    exact sin_le_sin_of_le_of_le_pi_div_two (by linarith [pi_pos]) (by linarith) (by linarith)
  refine an_div (F := fun z => (a * Complex.sinh (chebC d p z) + v) * depth) (G := fun z => Complex.cosh (a * Complex.sinh (chebC d p z) + v) ^ 2)
    (by fun_prop) (by fun_prop) (by simp [chebC_real, mul_div_assoc]) fun z hz => ?_
  --> z : ℂ;  hz : Ell τ z
  --> ⊢ ∃ a_1 b, 0 < b ∧ b ≤ ‖Complex.cosh (↑a * Complex.sinh (chebC d p z) + ↑v) ^ 2‖ ∧ ‖(↑a * Complex.sinh (chebC d p z) + ↑v) * ↑depth‖ ≤ a_1 ∧ a_1 / b = … / ζ
  obtain ⟨lo, im⟩ := key z hz _ rfl
  --> lo : ζ ≤ ‖Complex.cosh (↑a * Complex.sinh (chebC d p z) + ↑v)‖
  --> im : |(↑a * Complex.sinh (chebC d p z) + ↑v).im| ≤ a * cosh c + |(↑a * Complex.sinh (chebC d p z) + ↑v).re| * (cos H)⁻¹
  generalize a * Complex.sinh (chebC d p z) + v = w at lo im
  --> w : ℂ;  lo : ζ ≤ ‖Complex.cosh w‖;  im : |w.im| ≤ a * cosh c + |w.re| * (cos H)⁻¹
  --> ⊢ ∃ a_1 b, 0 < b ∧ b ≤ ‖Complex.cosh w ^ 2‖ ∧ ‖w * ↑depth‖ ≤ a_1 ∧ …
  have N0 := ζ0.trans_le lo
  --> N0 : 0 < ‖Complex.cosh w‖
  have re : |w.re| ≤ ‖Complex.cosh w‖ := (self_le_sinh_iff.2 (abs_nonneg _)).trans
    (le_of_sq_le_sq (by rw [← abs_sinh, sq_abs]; linarith [cosh_norm w, sq_nonneg (cos w.im)]) N0.le)
  refine ⟨‖Complex.cosh w‖ * (1 + (cos H)⁻¹ + a * cosh c / ζ) * depth, ‖Complex.cosh w‖ * ζ, by positivity, by rw [norm_pow, sq]; /-> ⊢ ‖Complex.cosh w‖ * ζ ≤ ‖Complex.cosh w‖ * ‖Complex.cosh w‖ -/ gcongr,
    norm_mul_le_of_le ?_ (by simp [abs_of_pos depth_pos]), by field_simp⟩
  --> ⊢ ‖w‖ ≤ ‖Complex.cosh w‖ * (1 + (cos H)⁻¹ + a * cosh c / ζ)
  linear_combination Complex.norm_le_abs_re_add_abs_im w + im + (1 + (cos H)⁻¹) * re + a * cosh c * (one_le_div ζ0).2 lo

def twoSided (m : ℕ) (b : ℕ → ℝ) (j : ℕ) : ℝ := if j < m then (if j = 0 then 2 * b j else b j) else 0
/-- The Chebyshev coefficients of a product. -/
def mulc (n m : ℕ) (a b : ℕ → ℝ) (k : ℕ) : ℝ :=
  (∑ i ∈ Finset.range n, a i * (twoSided m b (k + i) + twoSided m b (k - i + (i - k)))) / if k = 0 then 4 else 2

lemma cheb_mul {n m L : ℕ} (h : n + m ≤ L) (a b : ℕ → ℝ) (x : ℝ) : cheb L (mulc n m a b) x = cheb n a x * cheb m b x := by
  have two : ∀ l, twoSided m b l = ∑ j ∈ Finset.range m, b j * if l = j then (if j = 0 then 2 else 1) else 0 := fun l => by
    --> l : ℕ  ⊢ twoSided m b l = ∑ j ∈ Finset.range m, b j * if l = j then if j = 0 then 2 else 1 else 0
    simp only [mul_ite (P := l = _), mul_zero, Finset.sum_ite_eq, Finset.mem_range, twoSided]; /-> ⊢ (if l < m then if l = 0 then 2 * b l else b l else 0) = if l < m then if l = 0 then b l * 2 else b l * 1 else 0 -/ split_ifs <;> ring
  have TT : ∀ i j : ℕ, Tn i x * Tn j x = ∑ k ∈ {i + j}, Tn k x / 2 + ∑ k ∈ {i - j + (j - i)}, Tn k x / 2 := fun i j => by
    --> i j : ℕ  ⊢ Tn i x * Tn j x = ∑ k ∈ {i + j}, Tn k x / 2 + ∑ k ∈ {i - j + (j - i)}, Tn k x / 2
    have := congrArg (Polynomial.eval x) (Polynomial.Chebyshev.T_mul_T ℝ i j)
    --> this : Polynomial.eval x (2 * Polynomial.Chebyshev.T ℝ ↑i * Polynomial.Chebyshev.T ℝ ↑j) = Polynomial.eval x (Polynomial.Chebyshev.T ℝ (↑i + ↑j) + Polynomial.Chebyshev.T ℝ (↑i - ↑j))
    rw [← Polynomial.Chebyshev.T_natAbs ℝ (i - j), show ((i : ℤ) - j).natAbs = i - j + (j - i) by omega] at this
    --> this : … = Polynomial.eval x (Polynomial.Chebyshev.T ℝ (↑i + ↑j) + Polynomial.Chebyshev.T ℝ ↑(i - j + (j - i)))
    simp only [Polynomial.eval_mul, Polynomial.eval_add, Polynomial.eval_ofNat] at this
    --> this : 2 * Polynomial.eval x (Polynomial.Chebyshev.T ℝ ↑i) * Polynomial.eval x (Polynomial.Chebyshev.T ℝ ↑j) = Polynomial.eval x (Polynomial.Chebyshev.T ℝ (↑i + ↑j)) + Polynomial.eval x (Polynomial.Chebyshev.T ℝ ↑(i - j + (j - i)))
    simp only [Finset.sum_singleton, Tn, Nat.cast_add] at this ⊢; /-> this : … = … + Polynomial.eval x (Polynomial.Chebyshev.T ℝ (↑(i - j) + ↑(j - i)))  ⊢ Polynomial.eval x (Polynomial.Chebyshev.T ℝ ↑i) * Polynomial.eval x (Polynomial.Chebyshev.T ℝ ↑j) = Polynomial.eval x (Polynomial.Chebyshev.T ℝ (↑i + ↑j)) / 2 + Polynomial.eval x (Polynomial.Chebyshev.T ℝ (↑(i - j) + ↑(j - i))) / 2 -/ linarith
  unfold cheb
  --> ⊢ ∑ k ∈ Finset.range L, mulc n m a b k * Tn k x = (∑ k ∈ Finset.range n, a k * Tn k x) * ∑ k ∈ Finset.range m, b k * Tn k x
  rw [Finset.sum_mul_sum]
  --> ⊢ … = ∑ i ∈ Finset.range n, ∑ j ∈ Finset.range m, a i * Tn i x * (b j * Tn j x)
  simp only [mulc, two, ← Finset.sum_add_distrib, Finset.mul_sum, Finset.sum_div, Finset.sum_mul]
  --> ⊢ ∑ x_1 ∈ Finset.range L, ∑ x_2 ∈ Finset.range n, ∑ i ∈ Finset.range m, (a x_2 * ((b i * if x_1 + x_2 = i then if i = 0 then 2 else 1 else 0) + b i * if x_1 - x_2 + (x_2 - x_1) = i then if i = 0 then 2 else 1 else 0) / if x_1 = 0 then 4 else 2) * Tn x_1 x = …
  rw [Finset.sum_comm]
  --> ⊢ ∑ y ∈ Finset.range n, ∑ x_1 ∈ Finset.range L, ∑ i ∈ Finset.range m, (a y * ((b i * if x_1 + y = i then if i = 0 then 2 else 1 else 0) + b i * if x_1 - y + (y - x_1) = i then if i = 0 then 2 else 1 else 0) / if x_1 = 0 then 4 else 2) * Tn x_1 x = …
  refine Finset.sum_congr rfl fun i hi => ?_
  --> i : ℕ;  hi : i ∈ Finset.range n
  --> ⊢ ∑ x_1 ∈ Finset.range L, ∑ i_1 ∈ Finset.range m, (a i * ((b i_1 * if x_1 + i = i_1 then if i_1 = 0 then 2 else 1 else 0) + b i_1 * if x_1 - i + (i - x_1) = i_1 then if i_1 = 0 then 2 else 1 else 0) / if x_1 = 0 then 4 else 2) * Tn x_1 x = …
  rw [Finset.sum_comm]
  --> ⊢ ∑ y ∈ Finset.range m, ∑ x_1 ∈ Finset.range L, (a i * ((b y * if x_1 + i = y then if y = 0 then 2 else 1 else 0) + b y * if x_1 - i + (i - x_1) = y then if y = 0 then 2 else 1 else 0) / if x_1 = 0 then 4 else 2) * Tn x_1 x = …
  refine Finset.sum_congr rfl fun j hj => ?_
  --> j : ℕ;  hj : j ∈ Finset.range m
  --> ⊢ ∑ x_1 ∈ Finset.range L, (a i * ((b j * if x_1 + i = j then if j = 0 then 2 else 1 else 0) + b j * if x_1 - i + (i - x_1) = j then if j = 0 then 2 else 1 else 0) / if x_1 = 0 then 4 else 2) * Tn x_1 x = a i * Tn i x * (b j * Tn j x)
  rw [Finset.mem_range] at hi hj
  --> hi : i < n;  hj : j < m
  have one : ∀ l < L, ∑ k ∈ {l}, Tn k x / 2 = ∑ k ∈ Finset.range L, if l = k then Tn k x / 2 else 0 := fun l hl => by simp [hl]
  rw [mul_mul_mul_comm, TT, one _ (by omega), one _ (by omega), ← Finset.sum_add_distrib, Finset.mul_sum]
  --> ⊢ … = ∑ i_1 ∈ Finset.range L, a i * b j * ((if i + j = i_1 then Tn i_1 x / 2 else 0) + if i - j + (j - i) = i_1 then Tn i_1 x / 2 else 0)
  refine Finset.sum_congr rfl fun k _ => ?_
  --> k : ℕ;  x✝ : k ∈ Finset.range L
  --> ⊢ (a i * ((b j * if k + i = j then if j = 0 then 2 else 1 else 0) + b j * if k - i + (i - k) = j then if j = 0 then 2 else 1 else 0) / if k = 0 then 4 else 2) * Tn k x = a i * b j * ((if i + j = k then Tn k x / 2 else 0) + if i - j + (j - i) = k then Tn k x / 2 else 0)
  clear * -
  split_ifs <;> first | (exfalso; omega) | ring

def powc (d : ℕ) (p : ℕ → ℝ) : ℕ → ℕ → ℝ
  | 0 => fun k => if k = 0 then 1 else 0
  | N + 1 => mulc d (N * d + 1) p (powc d p N)

lemma cheb_pow (x : ℝ) (N : ℕ) : ∀ L, N * d < L → cheb L (powc d p N) x = cheb d p x ^ N := by
  induction N with
  --> ⊢ ∀ (L : ℕ), 0 * d < L → cheb L (powc d p 0) x = cheb d p x ^ 0
  | zero => intro L h; simp [cheb, powc, Tn]; /-> L : ℕ;  h : 0 * d < L  ⊢ ¬L = 0 -/ omega
  --> ih : ∀ (L : ℕ), N * d < L → cheb L (powc d p N) x = cheb d p x ^ N
  --> ⊢ ∀ (L : ℕ), (N + 1) * d < L → cheb L (powc d p (N + 1)) x = cheb d p x ^ (N + 1)
  | succ N ih => intro L h; /-> L : ℕ;  h : (N + 1) * d < L -/ rw [powc, cheb_mul (by linarith), ih _ (lt_add_one _), pow_succ']

def sinhc (d : ℕ) (p : ℕ → ℝ) (a : ℝ) (k : ℕ) : ℝ := ∑ N ∈ Finset.range 64, a * (1 - (-1) ^ N) / (2 * N.factorial) * powc d p N k
def sinhErr (d : ℕ) (p : ℕ → ℝ) (a τ : ℝ) : ℝ :=
  a * (nrm d p τ ^ 64 / Nat.factorial 64 * 2) + nrm (56 + 64 * d) (fun k => if k < 56 then 0 else sinhc d p a k) τ

lemma sinh_approx {a : ℝ} (a0 : 0 < a) (h : nrm d p τ ≤ 32) : An τ (fun x => a * sinh (cheb d p x) - cheb 56 (sinhc d p a) x) (sinhErr d p a τ) := by
  have rem : ∀ s : ℝ, |s| = 1 → An τ (fun x => exp (s * cheb d p x) - ∑ N ∈ Finset.range 64, (s * cheb d p x) ^ N / N.factorial) (nrm d p τ ^ 64 / Nat.factorial 64 * 2) := by
    refine fun s hs => ⟨fun z => Complex.exp (s * chebC d p z) - ∑ N ∈ Finset.range 64, (s * chebC d p z) ^ N / N.factorial, fun z hz => ⟨by fun_prop, ?_⟩, fun x _ => by simp [chebC_real]⟩
    --> s : ℝ;  hs : |s| = 1;  z : ℂ;  hz : Ell τ z
    --> ⊢ ‖(fun z => Complex.exp (↑s * chebC d p z) - ∑ N ∈ Finset.range 64, (↑s * chebC d p z) ^ N / ↑N.factorial) z‖ ≤ … * 2
    have : ‖s * chebC d p z‖ ≤ nrm d p τ := by simpa [hs] using chebC_le d p hz
    exact (Complex.exp_bound' (by rw [show (Nat.succ 64 : ℝ) = 65 by norm_num]; linarith)).trans (by gcongr)
  refine (((An.const (abs_of_pos (half_pos a0)).le).mul ((rem 1 abs_one).sub (rem (-1) (by simp)))).add
    (cheb_an (56 + 64 * d) (fun k => if k < 56 then 0 else sinhc d p a k) τ)).congr (fun x _ => ?_) (by unfold sinhErr; /-> ⊢ a / 2 * (nrm d p τ ^ 64 / ↑(Nat.factorial 64) * 2 + nrm d p τ ^ 64 / ↑(Nat.factorial 64) * 2) + nrm (56 + 64 * d) (fun k => if k < 56 then 0 else sinhc d p a k) τ ≤ a * (nrm d p τ ^ 64 / ↑(Nat.factorial 64) * 2) + nrm (56 + 64 * d) (fun k => if k < 56 then 0 else sinhc d p a k) τ -/ linarith)
  --> x : ℝ;  x✝ : x ∈ Icc (-1) 1
  --> ⊢ a / 2 * (rexp (1 * cheb d p x) - ∑ N ∈ Finset.range 64, (1 * cheb d p x) ^ N / ↑N.factorial - (rexp (-1 * cheb d p x) - ∑ N ∈ Finset.range 64, (-1 * cheb d p x) ^ N / ↑N.factorial)) + cheb (56 + 64 * d) (fun k => if k < 56 then 0 else sinhc d p a k) x = …
  have e1 : cheb (56 + 64 * d) (fun k => if k < 56 then 0 else sinhc d p a k) x = cheb (56 + 64 * d) (sinhc d p a) x - cheb 56 (sinhc d p a) x := by
    generalize 56 = l
    --> l : ℕ
    --> ⊢ cheb (l + 64 * d) (fun k => if k < l then 0 else sinhc d p a k) x = cheb (l + 64 * d) (sinhc d p a) x - cheb l (sinhc d p a) x
    simp only [cheb, Finset.sum_range_add]
    --> ⊢ ∑ x_1 ∈ Finset.range l, (if x_1 < l then 0 else sinhc d p a x_1) * Tn x_1 x + ∑ x_1 ∈ Finset.range (64 * d), (if l + x_1 < l then 0 else sinhc d p a (l + x_1)) * Tn (l + x_1) x = ∑ k ∈ Finset.range l, sinhc d p a k * Tn k x + ∑ x_1 ∈ Finset.range (64 * d), sinhc d p a (l + x_1) * Tn (l + x_1) x - ∑ k ∈ Finset.range l, sinhc d p a k * Tn k x
    rw [Finset.sum_eq_zero fun k hk => by simp [Finset.mem_range.1 hk]]; /-> ⊢ 0 + ∑ x_1 ∈ Finset.range (64 * d), (if l + x_1 < l then 0 else sinhc d p a (l + x_1)) * Tn (l + x_1) x = ∑ k ∈ Finset.range l, sinhc d p a k * Tn k x + ∑ x_1 ∈ Finset.range (64 * d), sinhc d p a (l + x_1) * Tn (l + x_1) x - ∑ k ∈ Finset.range l, sinhc d p a k * Tn k x -/ simp
  have e2 : cheb (56 + 64 * d) (sinhc d p a) x = a / 2 * (∑ N ∈ Finset.range 64, (1 * cheb d p x) ^ N / N.factorial - ∑ N ∈ Finset.range 64, (-1 * cheb d p x) ^ N / N.factorial) := by
    rw [← Finset.sum_sub_distrib, Finset.mul_sum, cheb]
    --> ⊢ ∑ k ∈ Finset.range (56 + 64 * d), sinhc d p a k * Tn k x = ∑ i ∈ Finset.range 64, a / 2 * ((1 * cheb d p x) ^ i / ↑i.factorial - (-1 * cheb d p x) ^ i / ↑i.factorial)
    simp only [sinhc, Finset.sum_mul]
    --> ⊢ ∑ k ∈ Finset.range (56 + 64 * d), ∑ i ∈ Finset.range 64, a * (1 - (-1) ^ i) / (2 * ↑i.factorial) * powc d p i k * Tn k x = …
    rw [Finset.sum_comm]
    --> ⊢ ∑ y ∈ Finset.range 64, ∑ x_1 ∈ Finset.range (56 + 64 * d), a * (1 - (-1) ^ y) / (2 * ↑y.factorial) * powc d p y x_1 * Tn x_1 x = …
    refine Finset.sum_congr rfl fun N hN => ?_
    --> N : ℕ;  hN : N ∈ Finset.range 64
    --> ⊢ ∑ x_1 ∈ Finset.range (56 + 64 * d), a * (1 - (-1) ^ N) / (2 * ↑N.factorial) * powc d p N x_1 * Tn x_1 x = a / 2 * ((1 * cheb d p x) ^ N / ↑N.factorial - (-1 * cheb d p x) ^ N / ↑N.factorial)
    simp only [mul_assoc (_ / _), ← Finset.mul_sum]
    --> ⊢ … * ∑ i ∈ Finset.range (56 + 64 * d), powc d p N i * Tn i x = …
    rw [← cheb, cheb_pow x N _ (by nlinarith [Finset.mem_range.1 hN])]; /-> ⊢ … * cheb d p x ^ N = … -/ ring
  rw [e1, e2, sinh_eq]; simp only [one_mul, neg_mul]; /-> ⊢ a / 2 * (rexp (cheb d p x) - ∑ x_1 ∈ Finset.range 64, cheb d p x ^ x_1 / ↑x_1.factorial - (rexp (-cheb d p x) - ∑ x_1 ∈ Finset.range 64, (-cheb d p x) ^ x_1 / ↑x_1.factorial)) + (a / 2 * (∑ x_1 ∈ Finset.range 64, cheb d p x ^ x_1 / ↑x_1.factorial - ∑ x_1 ∈ Finset.range 64, (-cheb d p x) ^ x_1 / ↑x_1.factorial) - cheb 56 (sinhc d p a) x) = a * ((rexp (cheb d p x) - rexp (-cheb d p x)) / 2) - cheb 56 (sinhc d p a) x -/ ring

end Efimov
end

/-! # The hyperangular bound from hyperspherical harmonics, with a Schur complement for the omitted ones -/
noncomputable section
namespace Efimov
open Set Real

abbrev Alg := C(ℝ × ℝ, ℝ)
def Av : Alg →ₗ[ℝ] ℝ := ⟨⟨fun f => av f, fun f g => av_add f.2 g.2⟩, fun c f => av_mul c f⟩
lemma Av_mono {f g : Alg} (h : ∀ p, f p ≤ g p) : Av f ≤ Av g := av_mono h f.2 g.2
lemma Av_sq (f : Alg) : 0 ≤ Av (f * f) := by simpa using Av_mono (f := 0) (g := f * f) fun p => mul_self_nonneg (f p)
lemma Av_one : Av 1 = 1 := av_const 1

def coord (α β : ℝ) : Alg := ⟨fun p => side 2 α β p - 1, by unfold side; /-> ⊢ Continuous fun p => 2 / 2 * (1 + cos p.1 * (α * cos p.2 + β * sin p.2)) - 1 -/ fun_prop⟩
def zx : Alg := coord (-1 / 2) (√3 / 2)
def zy : Alg := coord (-1 / 2) (-√3 / 2)
def mon (a b : ℕ) : Alg := zx ^ a * zy ^ b
def Pol (n : ℕ) : Submodule ℝ Alg := .span ℝ ((fun e : ℕ × ℕ => mon e.1 e.2) '' {e | e.1 + e.2 < n})
lemma mon_mem {a b n : ℕ} (h : a + b < n) : mon a b ∈ Pol n := Submodule.subset_span ⟨(a, b), h, rfl⟩
lemma Pol_mono {n m : ℕ} (h : n ≤ m) : Pol n ≤ Pol m := Submodule.span_mono (image_mono fun _ k => lt_of_lt_of_le k h)
lemma mon_mul (a b c d : ℕ) : mon a b * mon c d = mon (a + c) (b + d) := by unfold mon; /-> ⊢ zx ^ a * zy ^ b * (zx ^ c * zy ^ d) = zx ^ (a + c) * zy ^ (b + d) -/ ring

def Lap (f g : Alg) : Prop := ∃ X Y, HasLap f X Y g
def Dir (f : Alg) (d : ℝ) : Prop := ∃ X Y, Sm f X Y ∧ d = av fun p => 4 * (X p ^ 2 + Y p ^ 2)

lemma HasLap.mul {f X Y L g U V M : Fn} (h : HasLap f X Y L) (k : HasLap g U V M) : HasLap (fun p => f p * g p) (fun p => X p * g p + f p * U p)
    (fun p => Y p * g p + f p * V p) (fun p => L p * g p + f p * M p - 8 * (X p * U p + Y p * V p)) := by
  have a := fun u A B (hu : Sm u A B) => congrArg₂ (· + ·) (h.2.2 _ _ _ (hu.mul k.1)) (k.2.2 _ _ _ (hu.mul h.1))
  --> a : ∀ (u A B : ℝ × ℝ → ℝ), Sm u A B → ((av fun p => 4 * ((A p * g p + u p * U p) * X p + (B p * g p + u p * V p) * Y p) - u p * g p * L p) + av fun p => 4 * ((A p * f p + u p * X p) * U p + (B p * f p + u p * Y p) * V p) - u p * f p * M p) = 0 + 0
  refine ⟨h.1.mul k.1, ?_⟩
  --> ⊢ (Continuous …) ∧ ∀ (k U_1 V_1 : ℝ × ℝ → ℝ), Sm k U_1 V_1 → (av fun p => 4 * (U_1 p * (fun p => X p * g p + f p * U p) p + V_1 p * (fun p => Y p * g p + f p * V p) p) - k p * (fun p => L p * g p + f p * M p - 8 * (X p * U p + Y p * V p)) p) = 0
  obtain ⟨⟨_, _, _, -, -, -⟩, _, -⟩ := h
  --> c✝ : Continuous f;  cx✝ : Continuous X;  cy✝ : Continuous Y;  left✝ : Continuous L
  obtain ⟨⟨_, _, _, -, -, -⟩, _, -⟩ := k
  --> c✝ : Continuous g;  cx✝ : Continuous U;  cy✝ : Continuous V;  left✝ : Continuous M
  refine ⟨by fun_prop, fun u A B hu => ?_⟩
  --> u A B : ℝ × ℝ → ℝ;  hu : Sm u A B
  --> ⊢ (av fun p => 4 * (A p * (fun p => X p * g p + f p * U p) p + B p * (fun p => Y p * g p + f p * V p) p) - u p * …) = 0
  have := a u A B hu
  --> this : ((av fun p => 4 * ((A p * g p + u p * U p) * X p + (B p * g p + u p * V p) * Y p) - u p * g p * L p) + av fun p => 4 * ((A p * f p + u p * X p) * U p + (B p * f p + u p * Y p) * V p) - u p * f p * M p) = 0 + 0
  obtain ⟨_, _, _, -, -, -⟩ := hu
  --> c✝ : Continuous u;  cx✝ : Continuous A;  cy✝ : Continuous B
  rw [← av_add (by fun_prop) (by fun_prop), add_zero] at this
  --> this : (av fun p => … + (… - u p * f p * M p)) = 0
  rw [← this]; congr 1; ext; /-> x✝ : ℝ × ℝ  ⊢ 4 * (A x✝ * (fun p => X p * g p + f p * U p) x✝ + B x✝ * (fun p => Y p * g p + f p * V p) x✝) - u x✝ * … x✝ = 4 * ((A x✝ * g x✝ + u x✝ * U x✝) * X x✝ + (B x✝ * g x✝ + u x✝ * V x✝) * Y x✝) - u x✝ * g x✝ * L x✝ + (4 * ((A x✝ * f x✝ + u x✝ * X x✝) * U x✝ + (B x✝ * f x✝ + u x✝ * Y x✝) * V x✝) - u x✝ * f x✝ * M x✝) -/ ring

lemma HasLap.const (c : ℝ) : HasLap (fun _ => c) (fun _ => 0) (fun _ => 0) fun _ => 0 :=
  ⟨⟨continuous_const, continuous_const, continuous_const, fun _ _ => hasDerivAt_const _ _, fun _ θ => by simpa using hasDerivAt_const θ c, fun _ => rfl⟩,
    continuous_const, fun _ _ _ _ => by simp [av_const]⟩
lemma HasLap.lap {f X Y L : Fn} (h : HasLap f X Y L) {F G : Alg} (a : ∀ p, F p = f p) (b : ∀ p, G p = L p) : Lap F G := ⟨X, Y, by rwa [funext a, funext b]⟩
lemma Lap.zero : Lap 0 0 := ⟨_, _, .const 0⟩
lemma Lap.add {f g f' g' : Alg} : Lap f g → Lap f' g' → Lap (f + f') (g + g') := fun ⟨_, _, h⟩ ⟨_, _, k⟩ => ⟨_, _, h.add k⟩
lemma Lap.smul {f g : Alg} (c : ℝ) : Lap f g → Lap (c • f) (c • g) := fun ⟨_, _, h⟩ => ((HasLap.const c).mul h).lap (by simp) (by simp)

def eig (n : ℕ) : ℝ := 4 * n * (n + 2)
def drop (a b : ℕ) : Alg := (4 * a * (a - 1 : ℕ) : ℝ) • mon (a - 1 - 1) b + (4 * b * (b - 1 : ℕ) : ℝ) • mon a (b - 1 - 1) - (4 * a * b : ℝ) • mon (a - 1) (b - 1)
def lapm (a b : ℕ) : Alg := eig (a + b) • mon a b - drop a b

lemma drop_mem (a b : ℕ) : drop a b ∈ Pol (a + b) := by
  refine sub_mem (add_mem ?_ ?_) ?_ <;> rcases a with _ | a <;> rcases b with _ | b <;> first | exact Submodule.smul_mem _ _ (mon_mem (by omega)) | simp

lemma mon_lap (a b : ℕ) : Lap (mon a b) (lapm a b) := by
  have tw : ∀ a : ℕ, Twice (fun s => (s - 1) ^ a) (fun s => a * (s - 1) ^ (a - 1)) fun s => a * (a - 1 : ℕ) * (s - 1) ^ (a - 1 - 1) :=
    fun a => ⟨fun s => by diff; ring, fun s => by diff; ring, by fun_prop⟩
  have one : ∀ (a : ℕ) (s : ℝ), lap 2 (fun s => a * (s - 1) ^ (a - 1)) (fun s => a * (a - 1 : ℕ) * (s - 1) ^ (a - 1 - 1)) s =
      eig a * (s - 1) ^ a - 4 * a * (a - 1 : ℕ) * (s - 1) ^ (a - 1 - 1) ∧ a * (s - 1) ^ (a - 1) * (s - 1) = a * (s - 1) ^ a := fun a s => by
    --> s : ℝ
    --> ⊢ lap 2 (fun s => ↑a * (s - 1) ^ (a - 1)) (fun s => ↑a * ↑(a - 1) * (s - 1) ^ (a - 1 - 1)) s = eig a * (s - 1) ^ a - 4 * ↑a * ↑(a - 1) * (s - 1) ^ (a - 1 - 1) ∧ ↑a * (s - 1) ^ (a - 1) * (s - 1) = ↑a * (s - 1) ^ a
    obtain ⟨x, rfl⟩ : ∃ x, s = x + 1 := ⟨s - 1, by ring⟩
    --> ⊢ lap 2 (fun s => ↑a * (s - 1) ^ (a - 1)) … (x + 1) = eig a * (x + 1 - 1) ^ a - 4 * ↑a * ↑(a - 1) * (x + 1 - 1) ^ (a - 1 - 1) ∧ ↑a * (x + 1 - 1) ^ (a - 1) * (x + 1 - 1) = ↑a * (x + 1 - 1) ^ a
    rcases a with _ | _ | a <;> constructor <;> simp [lap, eig] <;> ring
  refine ((ridge' (tw a) 2 (α := -1 / 2) (β := √3 / 2) (by linarith [s3])).mul (ridge' (tw b) 2 (α := -1 / 2) (β := -√3 / 2) (by linarith [s3]))).lap (fun _ => rfl) fun p => ?_
  --> p : ℝ × ℝ  ⊢ (long)
  have g : (sin p.1 * (-1 / 2 * cos p.2 + √3 / 2 * sin p.2)) * (sin p.1 * (-1 / 2 * cos p.2 + -√3 / 2 * sin p.2))
      + (√3 / 2 * cos p.2 - -1 / 2 * sin p.2) * (-√3 / 2 * cos p.2 - -1 / 2 * sin p.2) = -1 / 2 - zx p * zy p := by
    simp only [zx, zy, coord, side, ContinuousMap.coe_mk]
    --> ⊢ … = -1 / 2 - (2 / 2 * (1 + cos p.1 * (-1 / 2 * cos p.2 + √3 / 2 * sin p.2)) - 1) * (2 / 2 * (1 + cos p.1 * (-1 / 2 * cos p.2 + -√3 / 2 * sin p.2)) - 1)
    have := s3; have := sin_sq_add_cos_sq p.1; have := sin_sq_add_cos_sq p.2
    --> this✝¹ : √3 ^ 2 = 3;  this✝ : sin p.1 ^ 2 + cos p.1 ^ 2 = 1;  this : sin p.2 ^ 2 + cos p.2 ^ 2 = 1
    clear tw one; grind
  have e := congrArg₂ (· * ·) (one a (side 2 (-1 / 2) (√3 / 2) p)).2 (one b (side 2 (-1 / 2) (-√3 / 2) p)).2
  --> e : ↑a * (side 2 (-1 / 2) (√3 / 2) p - 1) ^ (a - 1) * (side 2 (-1 / 2) (√3 / 2) p - 1) * (↑b * (side 2 (-1 / 2) (-√3 / 2) p - 1) ^ (b - 1) * (side 2 (-1 / 2) (-√3 / 2) p - 1)) = ↑a * (side 2 (-1 / 2) (√3 / 2) p - 1) ^ a * (↑b * (side 2 (-1 / 2) (-√3 / 2) p - 1) ^ b)
  --> ⊢ (long)
  simp only [(one _ _).1, lapm, drop, mon, ContinuousMap.sub_apply, ContinuousMap.add_apply, ContinuousMap.smul_apply, ContinuousMap.mul_apply, ContinuousMap.pow_apply,
    smul_eq_mul, show side 2 (-1 / 2) (√3 / 2) p - 1 = zx p from rfl, show side 2 (-1 / 2) (-√3 / 2) p - 1 = zy p from rfl, eig, Nat.cast_add] at e ⊢
  --> e : ↑a * zx p ^ (a - 1) * zx p * (↑b * zy p ^ (b - 1) * zy p) = ↑a * zx p ^ a * (↑b * zy p ^ b)
  --> ⊢ (long)
  linear_combination 8 * a * b * zx p ^ (a - 1) * zy p ^ (b - 1) * g - 8 * e

lemma lapm_av (a b : ℕ) : Av (lapm a b) = 0 := by
  obtain ⟨_, _, h⟩ := mon_lap a b
  --> w✝¹ w✝ : ℝ × ℝ → ℝ;  h : HasLap (⇑(mon a b)) w✝¹ w✝ ⇑(lapm a b)
  exact Eq.trans (congrArg av (by ext; simp)) (h.2.2 _ _ _ (HasLap.const (-1)).1)

lemma project (n : ℕ) (f : Alg) : ∃ p ∈ Pol n, ∀ q ∈ Pol n, Av ((f - p) * q) = 0 := by
  have fin : ((fun e : ℕ × ℕ => mon e.1 e.2) '' {e | e.1 + e.2 < n}).Finite :=
    .image _ (((finite_lt_nat n).prod (finite_lt_nat n)).subset fun e h => by simp only [mem_prod, mem_ofPred_eq] at h ⊢; /-> e : ℕ × ℕ;  h : e.1 + e.2 < n  ⊢ e.1 < n ∧ e.2 < n -/ omega)
  unfold Pol
  --> ⊢ ∃ p ∈ Submodule.span ℝ ((fun e => mon e.1 e.2) '' {e | e.1 + e.2 < n}), ∀ q ∈ Submodule.span ℝ ((fun e => mon e.1 e.2) '' {e | e.1 + e.2 < n}), Av ((f - p) * q) = 0
  generalize (fun e : ℕ × ℕ => mon e.1 e.2) '' _ = S at fin
  --> S : Set Alg;  fin : S.Finite
  --> ⊢ ∃ p ∈ Submodule.span ℝ S, ∀ q ∈ Submodule.span ℝ S, Av ((f - p) * q) = 0
  induction S, fin using Set.Finite.induction_on generalizing f with
  --> ⊢ ∃ p ∈ Submodule.span ℝ ∅, ∀ q ∈ Submodule.span ℝ ∅, Av ((f - p) * q) = 0
  | empty => simp
  | @insert v S _ _ ih =>
    --> v : Alg;  a✝ : v ∉ S
    --> ih : ∀ (f : Alg), ∃ p ∈ Submodule.span ℝ S, ∀ q ∈ Submodule.span ℝ S, Av ((f - p) * q) = 0
    --> ⊢ ∃ p ∈ Submodule.span ℝ (insert v S), ∀ q ∈ Submodule.span ℝ (insert v S), Av ((f - p) * q) = 0
    obtain ⟨p, hp, op⟩ := ih f
    --> p : Alg;  hp : p ∈ Submodule.span ℝ S;  op : ∀ q ∈ Submodule.span ℝ S, Av ((f - p) * q) = 0
    obtain ⟨r, hr, or⟩ := ih v
    --> r : Alg;  hr : r ∈ Submodule.span ℝ S;  or : ∀ q ∈ Submodule.span ℝ S, Av ((v - r) * q) = 0
    have up := Submodule.span_mono (R := ℝ) (subset_insert v S)
    --> up : Submodule.span ℝ S ≤ Submodule.span ℝ (insert v S)
    obtain ⟨c, hc⟩ : ∃ c : ℝ, Av ((f - p) * (v - r)) = c * Av ((v - r) * (v - r)) := by
      generalize f - p = a, v - r = b
      --> a b : Alg  ⊢ ∃ c, Av (a * b) = c * Av (b * b)
      by_cases z : Av (b * b) = 0
      --> z : Av (b * b) = 0
      · refine ⟨0, ?_⟩
        --> ⊢ Av (a * b) = 0 * Av (b * b)
        have := discrim_le_zero (a := 0) (b := 2 * Av (a * b)) (c := Av (a * a)) fun t => by
          --> t : ℝ  ⊢ 0 ≤ 0 * (t * t) + 2 * Av (a * b) * t + Av (a * a)
          have := Av_sq (a + t • b)
          --> this : 0 ≤ Av ((a + t • b) * (a + t • b))
          simp only [mul_add, add_mul, smul_mul_assoc, mul_smul_comm, map_add, map_smul, z, mul_comm b a, smul_eq_mul] at this; /-> this : 0 ≤ Av (a * a) + t * Av (a * b) + (t * Av (a * b) + t * (t * 0)) -/ linarith
        --> this : discrim 0 (2 * Av (a * b)) (Av (a * a)) ≤ 0
        simpa [discrim] using this
      --> z : ¬Av (b * b) = 0
      · exact ⟨_, (div_mul_cancel₀ _ z).symm⟩
    refine ⟨p + c • (v - r), add_mem (up hp) (Submodule.smul_mem _ _ (sub_mem (Submodule.subset_span (mem_insert _ _)) (up hr))), fun q hq => ?_⟩
    --> q : Alg;  hq : q ∈ Submodule.span ℝ (insert v S)  ⊢ Av ((f - (p + c • (v - r))) * q) = 0
    obtain ⟨a, z, hz, rfl⟩ := Submodule.mem_span_insert.1 hq
    --> a : ℝ;  z : Alg;  hz : z ∈ Submodule.span ℝ S;  hq : a • v + z ∈ Submodule.span ℝ (insert v S)
    --> ⊢ Av ((f - (p + c • (v - r))) * (a • v + z)) = 0
    have m := add_mem (Submodule.smul_mem _ a hr) hz
    --> m : a • r + z ∈ Submodule.span ℝ S
    rw [← sub_sub, show a • v + z = a • (v - r) + (a • r + z) by module, sub_mul, mul_add, mul_add (c • _)]
    --> ⊢ Av ((f - p) * a • (v - r) + (f - p) * (a • r + z) - (c • (v - r) * a • (v - r) + c • (v - r) * (a • r + z))) = 0
    simp only [smul_mul_assoc, mul_smul_comm, map_add, map_sub, map_smul, op _ m, or _ m, hc, smul_eq_mul]; /-> ⊢ a * (c * Av ((v - r) * (v - r))) + 0 - (a * (c * Av ((v - r) * (v - r))) + c * 0) = 0 -/ ring

lemma Dir.nonneg {f : Alg} {d : ℝ} : Dir f d → 0 ≤ d := by
  rintro ⟨X, Y, ⟨_, _, _, -, -, -⟩, rfl⟩; /-> X Y : ℝ × ℝ → ℝ;  c✝ : Continuous ⇑f;  cx✝ : Continuous X;  cy✝ : Continuous Y  ⊢ 0 ≤ av fun p => 4 * (X p ^ 2 + Y p ^ 2) -/ exact (av_const 0).ge.trans (av_mono (fun p => by positivity) (by fun_prop) (by fun_prop))

lemma Dir.split {f p g : Alg} {d : ℝ} (o : Av ((f - p) * g) = 0) : Dir f d → Lap p g → Dir (f - p) (d - Av (p * g)) := by
  rintro ⟨X, Y, hf, rfl⟩ ⟨U, V, hp⟩
  --> X Y : ℝ × ℝ → ℝ;  hf : Sm (⇑f) X Y;  U V : ℝ × ℝ → ℝ;  hp : HasLap (⇑p) U V ⇑g
  --> ⊢ Dir (f - p) ((av fun p => 4 * (X p ^ 2 + Y p ^ 2)) - Av (p * g))
  have s : Sm (f - p : Alg) (fun q => X q - U q) (fun q => Y q - V q) := by
    simpa [sub_eq_add_neg, Pi.add_def] using hf.add ((HasLap.const (-1)).1.mul hp.1)
  have a := hp.2.2 _ _ _ s; have b := hp.2.2 _ _ _ hp.1
  --> a : (av fun p_1 => 4 * ((X p_1 - U p_1) * U p_1 + (Y p_1 - V p_1) * V p_1) - (f - p) p_1 * g p_1) = 0
  --> b : (av fun p_1 => 4 * (U p_1 * U p_1 + V p_1 * V p_1) - p p_1 * g p_1) = 0
  refine ⟨_, _, s, ?_⟩
  --> ⊢ (av fun p => 4 * (X p ^ 2 + Y p ^ 2)) - Av (p * g) = av fun p => 4 * ((X p - U p) ^ 2 + (Y p - V p) ^ 2)
  obtain ⟨⟨_, _, _, -, -, -⟩, _, -⟩ := hp
  --> c✝ : Continuous ⇑p;  cx✝ : Continuous U;  cy✝ : Continuous V;  left✝ : Continuous ⇑g
  obtain ⟨_, _, _, -, -, -⟩ := hf
  --> c✝ : Continuous ⇑f;  cx✝ : Continuous X;  cy✝ : Continuous Y
  have e : (av fun q => 4 * (X q ^ 2 + Y q ^ 2)) = av fun q => 4 * ((X q - U q) ^ 2 + (Y q - V q) ^ 2)
      + 2 * (4 * ((X q - U q) * U q + (Y q - V q) * V q)) + 4 * (U q * U q + V q * V q) := by congr 1; ext; /-> x✝ : ℝ × ℝ  ⊢ 4 * (X x✝ ^ 2 + Y x✝ ^ 2) = 4 * ((X x✝ - U x✝) ^ 2 + (Y x✝ - V x✝) ^ 2) + 2 * (4 * ((X x✝ - U x✝) * U x✝ + (Y x✝ - V x✝) * V x✝)) + 4 * (U x✝ * U x✝ + V x✝ * V x✝) -/ ring
  rw [av_add (by fun_prop) (by fun_prop), av_add (by fun_prop) (by fun_prop), av_mul 2] at e
  --> e : … = ((av fun q => …) + 2 * av fun q => 4 * …) + av fun q => 4 * (U q * U q + V q * V q)
  rw [av_sub (by fun_prop) (by fun_prop)] at a b
  --> a : ((av fun p => 4 * ((X p - U p) * U p + (Y p - V p) * V p)) - av fun p_1 => (f - p) p_1 * g p_1) = 0
  --> b : ((av fun p => 4 * (U p * U p + V p * V p)) - av fun p_1 => p p_1 * g p_1) = 0
  change (av fun q => (f - p) q * g q) = 0 at o
  change _ - (av fun q => p q * g q) = _
  --> ⊢ (… - av fun q => p q * g q) = …
  linarith

lemma pol_lap {n : ℕ} {p : Alg} (h : p ∈ Pol (n + 1)) : ∃ g, Lap p g ∧ g - eig n • p ∈ Pol n := by
  induction h using Submodule.span_induction with
  | mem _ h =>
    --> h : x✝ ∈ (fun e => mon e.1 e.2) '' {e | e.1 + e.2 < n + 1}  ⊢ ∃ g, Lap x✝ g ∧ g - eig n • x✝ ∈ Pol n
    obtain ⟨⟨a, b⟩, h : a + b < _, rfl⟩ := h
    --> a b : ℕ;  h : a + b < n + 1
    --> ⊢ ∃ g, Lap ((fun e => mon e.1 e.2) (a, b)) g ∧ g - eig n • (fun e => mon e.1 e.2) (a, b) ∈ Pol n
    refine ⟨_, mon_lap a b, ?_⟩
    --> ⊢ lapm a b - eig n • (fun e => mon e.1 e.2) (a, b) ∈ Pol n
    rw [lapm, sub_right_comm, ← sub_smul]
    --> ⊢ (eig (a + b) - eig n) • mon a b - drop a b ∈ Pol n
    refine sub_mem ?_ (Pol_mono (by omega) (drop_mem a b))
    --> ⊢ (eig (a + b) - eig n) • mon a b ∈ Pol n
    by_cases e : a + b = n
    --> e : a + b = n
    exacts [by simp [e], Submodule.smul_mem _ _ (mon_mem (by omega))]
  --> ⊢ ∃ g, Lap 0 g ∧ g - eig n • 0 ∈ Pol n
  | zero => exact ⟨0, .zero, by simp⟩
  --> hx✝ : x✝ ∈ Submodule.span ℝ ((fun e => mon e.1 e.2) '' {e | e.1 + e.2 < n + 1})
  --> hy✝ : y✝ ∈ Submodule.span ℝ ((fun e => mon e.1 e.2) '' {e | e.1 + e.2 < n + 1})
  --> a : ∃ g, Lap x✝ g ∧ g - eig n • x✝ ∈ Pol n;  b : ∃ g, Lap y✝ g ∧ g - eig n • y✝ ∈ Pol n
  --> ⊢ ∃ g, Lap (x✝ + y✝) g ∧ g - eig n • (x✝ + y✝) ∈ Pol n
  | add _ _ _ _ a b => obtain ⟨_, a, x⟩ := a; obtain ⟨_, b, y⟩ := b; /-> a : Lap x✝ w✝¹;  x : w✝¹ - eig n • x✝ ∈ Pol n;  b : Lap y✝ w✝;  y : w✝ - eig n • y✝ ∈ Pol n -/ exact ⟨_, a.add b, by rw [smul_add, add_sub_add_comm]; /-> ⊢ w✝¹ - eig n • x✝ + (w✝ - eig n • y✝) ∈ Pol n -/ exact add_mem x y⟩
  --> c : ℝ;  hx✝ : x✝ ∈ Submodule.span ℝ ((fun e => mon e.1 e.2) '' {e | e.1 + e.2 < n + 1})
  --> a : ∃ g, Lap x✝ g ∧ g - eig n • x✝ ∈ Pol n  ⊢ ∃ g, Lap (c • x✝) g ∧ g - eig n • c • x✝ ∈ Pol n
  | smul c _ _ a => obtain ⟨_, a, x⟩ := a; /-> a : Lap x✝ w✝;  x : w✝ - eig n • x✝ ∈ Pol n -/ exact ⟨_, a.smul c, by rw [smul_comm, ← smul_sub]; /-> ⊢ c • (w✝ - eig n • x✝) ∈ Pol n -/ exact Submodule.smul_mem _ _ x⟩

lemma bessel (k : ℕ) : ∀ (n : ℕ) (f : Alg) (d : ℝ), Dir f d → (∀ q ∈ Pol n, Av (f * q) = 0) → ∀ q ∈ Pol (n + k), eig n * (Av (f * f) - Av ((f - q) * (f - q))) ≤ d := by
  have e0 : ∀ n, 0 ≤ eig n := fun n => by unfold eig; /-> n : ℕ  ⊢ 0 ≤ 4 * ↑n * (↑n + 2) -/ positivity
  induction k with
  | zero =>
    --> ⊢ ∀ (n : ℕ) (f : Alg) (d : ℝ), Dir f d → (∀ q ∈ Pol n, Av (f * q) = 0) → ∀ q ∈ Pol (n + 0), …
    intro n f d h o q hq
    --> n : ℕ;  f : Alg;  d : ℝ;  h : Dir f d;  o : ∀ q ∈ Pol n, Av (f * q) = 0;  q : Alg
    --> hq : q ∈ Pol (n + 0)
    simp only [sub_mul, mul_sub, map_sub, mul_comm q f, o q hq]
    --> ⊢ eig n * Av (f * f) - (eig n * Av (f * f) - eig n * 0 - (eig n * 0 - eig n * Av (q * q))) ≤ d
    linarith [h.nonneg, mul_nonneg (e0 n) (Av_sq q)]
  | succ k ih =>
    --> ih : ∀ (n : ℕ) (f : Alg) (d : ℝ), Dir f d → (∀ q ∈ Pol n, Av (f * q) = 0) → ∀ q ∈ Pol (n + k), eig n * (Av (f * f) - Av ((f - q) * (f - q))) ≤ d
    --> ⊢ ∀ (n : ℕ) (f : Alg) (d : ℝ), Dir f d → (∀ q ∈ Pol n, Av (f * q) = 0) → ∀ q ∈ Pol (n + (k + 1)), …
    intro n f d h o q hq
    --> n : ℕ;  f : Alg;  d : ℝ;  h : Dir f d;  o : ∀ q ∈ Pol n, Av (f * q) = 0;  q : Alg
    --> hq : q ∈ Pol (n + (k + 1))
    obtain ⟨p, hp, op⟩ := project (n + 1) f
    --> p : Alg;  hp : p ∈ Pol (n + 1);  op : ∀ q ∈ Pol (n + 1), Av ((f - p) * q) = 0
    obtain ⟨g, l, hg⟩ := pol_lap hp
    --> g : Alg;  l : Lap p g;  hg : g - eig n • p ∈ Pol n
    have a := op _ (Pol_mono n.le_succ hg); have b := op _ hp; have c := o _ hg
    --> a : Av ((f - p) * (g - eig n • p)) = 0;  b : Av ((f - p) * p) = 0;  c : Av (f * (g - eig n • p)) = 0
    simp only [sub_mul, mul_sub, mul_smul_comm, map_sub, map_smul, smul_eq_mul] at a b c
    --> a : Av (f * g) - Av (p * g) - (eig n * Av (f * p) - eig n * Av (p * p)) = 0
    --> b : Av (f * p) - Av (p * p) = 0;  c : Av (f * g) - eig n * Av (f * p) = 0
    have s := h.split (by simp only [sub_mul, map_sub]; linear_combination a + eig n * b) l
    --> s : Dir (f - p) (d - Av (p * g))
    have i := ih (n + 1) _ _ s op (q - p) (sub_mem (Pol_mono (by omega) hq) (Pol_mono (by omega) hp))
    --> i : eig (n + 1) * (Av ((f - p) * (f - p)) - Av ((f - p - (q - p)) * (f - p - (q - p)))) ≤ d - Av (p * g)
    have e : Av (f * f) = Av ((f - p) * (f - p)) + Av (p * p) := by simp only [sub_mul, mul_sub, map_sub, mul_comm p f]; /-> ⊢ Av (f * f) = Av (f * f) - Av (f * p) - (Av (f * p) - Av (p * p)) + Av (p * p) -/ linarith
    have e' : Av (p * g) = eig n * Av (p * p) := by linarith
    have m : eig n ≤ eig (n + 1) := by unfold eig; /-> ⊢ 4 * ↑n * (↑n + 2) ≤ 4 * ↑(n + 1) * (↑(n + 1) + 2) -/ gcongr <;> simp
    rw [sub_sub_sub_cancel_right] at i
    --> i : eig (n + 1) * (Av ((f - p) * (f - p)) - Av ((f - q) * (f - q))) ≤ d - Av (p * g)
    rw [e]
    --> ⊢ eig n * (Av ((f - p) * (f - p)) + Av (p * p) - Av ((f - q) * (f - q))) ≤ d
    rcases le_total 0 (Av ((f - p) * (f - p)) - Av ((f - q) * (f - q))) with z | z
    --> z : 0 ≤ Av ((f - p) * (f - p)) - Av ((f - q) * (f - q))
    · linarith [mul_le_mul_of_nonneg_right m z]
    --> z : Av ((f - p) * (f - p)) - Av ((f - q) * (f - q)) ≤ 0
    · linarith [mul_nonpos_of_nonneg_of_nonpos (e0 n) z, s.nonneg]

lemma Sm.descends {f X Y : Fn} (h : Sm f X Y) {p q : ℝ × ℝ} (hp : p ∈ box) (hq : q ∈ box) (a : zx p = zx q) (b : zy p = zy q) : f p = f q := by
  obtain ⟨ξ, θ⟩ := p; obtain ⟨ξ', θ'⟩ := q
  --> ξ θ : ℝ;  hp : (ξ, θ) ∈ box;  ξ' θ' : ℝ;  hq : (ξ', θ') ∈ box;  a : zx (ξ, θ) = zx (ξ', θ')
  --> b : zy (ξ, θ) = zy (ξ', θ')  ⊢ f (ξ, θ) = f (ξ', θ')
  simp only [zx, zy, coord, side, ContinuousMap.coe_mk] at a b
  --> a : 2 / 2 * (1 + cos ξ * (-1 / 2 * cos θ + √3 / 2 * sin θ)) - 1 = 2 / 2 * (1 + cos ξ' * (-1 / 2 * cos θ' + √3 / 2 * sin θ')) - 1
  --> b : 2 / 2 * (1 + cos ξ * (-1 / 2 * cos θ + -√3 / 2 * sin θ)) - 1 = 2 / 2 * (1 + cos ξ' * (-1 / 2 * cos θ' + -√3 / 2 * sin θ')) - 1
  have c : cos ξ * cos θ = cos ξ' * cos θ' := by linarith
  have s : cos ξ * sin θ = cos ξ' * sin θ' := mul_left_cancel₀ (by positivity : √3 ≠ 0) (by linarith)
  have pos : ∀ x ∈ Icc 0 (π / 2), 0 ≤ cos x ∧ x ∈ Icc 0 π := fun x h => ⟨cos_nonneg_of_mem_Icc ⟨by linarith [h.1, pi_pos], h.2⟩, h.1, by linarith [h.2, pi_pos]⟩
  obtain rfl : ξ = ξ' := injOn_cos (pos _ hp.1).2 (pos _ hq.1).2 ((sq_eq_sq₀ (pos ξ hp.1).1 (pos ξ' hq.1).1).1 (by
    --> ⊢ cos ξ ^ 2 = cos ξ' ^ 2
    linear_combination congrArg (· ^ 2) c + congrArg (· ^ 2) s - cos ξ ^ 2 * sin_sq_add_cos_sq θ + cos ξ' ^ 2 * sin_sq_add_cos_sq θ'))
  --> ⊢ f (ξ, θ) = f (ξ, θ')
  by_cases z : cos ξ = 0
  --> z : cos ξ = 0
  · exact is_const_of_deriv_eq_zero (fun θ => (h.dy ξ θ).differentiableAt) (fun θ => by rw [(h.dy ξ θ).deriv, z, zero_mul]) θ θ'
  --> z : ¬cos ξ = 0
  have rep : ∀ θ ∈ Icc (-π) π, f (ξ, θ) = f (ξ, (θ : Angle).toReal) := fun θ k => by
    --> hp : (ξ, θ✝) ∈ box;  a : 2 / 2 * (1 + cos ξ * (-1 / 2 * cos θ✝ + √3 / 2 * sin θ✝)) - 1 = …
    --> b : 2 / 2 * (1 + cos ξ * (-1 / 2 * cos θ✝ + -√3 / 2 * sin θ✝)) - 1 = …
    --> c : cos ξ * cos θ✝ = cos ξ * cos θ';  s : cos ξ * sin θ✝ = cos ξ * sin θ';  k : θ ∈ Icc (-π) π
    --> ⊢ f (ξ, θ) = f (ξ, (↑θ).toReal)
    rcases k.1.eq_or_lt with rfl | l
    --> hp : (ξ, θ) ∈ box;  a : 2 / 2 * (1 + cos ξ * (-1 / 2 * cos θ + √3 / 2 * sin θ)) - 1 = …
    --> b : 2 / 2 * (1 + cos ξ * (-1 / 2 * cos θ + -√3 / 2 * sin θ)) - 1 = …
    --> c : cos ξ * cos θ = cos ξ * cos θ';  s : cos ξ * sin θ = cos ξ * sin θ';  k : -π ∈ Icc (-π) π
    --> ⊢ f (ξ, -π) = f (ξ, (↑(-π)).toReal)
    · simp [h.per]
    --> l : -π < θ
    · rw [Angle.toReal_coe_eq_self_iff.2 ⟨l, k.2⟩]
  rw [rep θ hp.2, rep θ' hq.2, Angle.cos_sin_inj (mul_left_cancel₀ z c) (mul_left_cancel₀ z s)]

lemma weierstrass {K : Set (ℝ × ℝ)} [CompactSpace K] {g : K → ℝ} (hg : Continuous g) {ε : ℝ} (hε : 0 < ε) :
    ∃ n, ∃ q ∈ Pol n, ∀ p (z : K), z.1 = (zx p, zy p) → |q p - g z| < ε := by
  obtain ⟨v, v0, v1⟩ : ∃ v : Fin 2 → C(K, ℝ), (∀ z, v 0 z = z.1.1) ∧ ∀ z, v 1 z = z.1.2 :=
    ⟨![⟨fun z => z.1.1, by fun_prop⟩, ⟨fun z => z.1.2, by fun_prop⟩], fun _ => rfl, fun _ => rfl⟩
  have sep : (MvPolynomial.aeval (R := ℝ) v).range.SeparatesPoints := fun x y k => by
    --> x y : ↑K;  k : x ≠ y  ⊢ ∃ f ∈ (fun f => ⇑f) '' ↑(MvPolynomial.aeval v).range, f x ≠ f y
    obtain ⟨i, hi⟩ : ∃ i, v i x ≠ v i y := not_forall.1 fun z => k (Subtype.ext (Prod.ext (by simpa only [v0] using z 0) (by simpa only [v1] using z 1)))
    exact ⟨v i, ⟨v i, ⟨.X i, MvPolynomial.aeval_X v i⟩, rfl⟩, hi⟩
  obtain ⟨⟨F, hF⟩, near⟩ := ContinuousMap.exists_mem_subalgebra_near_continuous_of_separatesPoints _ sep g hg ε hε
  --> F : C(↑K, ℝ);  hF : F ∈ (MvPolynomial.aeval v).range;  near : ∀ (x : ↑K), ‖↑⟨F, hF⟩ x - g x‖ < ε
  obtain ⟨P, e⟩ := (AlgHom.mem_range _).1 hF
  --> P : MvPolynomial (Fin 2) ℝ;  e : (MvPolynomial.aeval v) P = F
  obtain ⟨n, q, hq, eq⟩ : ∃ n, ∃ q ∈ Pol n, ∀ p (z : K), z.1 = (zx p, zy p) → F z = q p := by
    rw [← e]; clear near e
    --> ⊢ ∃ n, ∃ q ∈ Pol n, ∀ (p : ℝ × ℝ) (z : ↑K), ↑z = (zx p, zy p) → ((MvPolynomial.aeval v) P) z = q p
    induction P using MvPolynomial.induction_on' with
    --> u : Fin 2 →₀ ℕ;  c : ℝ
    --> ⊢ ∃ n, ∃ q ∈ Pol n, ∀ (p : ℝ × ℝ) (z : ↑K), ↑z = (zx p, zy p) → ((MvPolynomial.aeval v) ((MvPolynomial.monomial u) c)) z = q p
    | monomial u c => exact ⟨_, c • mon (u 0) (u 1), Submodule.smul_mem _ _ (mon_mem (lt_add_one _)), fun p z h => by simp [MvPolynomial.aeval_monomial, v0, v1, mon, h]⟩
    | add _ _ a b =>
      --> a : ∃ n, ∃ q ∈ Pol n, ∀ (p : ℝ × ℝ) (z : ↑K), ↑z = (zx p, zy p) → ((MvPolynomial.aeval v) p✝) z = q p
      --> b : ∃ n, ∃ q ∈ Pol n, ∀ (p : ℝ × ℝ) (z : ↑K), ↑z = (zx p, zy p) → ((MvPolynomial.aeval v) q✝) z = q p
      --> ⊢ ∃ n, ∃ q ∈ Pol n, ∀ (p : ℝ × ℝ) (z : ↑K), ↑z = (zx p, zy p) → ((MvPolynomial.aeval v) (p✝ + q✝)) z = q p
      obtain ⟨n, q, hq, a⟩ := a; obtain ⟨k, r, hr, b⟩ := b
      --> n : ℕ;  q : Alg;  hq : q ∈ Pol n
      --> a : ∀ (p : ℝ × ℝ) (z : ↑K), ↑z = (zx p, zy p) → ((MvPolynomial.aeval v) p✝) z = q p;  k : ℕ;  r : Alg
      --> hr : r ∈ Pol k;  b : ∀ (p : ℝ × ℝ) (z : ↑K), ↑z = (zx p, zy p) → ((MvPolynomial.aeval v) q✝) z = r p
      exact ⟨n + k, q + r, add_mem (Pol_mono (by omega) hq) (Pol_mono (by omega) hr), fun p z h => by simp only [map_add, ContinuousMap.add_apply, a p z h, b p z h]⟩
  exact ⟨n, q, hq, fun p z h => eq p z h ▸ near z⟩

lemma Dir.dense {f : Alg} {d ε : ℝ} (h : Dir f d) (hε : 0 < ε) : ∃ n, ∃ q ∈ Pol n, Av ((f - q) * (f - q)) ≤ ε := by
  obtain ⟨X, Y, h, -⟩ := h
  --> X Y : ℝ × ℝ → ℝ;  h : Sm (⇑f) X Y
  have := isCompact_iff_compactSpace.1 box_compact
  --> this : CompactSpace ↑box
  obtain ⟨m, cm, hm⟩ : ∃ m : box → ℝ × ℝ, Continuous m ∧ ∀ p, m p = (zx p, zy p) := ⟨fun p => (zx p, zy p), by fun_prop, fun _ => rfl⟩
  have := isCompact_iff_compactSpace.1 (isCompact_range cm)
  --> this : CompactSpace ↑(range m)
  obtain ⟨g, e⟩ : ∃ g : range m → ℝ, ∀ p : box, g (rangeFactorization m p) = f p := by
    refine ⟨fun z => f (rangeSplitting m z).1, fun p => ?_⟩
    --> p : ↑box  ⊢ (fun z => f ↑(rangeSplitting m z)) (rangeFactorization m p) = f ↑p
    have := apply_rangeSplitting m (rangeFactorization m p)
    --> this : m (rangeSplitting m (rangeFactorization m p)) = ↑(rangeFactorization m p)
    rw [rangeFactorization_coe, hm, hm, Prod.mk.injEq] at this
    --> this : zx ↑… = zx ↑p ∧ zy ↑(rangeSplitting m (rangeFactorization m p)) = zy ↑p
    exact h.descends (Subtype.prop _) p.2 this.1 this.2
  obtain ⟨n, q, hq, near⟩ := weierstrass (K := range m) (g := g)
    ((Topology.IsQuotientMap.of_surjective_continuous rangeFactorization_surjective cm.rangeFactorization).continuous_iff.2
      (by simp only [Function.comp_def, e]; fun_prop)) (sqrt_pos.2 hε)
  --> n : ℕ;  q : Alg;  hq : q ∈ Pol n
  --> near : ∀ (p : ℝ × ℝ) (z : ↑(range m)), ↑z = (zx p, zy p) → |q p - g z| < √ε
  refine ⟨n, q, hq, le_of_eq_of_le (b := av fun p => min ((f p - q p) * (f p - q p)) ε) ?_ ((av_mono (fun p => min_le_right _ _) (by fun_prop) (by fun_prop)).trans_eq (av_const ε))⟩
  --> ⊢ Av ((f - q) * (f - q)) = av fun p => min ((f p - q p) * (f p - q p)) ε
  refine congrArg (· / π) (MeasureTheory.setIntegral_congr_fun box_compact.measurableSet fun p hp => ?_)
  --> p : ℝ × ℝ;  hp : p ∈ box
  --> ⊢ sin p.1 * cos p.1 * ((f - q) * (f - q)) p = sin p.1 * cos p.1 * (fun p => min ((f p - q p) * (f p - q p)) ε) p
  have := near p (rangeFactorization m ⟨p, hp⟩) (hm _)
  --> this : |q p - g (rangeFactorization m ⟨p, hp⟩)| < √ε
  rw [e, lt_sqrt (abs_nonneg _), sq_abs] at this
  --> this : (q p - f ↑⟨p, hp⟩) ^ 2 < ε
  exact congrArg _ (min_eq_left (by dsimp at this ⊢; linarith)).symm

/-- The harmonics are complete, so what is orthogonal to the lowest ones has a large grand angular momentum. -/
theorem Dir.tail {f : Alg} {d : ℝ} (h : Dir f d) {n : ℕ} (n0 : 0 < n) (o : ∀ q ∈ Pol n, Av (f * q) = 0) : eig n * Av (f * f) ≤ d := by
  have e0 : 0 < eig n := by unfold eig; /-> ⊢ 0 < 4 * ↑n * (↑n + 2) -/ positivity
  refine le_of_forall_pos_le_add fun ε hε => ?_
  --> ε : ℝ;  hε : 0 < ε  ⊢ eig n * Av (f * f) ≤ d + ε
  obtain ⟨k, q, hq, l⟩ := h.dense (div_pos hε e0)
  --> k : ℕ;  q : Alg;  hq : q ∈ Pol k;  l : Av ((f - q) * (f - q)) ≤ ε / eig n
  linarith [bessel k n f d h o q (Pol_mono (by omega) hq), (le_div_iff₀ e0).1 l]

/-- At squared hyperradius `t`, `k Λ² + V` is at least `β - s P₀`. -/
def Knot (t k β s : ℝ) : Prop := ∀ φ X Y, Sm φ X Y →
  β * av (fun p => φ p ^ 2) - s * av φ ^ 2 ≤ k * (av fun p => 4 * (X p ^ 2 + Y p ^ 2)) + av fun p => shapePot t p * φ p ^ 2

def Psd (n : ℕ) (m : ℕ → ℕ → ℝ) : Prop := … (left out)

theorem knot_of_matrix {t k β s top γ : ℝ} {N n : ℕ} {a b : ℕ → ℕ} (Z Y : ℕ → ℕ → ℝ) {W : Alg} (N0 : 0 < N) (k0 : 0 ≤ k) (γ0 : 0 < γ) (hγ : γ ≤ k * eig N - top - β)
    (low : ∀ i < n, a i + b i < N) (onto : ∀ p q, p + q < N → ∃ i < n, a i = p ∧ b i = q) (hW : ∀ p, -shapePot t p ≤ W p ∧ W p ≤ top)
    (hZ : Psd n fun i j => (if i = j then 1 else 0) - ∑ p ∈ Finset.range n, Z i p * ∑ q ∈ Finset.range n, Z j q * Av (mon (a p) (b p) * mon (a q) (b q)))
    (hY : ∀ i l, Y i l = ∑ p ∈ Finset.range n, Z l p * Av (mon (a i) (b i) * mon (a p) (b p) * W))
    (hM : Psd n fun i j => k * Av (mon (a i) (b i) * lapm (a j) (b j)) - Av (mon (a i) (b i) * mon (a j) (b j) * W) - β * Av (mon (a i) (b i) * mon (a j) (b j))
      + s * (Av (mon (a i) (b i)) * Av (mon (a j) (b j))) - (Av (mon (a i) (b i) * mon (a j) (b j) * W * W) - ∑ l ∈ Finset.range n, Y i l * Y j l) / γ) : Knot t k β s := by
  intro φ X X' hφ
  --> φ X X' : ℝ × ℝ → ℝ;  hφ : Sm φ X X'
  --> ⊢ (β * av fun p => φ p ^ 2) - s * av φ ^ 2 ≤ (k * av fun p => 4 * (X p ^ 2 + X' p ^ 2)) + av fun p => shapePot t p * φ p ^ 2
  let f : Alg := ⟨φ, hφ.c⟩
  obtain ⟨p, hp, op⟩ := project N f
  --> p : Alg;  hp : p ∈ Pol N;  op : ∀ q ∈ Pol N, Av ((f - p) * q) = 0
  obtain ⟨c, hc⟩ : ∃ c : ℕ → ℝ, ∑ i ∈ Finset.range n, c i • mon (a i) (b i) = p := by
    refine (Submodule.mem_span_image_finset_iff_exists_fun' ℝ).1 (Submodule.span_mono ?_ hp)
    --> ⊢ (fun e => mon e.1 e.2) '' {e | e.1 + e.2 < N} ⊆ (fun i => mon (a i) (b i)) '' ↑(Finset.range n)
    rintro _ ⟨e, he, rfl⟩
    --> e : ℕ × ℕ;  he : e ∈ {e | e.1 + e.2 < N}
    --> ⊢ (fun e => mon e.1 e.2) e ∈ (fun i => mon (a i) (b i)) '' ↑(Finset.range n)
    obtain ⟨i, hi, x, y⟩ := onto _ _ he
    --> i : ℕ;  hi : i < n;  x : a i = e.1;  y : b i = e.2
    exact ⟨i, by simpa, by simp only [x, y]⟩
  have mem : ∀ (c : ℕ → ℝ) (v : ℕ → Alg), (∀ i < n, v i ∈ Pol N) → ∑ i ∈ Finset.range n, c i • v i ∈ Pol N := fun c v h =>
    sum_mem fun i hi => Submodule.smul_mem _ _ (h i (Finset.mem_range.1 hi))
  have bil : ∀ (c d : ℕ → ℝ) (u v : ℕ → Alg) (w : Alg), Av ((∑ i ∈ Finset.range n, c i • u i) * (∑ i ∈ Finset.range n, d i • v i) * w) =
      ∑ i ∈ Finset.range n, ∑ j ∈ Finset.range n, c i * (d j * Av (u i * v j * w)) := fun c d u v w => by
    --> hc : ∑ i ∈ Finset.range n, c✝ i • mon (a i) (b i) = p;  d : ℕ → ℝ;  u v : ℕ → Alg;  w : Alg
    --> ⊢ Av (((∑ i ∈ Finset.range n, c i • u i) * ∑ i ∈ Finset.range n, d i • v i) * w) = ∑ i ∈ Finset.range n, ∑ j ∈ Finset.range n, c i * (d j * Av (u i * v j * w))
    rw [Finset.sum_mul_sum]; /-> ⊢ Av ((∑ i ∈ Finset.range n, ∑ j ∈ Finset.range n, c i • u i * d j • v j) * w) = … -/ simp [Finset.sum_mul, mul_left_comm]
  have bil1 := fun c d u v => bil c d u v 1
  --> bil1 : ∀ (c d : ℕ → ℝ) (u v : ℕ → Alg), Av (((∑ i ∈ Finset.range n, c i • u i) * ∑ i ∈ Finset.range n, d i • v i) * 1) = ∑ i ∈ Finset.range n, ∑ j ∈ Finset.range n, c i * (d j * Av (u i * v j * 1))
  simp only [mul_one] at bil1
  --> bil1 : ∀ (c d : ℕ → ℝ) (u v : ℕ → Alg), Av … = ∑ x ∈ Finset.range n, ∑ x_1 ∈ Finset.range n, c x * (d x_1 * Av (u x * v x_1))
  have lp : Lap p (∑ i ∈ Finset.range n, c i • lapm (a i) (b i)) := by
    rw [← hc]; clear * -
    --> ⊢ Lap (∑ i ∈ Finset.range n, c i • mon (a i) (b i)) (∑ i ∈ Finset.range n, c i • lapm (a i) (b i))
    induction n with
    --> ⊢ Lap (∑ i ∈ Finset.range 0, c i • mon (a i) (b i)) (∑ i ∈ Finset.range 0, c i • lapm (a i) (b i))
    | zero => exact .zero
    --> ih : Lap (∑ i ∈ Finset.range n, c i • mon (a i) (b i)) (∑ i ∈ Finset.range n, c i • lapm (a i) (b i))
    --> ⊢ Lap (∑ i ∈ Finset.range (n + 1), c i • mon (a i) (b i)) (∑ i ∈ Finset.range (n + 1), c i • lapm (a i) (b i))
    | succ n ih => simp only [Finset.sum_range_succ]; /-> ⊢ Lap (∑ i ∈ Finset.range n, c i • mon (a i) (b i) + c n • mon (a n) (b n)) (∑ i ∈ Finset.range n, c i • lapm (a i) (b i) + c n • lapm (a n) (b n)) -/ exact ih.add ((mon_lap _ _).smul _)
  have tail := (Dir.split (op _ (mem c (fun i => lapm (a i) (b i)) fun i hi => sub_mem (Submodule.smul_mem _ _ (mon_mem (low i hi))) (Pol_mono (low i hi).le (drop_mem _ _))))
    (⟨X, X', hφ, rfl⟩ : Dir f _) lp).tail N0 op
  --> tail : eig N * Av ((f - p) * (f - p)) ≤ (av fun p => 4 * (X p ^ 2 + X' p ^ 2)) - Av (p * ∑ i ∈ Finset.range n, c i • lapm (a i) (b i))
  let y (l : ℕ) := ∑ i ∈ Finset.range n, c i * Y i l
  obtain ⟨r, o2, r1, r2⟩ : ∃ r : Alg, Av ((f - p) * r) = 0 ∧ Av (r * r) ≤ ∑ l ∈ Finset.range n, y l * y l ∧ Av (p * r * W) = ∑ l ∈ Finset.range n, y l * y l := by
    refine ⟨_, op _ (mem y _ fun l _ => mem (Z l) _ fun i hi => mon_mem (low i hi)), ?_, ?_⟩
    --> ⊢ Av ((∑ i ∈ Finset.range n, y i • ∑ i_1 ∈ Finset.range n, Z i i_1 • mon (a i_1) (b i_1)) * ∑ i ∈ Finset.range n, y i • ∑ i_1 ∈ Finset.range n, Z i i_1 • mon (a i_1) (b i_1)) ≤ ∑ l ∈ Finset.range n, y l * y l
    · have := hZ y
      simp only [mul_sub, sub_mul, Finset.sum_sub_distrib, sub_nonneg] at this
      --> this : ∑ x ∈ Finset.range n, ∑ x_1 ∈ Finset.range n, (y x * ∑ p ∈ Finset.range n, Z x p * ∑ q ∈ Finset.range n, Z x_1 q * …) * y x_1 ≤ ∑ x ∈ Finset.range n, ∑ x_1 ∈ Finset.range n, (y x * if x = x_1 then 1 else 0) * y x_1
      refine le_of_eq_of_le ?_ (this.trans_eq (Finset.sum_congr rfl fun i hi => by simp [Finset.mem_range.1 hi]))
      --> ⊢ … = ∑ x ∈ Finset.range n, ∑ x_1 ∈ Finset.range n, (y x * ∑ p ∈ Finset.range n, Z x p * ∑ q ∈ Finset.range n, Z x_1 q * Av (mon (a p) (b p) * mon (a q) (b q))) * y x_1
      simp only [bil1]
      --> ⊢ ∑ x ∈ Finset.range n, ∑ x_1 ∈ Finset.range n, y x * (y x_1 * ∑ x_2 ∈ Finset.range n, ∑ x_3 ∈ Finset.range n, Z x x_2 * (Z x_1 x_3 * Av (mon (a x_2) (b x_2) * mon (a x_3) (b x_3)))) = …
      exact Finset.sum_congr rfl fun i _ => Finset.sum_congr rfl fun j _ => by simp only [← Finset.mul_sum]; /-> i : ℕ;  x✝¹ : i ∈ Finset.range n;  j : ℕ;  x✝ : j ∈ Finset.range n  ⊢ y i * (y j * ∑ x ∈ Finset.range n, Z i x * ∑ i ∈ Finset.range n, Z j i * Av (mon (a x) (b x) * mon (a i) (b i))) = (y i * ∑ p ∈ Finset.range n, Z i p * ∑ q ∈ Finset.range n, Z j q * …) * y j -/ ring
    --> ⊢ Av ((p * ∑ i ∈ Finset.range n, y i • ∑ i_1 ∈ Finset.range n, Z i i_1 • mon (a i_1) (b i_1)) * W) = ∑ l ∈ Finset.range n, y l * y l
    · rw [Finset.mul_sum, Finset.sum_mul, map_sum]
      --> ⊢ ∑ x ∈ Finset.range n, Av ((p * y x • ∑ i ∈ Finset.range n, Z x i • mon (a i) (b i)) * W) = ∑ l ∈ Finset.range n, y l * y l
      refine Finset.sum_congr rfl fun l _ => ?_
      --> l : ℕ;  x✝ : l ∈ Finset.range n
      --> ⊢ Av ((p * y l • ∑ i ∈ Finset.range n, Z l i • mon (a i) (b i)) * W) = y l * y l
      rw [mul_smul_comm, smul_mul_assoc, map_smul, ← hc, bil]
      --> ⊢ y l • ∑ i ∈ Finset.range n, ∑ j ∈ Finset.range n, c i * (Z l j * Av (mon (a i) (b i) * mon (a j) (b j) * W)) = y l * y l
      simp only [← Finset.mul_sum, ← hY]; /-> ⊢ y l • ∑ x ∈ Finset.range n, c x * Y x l = y l * y l -/ rfl
  have main : 0 ≤ k * Av (p * ∑ i ∈ Finset.range n, c i • lapm (a i) (b i)) - Av (p * p * W) - β * Av (p * p) + s * (Av p * Av p)
      - (Av (p * p * (W * W)) - ∑ l ∈ Finset.range n, y l * y l) / γ := by
    refine (hM c).trans_eq ?_
    --> ⊢ ∑ i ∈ Finset.range n, ∑ j ∈ Finset.range n, c i * (fun i j => k * Av (mon (a i) (b i) * lapm (a j) (b j)) - Av (mon (a i) (b i) * mon (a j) (b j) * W) - β * Av (mon (a i) (b i) * mon (a j) (b j)) + s * (Av (mon (a i) (b i)) * Av (mon (a j) (b j))) - (Av (mon (a i) (b i) * mon (a j) (b j) * W * W) - ∑ l ∈ Finset.range n, Y i l * Y j l) / γ) i j * c j = …
    have e : ∑ l ∈ Finset.range n, y l * y l = ∑ i ∈ Finset.range n, ∑ j ∈ Finset.range n, c i * c j * ∑ l ∈ Finset.range n, Y i l * Y j l := by
      simp only [y, Finset.sum_mul_sum]
      --> ⊢ ∑ x ∈ Finset.range n, ∑ i ∈ Finset.range n, ∑ j ∈ Finset.range n, c i * Y i x * (c j * Y j x) = …
      exact Finset.sum_comm.trans (Finset.sum_congr rfl fun i _ => Finset.sum_comm.trans (by simp only [Finset.mul_sum, mul_mul_mul_comm]))
    rw [e, ← hc, bil, bil, bil1, bil1, map_sum, Finset.sum_mul_sum]
    obtain ⟨G, hG⟩ : ∃ G : ℕ → ℕ → ℝ, ∀ i j, ∑ l ∈ Finset.range n, Y i l * Y j l = G i j := ⟨_, fun _ _ => rfl⟩
    simp only [hG]
    simp only [Finset.mul_sum, ← Finset.sum_sub_distrib, ← Finset.sum_add_distrib, Finset.sum_div, map_smul, smul_eq_mul, ← mul_assoc]
    exact Finset.sum_congr rfl fun i _ => Finset.sum_congr rfl fun j _ => by ring
  have o1 := op p hp
  --> o1 : Av ((f - p) * p) = 0
  have o0 : av φ = Av p := by simpa [mon, sub_eq_zero] using! op _ (mon_mem (a := 0) (b := 0) N0)
  have pt := Av_mono (g := ⟨fun q => shapePot t q * φ q ^ 2, by have := hφ.c; /-> this : Continuous φ  ⊢ Continuous fun q => shapePot t q * φ q ^ 2 -/ fun_prop⟩)
    (f := -(p * p * W) - (2 : ℝ) • ((f - p) * r) - (top + γ) • ((f - p) * (f - p)) - γ⁻¹ • (p * p * (W * W) - (2 : ℝ) • (p * r * W) + r * r)) fun q => by
      --> q : ℝ × ℝ
      --> ⊢ (-(p * p * W) - 2 • ((f - p) * r) - (top + γ) • ((f - p) * (f - p)) - γ⁻¹ • (p * p * (W * W) - 2 • (p * r * W) + r * r)) q ≤ { toFun := fun q => shapePot t q * φ q ^ 2, continuous_toFun := ⋯ } q
      simp only [ContinuousMap.sub_apply, ContinuousMap.add_apply, ContinuousMap.smul_apply, ContinuousMap.mul_apply, ContinuousMap.neg_apply, smul_eq_mul, f, ContinuousMap.coe_mk]
      --> ⊢ -(p q * p q * W q) - 2 * ((φ q - p q) * r q) - (top + γ) * ((φ q - p q) * (φ q - p q)) - γ⁻¹ * (p q * p q * (W q * W q) - 2 * (p q * r q * W q) + r q * r q) ≤ shapePot t q * φ q ^ 2
      linear_combination φ q ^ 2 * (hW q).1 + (φ q - p q) ^ 2 * (hW q).2 + γ⁻¹ * sq_nonneg (γ * (φ q - p q) - (p q * W q - r q))
        + (γ * (φ q - p q) ^ 2 - 2 * (φ q - p q) * (p q * W q - r q)) * inv_mul_cancel₀ γ0.ne'
  --> pt : Av (-(p * p * W) - 2 • ((f - p) * r) - (top + γ) • ((f - p) * (f - p)) - γ⁻¹ • (p * p * (W * W) - 2 • (p * r * W) + r * r)) ≤ Av { toFun := fun q => shapePot t q * φ q ^ 2, continuous_toFun := ⋯ }
  have n2 : av (fun p => φ p ^ 2) = Av ((f - p) * (f - p) + (f - p) * p + (f - p) * p + p * p) := congrArg av (by ext; simp [f]; /-> x✝ : ℝ × ℝ  ⊢ φ x✝ ^ 2 = (φ x✝ - p x✝) * (φ x✝ - p x✝) + (φ x✝ - p x✝) * p x✝ + (φ x✝ - p x✝) * p x✝ + p x✝ * p x✝ -/ ring)
  simp only [map_sub, map_add, map_neg, map_smul, smul_eq_mul, o1, o2, r2] at pt n2
  --> pt : -Av (p * p * W) - 2 * 0 - (top + γ) * Av ((f - p) * (f - p)) - γ⁻¹ * (Av (p * p * (W * W)) - 2 * ∑ l ∈ Finset.range n, y l * y l + Av (r * r)) ≤ …
  --> n2 : (av fun p => φ p ^ 2) = Av ((f - p) * (f - p)) + 0 + 0 + Av (p * p)
  change _ ≤ av fun q => shapePot t q * φ q ^ 2 at pt
  --> pt : … ≤ av fun q => shapePot t q * φ q ^ 2
  rw [n2, o0]
  --> ⊢ β * (Av ((f - p) * (f - p)) + 0 + 0 + Av (p * p)) - s * Av p ^ 2 ≤ …
  linear_combination main + pt + k * tail + γ⁻¹ * r1 + mul_le_mul_of_nonneg_right hγ (Av_sq (f - p))

def zz : Alg := -zx - zy
lemma z_facts (p : ℝ × ℝ) : (∀ t, shapePot t p = -(well (t / 2 * (1 + zx p)) + well (t / 2 * (1 + zy p)) + well (t / 2 * (1 + zz p)))) ∧
    zx p ∈ II ∧ zy p ∈ II ∧ zz p ∈ II := by
  have e : zz p = coord 1 0 p := by simp [zz, zx, zy, coord, side]; /-> ⊢ -(cos p.1 * (-1 / 2 * cos p.2 + √3 / 2 * sin p.2)) - cos p.1 * (-1 / 2 * cos p.2 + -√3 / 2 * sin p.2) = cos p.1 * cos p.2 -/ ring
  have m : ∀ α β, α ^ 2 + β ^ 2 = 1 → coord α β p ∈ II := fun α β h => abs_le.1 ((sq_le_one_iff_abs_le_one _).1 (by
    --> α β : ℝ;  h : α ^ 2 + β ^ 2 = 1  ⊢ (coord α β) p ^ 2 ≤ 1
    simp only [coord, side, ContinuousMap.coe_mk]
    --> ⊢ (2 / 2 * (1 + cos p.1 * (α * cos p.2 + β * sin p.2)) - 1) ^ 2 ≤ 1
    linarith [side_sq h p, sq_nonneg (sin p.1 * (α * cos p.2 + β * sin p.2)), sq_nonneg (β * cos p.2 - α * sin p.2)]))
  rw [e]
  --> ⊢ (∀ (t : ℝ), shapePot t p = -(… + well (t / 2 * (1 + (coord 1 0) p)))) ∧ zx p ∈ Icc (-1) 1 ∧ zy p ∈ Icc (-1) 1 ∧ (coord 1 0) p ∈ Icc (-1) 1
  exact ⟨fun t => by simp [shapePot, zx, zy, coord, side], m _ _ (by linarith [s3]), m _ _ (by linarith [s3]), m _ _ (by norm_num)⟩

/-- Between two knots, the potential is above its chord and `1 / t` is above its tangent. -/
theorem Knot.between {t₀ t₁ k₀ k₁ β₀ β₁ s₀ s₁ t x m b σ : ℝ} (h0 : Knot t₀ k₀ β₀ s₀) (h1 : Knot t₁ k₁ β₁ s₁) (p0 : 0 ≤ t₀) (p1 : 0 ≤ t₁) (x0 : 0 ≤ x) (x1 : 0 ≤ 1 - x)
    (ht : t = (1 - x) * t₀ + x * t₁) (l0 : k₀ ≤ m * (2 - m * t₀)) (l1 : k₁ ≤ m * (2 - m * t₁))
    (hb : b ≤ t * (β₀ + x * (β₁ - β₀))) (hσ : t * (s₀ + x * (s₁ - s₀)) ≤ σ) : Ang t b σ := by
  intro φ X Y h
  --> φ X Y : ℝ × ℝ → ℝ;  h : Sm φ X Y
  --> ⊢ (b * av fun p => φ p ^ 2) - σ * av φ ^ 2 ≤ av fun p => 4 * (X p ^ 2 + Y p ^ 2) + t * shapePot t p * φ p ^ 2
  have t0 : 0 ≤ t := by rw [ht]; /-> ⊢ 0 ≤ (1 - x) * t₀ + x * t₁ -/ positivity
  have a := h0 _ _ _ h; have c := h1 _ _ _ h
  --> a : (β₀ * av fun p => φ p ^ 2) - s₀ * av φ ^ 2 ≤ (k₀ * av fun p => 4 * (X p ^ 2 + Y p ^ 2)) + av fun p => shapePot t₀ p * φ p ^ 2
  --> c : (β₁ * av fun p => φ p ^ 2) - s₁ * av φ ^ 2 ≤ (k₁ * av fun p => 4 * (X p ^ 2 + Y p ^ 2)) + av fun p => shapePot t₁ p * φ p ^ 2
  have d := Dir.nonneg (f := ⟨φ, h.c⟩) ⟨X, Y, h, rfl⟩
  --> d : 0 ≤ av fun p => 4 * (X p ^ 2 + Y p ^ 2)
  obtain ⟨_, _, _, -, -, -⟩ := h
  --> c✝ : Continuous φ;  cx✝ : Continuous X;  cy✝ : Continuous Y
  have n0 : 0 ≤ av fun p => φ p ^ 2 := (av_const 0).ge.trans (av_mono (fun p => by positivity) (by fun_prop) (by fun_prop))
  have v := av_mono (f := fun p => (1 - x) * (shapePot t₀ p * φ p ^ 2) + x * (shapePot t₁ p * φ p ^ 2)) (g := fun p => shapePot t p * φ p ^ 2) (fun p => by
    --> p : ℝ × ℝ
    --> ⊢ (1 - x) * (shapePot t₀ p * φ p ^ 2) + x * (shapePot t₁ p * φ p ^ 2) ≤ shapePot t p * φ p ^ 2
    obtain ⟨e, a, b, c⟩ := z_facts p
    --> hb : b✝ ≤ t * (β₀ + x * (β₁ - β₀))
    --> e : ∀ (t : ℝ), shapePot t p = -(well (t / 2 * (1 + zx p)) + well (t / 2 * (1 + zy p)) + well (t / 2 * (1 + zz p)))
    --> a : zx p ∈ Icc (-1) 1;  b : zy p ∈ Icc (-1) 1;  c : zz p ∈ Icc (-1) 1
    have cv : ∀ z ∈ II, well (t / 2 * (1 + z)) ≤ (1 - x) * well (t₀ / 2 * (1 + z)) + x * well (t₁ / 2 * (1 + z)) := fun z hz => by
      --> z : ℝ;  hz : z ∈ Icc (-1) 1
      --> ⊢ well (t / 2 * (1 + z)) ≤ (1 - x) * well (t₀ / 2 * (1 + z)) + x * well (t₁ / 2 * (1 + z))
      have : 0 ≤ 1 + z := by linarith [hz.1]
      exact le_of_eq_of_le (congrArg _ (by simp only [ht, smul_eq_mul]; ring)) (well_convex.2 (mem_Ici.2 (by positivity)) (mem_Ici.2 (by positivity)) x1 x0 (by ring))
    simp only [e]; linear_combination φ p ^ 2 * (cv _ a + cv _ b + cv _ c)) (by fun_prop) (by fun_prop)
  --> v : (av fun p => (1 - x) * (shapePot t₀ p * φ p ^ 2) + x * (shapePot t₁ p * φ p ^ 2)) ≤ av fun p => shapePot t p * φ p ^ 2
  rw [av_add (by fun_prop) (by fun_prop), av_mul, av_mul] at v
  --> v : (((1 - x) * av fun p => shapePot t₀ p * φ p ^ 2) + x * av fun p => shapePot t₁ p * φ p ^ 2) ≤ av fun p => shapePot t p * φ p ^ 2
  simp only [mul_assoc t]
  --> ⊢ (b * av fun p => φ p ^ 2) - σ * av φ ^ 2 ≤ av fun p => 4 * (X p ^ 2 + Y p ^ 2) + t * (shapePot t p * φ p ^ 2)
  rw [av_add (by fun_prop) (by fun_prop), av_mul t]
  --> ⊢ … ≤ (av fun p => 4 * (X p ^ 2 + Y p ^ 2)) + t * av fun p => shapePot t p * φ p ^ 2
  have k : t * ((1 - x) * k₀ + x * k₁) ≤ 1 := by linear_combination t * (mul_le_mul_of_nonneg_left l0 x1 + x * l1) + sq_nonneg (m * t - 1) + m ^ 2 * t * ht
  linear_combination t * (mul_le_mul_of_nonneg_left a x1 + x * c + v) + mul_le_mul_of_nonneg_right k d + mul_le_mul_of_nonneg_right hb n0 + av φ ^ 2 * hσ

lemma cheb_cell (d : ℕ) (c : ℕ → ℝ) {l h x e : ℝ} (he : |e| ≤ 1) {C : ℝ → ℝ} (hC : ConvexOn ℝ (Icc l h) C) (hx : x ∈ Icc l h)
    (H : ∀ z, z = l ∨ z = h → C z + e * cheb d c z + nrm d (der d (der d c)) 0 * (h - l) ^ 2 / 8 ≤ 0) (sub : Icc l h ⊆ II) : C x + e * cheb d c x ≤ 0 := by
  have K := fun z hz => abs_le.1 (abs_mul_le he ((cheb_an d (der d (der d c)) 0).le le_rfl (x := z) (sub hz)))
  --> K : ∀ z ∈ Icc l h, -(1 * nrm d (der d (der d c)) 0) ≤ e * cheb d (der d (der d c)) z ∧ e * cheb d (der d (der d c)) z ≤ 1 * nrm d (der d (der d c)) 0
  generalize nrm d _ 0 = k at K H
  --> k : ℝ
  --> K : ∀ z ∈ Icc l h, -(1 * k) ≤ e * cheb d (der d (der d c)) z ∧ e * cheb d (der d (der d c)) z ≤ 1 * k
  --> H : ∀ (z : ℝ), z = l ∨ z = h → C z + e * cheb d c z + k * (h - l) ^ 2 / 8 ≤ 0
  have := cheb_deriv d
  --> this : ∀ (c : ℕ → ℝ) (x : ℝ), HasDerivAt (cheb d c) (cheb d (der d c) x) x
  have d1 : ∀ z, HasDerivAt (fun z => e * cheb d c z + k / 2 * (z - (h + l) / 2) ^ 2) (e * cheb d (der d c) z + k * (z - (h + l) / 2)) z := fun z => by diff; push_cast; /-> z : ℝ  ⊢ 0 * cheb d c z + e * cheb d (der d c) z + (0 * (z - (h + l) / 2) ^ 2 + k / 2 * (2 * (z - (h + l) / 2) ^ 1 * (1 + 0))) = e * cheb d (der d c) z + k * (z - (h + l) / 2) -/ ring
  have cv := convexOn_of_hasDerivWithinAt2_nonneg (convex_Icc l h) (fun z _ => (d1 z).continuousAt.continuousWithinAt) (f'' := fun z => e * cheb d (der d (der d c)) z + k)
    (fun z _ => (d1 z).hasDerivWithinAt) (fun z _ => HasDerivAt.hasDerivWithinAt (by diff; ring)) fun z hz => by linarith [K z (interior_subset hz)]
  --> cv : ConvexOn ℝ (Icc l h) fun z => e * cheb d c z + k / 2 * (z - (h + l) / 2) ^ 2
  have lh := hx.1.trans hx.2
  --> lh : l ≤ h
  have k0 : 0 ≤ k := by linarith [K x hx]
  rcases le_max_iff.1 ((hC.add cv).le_max_of_mem_Icc (left_mem_Icc.2 lh) (right_mem_Icc.2 lh) hx) with a | a <;> simp only [Pi.add_apply] at a <;>
    linarith [mul_nonneg k0 (sq_nonneg (x - (h + l) / 2)), H l (.inl rfl), H h (.inr rfl)]

lemma majorant {d G : ℕ} {c S : ℕ → ℝ} {t cap : ℝ} (t0 : 0 ≤ t) (S0 : S 0 = -1) (S1 : S (G + 1) = 1) (SI : ∀ i, S i ∈ II)
    (H : ∀ i < G + 1, ∀ z, z = S i ∨ z = S (i + 1) → well (t / 2 * (1 + z)) + nrm d (der d (der d c)) 0 * (S (i + 1) - S i) ^ 2 / 8 ≤ cheb d c z ∧
      (S (i + 1) < -1 / 2 ∨ cheb d c z + nrm d (der d (der d c)) 0 * (S (i + 1) - S i) ^ 2 / 8 ≤ cap)) (p : ℝ × ℝ) :
    -shapePot t p ≤ cheb d c (zx p) + cheb d c (zy p) + cheb d c (zz p) ∧ cheb d c (zx p) + cheb d c (zy p) + cheb d c (zz p) ≤ nrm d c 0 + 2 * cap := by
  have one : ∀ z ∈ II, well (t / 2 * (1 + z)) ≤ cheb d c z ∧ cheb d c z ≤ nrm d c 0 ∧ (z < -1 / 2 ∨ cheb d c z ≤ cap) := fun z hz => by
    --> z : ℝ;  hz : z ∈ Icc (-1) 1
    --> ⊢ well (t / 2 * (1 + z)) ≤ cheb d c z ∧ cheb d c z ≤ nrm d c 0 ∧ (z < -1 / 2 ∨ cheb d c z ≤ cap)
    obtain ⟨i, hi, hx⟩ : ∃ i < G + 1, z ∈ Icc (S i) (S (i + 1)) := by
      rcases hz.2.eq_or_lt with rfl | h
      --> hz : 1 ∈ Icc (-1) 1  ⊢ ∃ i < G + 1, 1 ∈ Icc (S i) (S (i + 1))
      exacts [⟨G, by omega, (SI G).2, S1.ge⟩, find_cell S _ (S0 ▸ hz.1) (S1 ▸ h)]
    have sub : Icc (S i) (S (i + 1)) ⊆ II := Icc_subset_Icc (SI _).1 (SI _).2
    have cv : ConvexOn ℝ (Icc (S i) (S (i + 1))) fun z => well (t / 2 * (1 + z)) := ⟨convex_Icc _ _, fun x hx y hy a b ha hb e => by
      --> x : ℝ;  hx : x ∈ Icc (S i) (S (i + 1));  y : ℝ;  hy : y ∈ Icc (S i) (S (i + 1));  a b : ℝ;  ha : 0 ≤ a
      --> hb : 0 ≤ b;  e : a + b = 1
      --> ⊢ (fun z => well (t / 2 * (1 + z))) (a • x + b • y) ≤ a • (fun z => well (t / 2 * (1 + z))) x + b • (fun z => well (t / 2 * (1 + z))) y
      have : 0 ≤ 1 + x := by linarith [(sub hx).1]
      have : 0 ≤ 1 + y := by linarith [(sub hy).1]
      exact le_of_eq_of_le (congrArg well (by simp only [smul_eq_mul]; linear_combination -t / 2 * e)) (well_convex.2 (mem_Ici.2 (by positivity)) (mem_Ici.2 (by positivity)) ha hb e)⟩
    refine ⟨?_, (le_abs_self _).trans ((cheb_an d c 0).le le_rfl hz), or_iff_not_imp_left.2 fun h => ?_⟩
    --> ⊢ well (t / 2 * (1 + z)) ≤ cheb d c z
    · linarith [cheb_cell d c (e := -1) (by simp) cv hx (fun z e => by linarith [(H i hi z e).1]) sub]
    --> h : ¬z < -1 / 2  ⊢ cheb d c z ≤ cap
    · linarith [cheb_cell d c (e := 1) (by simp) (convexOn_const (-cap) (convex_Icc _ _)) hx
        (fun z e => by linarith [(H i hi z e).2.resolve_left fun k => h (hx.2.trans_lt k)]) sub]
  obtain ⟨e, a, b, f⟩ := z_facts p
  --> e : ∀ (t : ℝ), shapePot t p = -(well (t / 2 * (1 + zx p)) + well (t / 2 * (1 + zy p)) + well (t / 2 * (1 + zz p)))
  --> a : zx p ∈ Icc (-1) 1;  b : zy p ∈ Icc (-1) 1;  f : zz p ∈ Icc (-1) 1
  have s : zz p = -zx p - zy p := rfl
  obtain ⟨_, _, _ | _⟩ := one _ a <;> obtain ⟨_, _, _ | _⟩ := one _ b <;> obtain ⟨_, _, _ | _⟩ := one _ f <;> constructor <;> linarith [e t, a.2, b.2, f.2]

end Efimov
end

/-! # From three finite sums to the Temple–Lehmann inequality -/
noncomputable section
namespace Efimov
open MeasureTheory Set Real Filter

lemma vol_ge {u v w : ℝ} (hu : 0 ≤ u) (hv : 0 ≤ v) (hw : 0 ≤ w) : ∃ ρ, (ρ = u ∨ ρ = v ∨ ρ = w) ∧ u ≤ ρ ∧ v ≤ ρ ∧ w ≤ ρ ∧ ρ ^ 3 * (u * v * w) ≤ vol u v w ^ 2 := by
  have h : max u (max v w) = u ∨ max u (max v w) = v ∨ max u (max v w) = w := by grind
  refine ⟨_, h, by simp, by simp, by simp, ?_⟩
  --> ⊢ max u (max v w) ^ 3 * (u * v * w) ≤ vol u v w ^ 2
  rcases h with h | h | h <;> rw [h, ← sub_nonneg, vol] <;> ring_nf <;> positivity

/-- The singular weight `1 / vol` is at most a product of one-dimensional weights, except in a negligible layer. -/
lemma weight_le {u y G κ : Fin 3 → ℝ} {U Γ M R η : ℝ} (hη : 0 < η) (hU : 1 ≤ U)
    (h : ∀ i, 0 < y i ∧ y i ≤ 2 ∧ y i ≤ u i ∧ u i ≤ U ∧ 0 ≤ G i ∧ G i ≤ Γ ∧ G i * y i ≤ u i * κ i)
    (hR : ∀ ρ, u 0 ≤ ρ → u 1 ≤ ρ → u 2 ≤ ρ → ρ ≤ U → |R| ≤ ρ * M) :
    G 0 * G 1 * G 2 * (R * R / vol (u 0) (u 1) (u 2)) ≤ (y 0 + η)⁻¹ * κ 0 * ((y 1 + η)⁻¹ * κ 1 * ((y 2 + η)⁻¹ * κ 2 * (R * R)))
      + Γ ^ 3 * M ^ 2 * U * (4 * η) ^ (49 / 100 : ℝ) * (y 0 ^ (-99 / 100 : ℝ) * (y 1 ^ (-99 / 100 : ℝ) * y 2 ^ (-99 / 100 : ℝ))) := by
  have up : ∀ i, 0 < u i := fun i => (h i).1.trans_le (h i).2.2.1
  have kp : ∀ i, 0 ≤ κ i := fun i => nonneg_of_mul_nonneg_right ((mul_nonneg (h i).2.2.2.2.1 (h i).1.le).trans (h i).2.2.2.2.2.2) (up i)
  obtain ⟨y0, _, _, _, g0, gΓ, -⟩ := h 0
  --> y0 : 0 < y 0;  left✝² : y 0 ≤ 2;  left✝¹ : y 0 ≤ u 0;  left✝ : u 0 ≤ U;  g0 : 0 ≤ G 0;  gΓ : G 0 ≤ Γ
  obtain ⟨y1, _, _, _, _, _, -⟩ := h 1
  --> y1 : 0 < y 1;  left✝⁴ : y 1 ≤ 2;  left✝³ : y 1 ≤ u 1;  left✝² : u 1 ≤ U;  left✝¹ : 0 ≤ G 1
  --> left✝ : G 1 ≤ Γ
  obtain ⟨y2, _, _, _, _, _, -⟩ := h 2
  --> y2 : 0 < y 2;  left✝⁴ : y 2 ≤ 2;  left✝³ : y 2 ≤ u 2;  left✝² : u 2 ≤ U;  left✝¹ : 0 ≤ G 2
  --> left✝ : G 2 ≤ Γ
  have := g0.trans gΓ; have := mul_self_nonneg R
  --> this✝ : 0 ≤ Γ;  this : 0 ≤ R * R
  have u0 := up 0; have u1 := up 1; have u2 := up 2; have := kp 0; have := kp 1; have := kp 2
  --> u0 : 0 < u 0;  u1 : 0 < u 1;  u2 : 0 < u 2;  this✝¹ : 0 ≤ κ 0;  this✝ : 0 ≤ κ 1;  this : 0 ≤ κ 2
  have vp : 0 < vol (u 0) (u 1) (u 2) := by unfold vol; /-> ⊢ 0 < (u 1 + u 2) * (u 0 + u 2) * (u 0 + u 1) -/ positivity
  by_cases good : ∀ i, η ≤ y i
  --> good : ∀ (i : Fin 3), η ≤ y i
  · refine le_add_of_le_of_nonneg ?_ (by positivity)
    --> ⊢ G 0 * G 1 * G 2 * (R * R / vol (u 0) (u 1) (u 2)) ≤ (y 0 + η)⁻¹ * κ 0 * ((y 1 + η)⁻¹ * κ 1 * ((y 2 + η)⁻¹ * κ 2 * (R * R)))
    have k : ∀ i, G i / (2 * u i) ≤ (y i + η)⁻¹ * κ i := fun i => by
      --> i : Fin 3  ⊢ G i / (2 * u i) ≤ (y i + η)⁻¹ * κ i
      obtain ⟨a, -, -, -, b, -, c⟩ := h i
      --> a : 0 < y i;  b : 0 ≤ G i;  c : G i * y i ≤ u i * κ i
      rw [inv_mul_eq_div, div_le_div_iff₀ (mul_pos two_pos (up i)) (by positivity)]
      --> ⊢ G i * (y i + η) ≤ κ i * (2 * u i)
      linarith only [c, mul_le_mul_of_nonneg_left (good i) b]
    have v : 8 * (u 0 * u 1 * u 2) ≤ vol (u 0) (u 1) (u 2) := by
      unfold vol; /-> ⊢ 8 * (u 0 * u 1 * u 2) ≤ (u 1 + u 2) * (u 0 + u 2) * (u 0 + u 1) -/ linear_combination u 0 * sq_nonneg (u 1 - u 2) + u 1 * sq_nonneg (u 0 - u 2) + u 2 * sq_nonneg (u 0 - u 1)
    calc _ ≤ G 0 * G 1 * G 2 * (R * R / (8 * (u 0 * u 1 * u 2))) := by gcongr
      _ = G 0 / (2 * u 0) * (G 1 / (2 * u 1) * (G 2 / (2 * u 2) * (R * R))) := by field_simp; /-> ⊢ G 0 * G 1 * G 2 * R ^ 2 * 2 ^ 3 = G 0 * G 1 * G 2 * R ^ 2 * 8 -/ ring
      _ ≤ _ := by gcongr ?_ * (?_ * (?_ * _)) <;> apply k
  --> good : ¬∀ (i : Fin 3), η ≤ y i
  refine le_add_of_nonneg_of_le (by positivity) ?_
  --> ⊢ G 0 * G 1 * G 2 * (R * R / vol (u 0) (u 1) (u 2)) ≤ Γ ^ 3 * M ^ 2 * U * (4 * η) ^ (49 / 100) * (y 0 ^ (-99 / 100) * (y 1 ^ (-99 / 100) * y 2 ^ (-99 / 100)))
  have P0 : 0 < y 0 * (y 1 * y 2) := by positivity
  have small : y 0 * (y 1 * y 2) ≤ 4 * η := by
    obtain ⟨i, hi⟩ := not_forall.1 good
    --> i : Fin 3;  hi : ¬η ≤ y i
    have hi := (not_le.1 hi).le
    --> hi : y i ≤ η
    obtain rfl | rfl | rfl : i = 0 ∨ i = 1 ∨ i = 2 := by omega
    · exact le_trans (b := η * (2 * 2)) (by gcongr) (by linarith only)
    · exact le_trans (b := 2 * (η * 2)) (by gcongr) (by linarith only)
    · exact le_trans (b := 2 * (2 * η)) (by gcongr) (by linarith only)
  have Pu : y 0 * (y 1 * y 2) ≤ u 0 * (u 1 * u 2) := by gcongr
  rw [← mul_rpow y1.le y2.le, ← mul_rpow y0.le (by positivity)]
  --> ⊢ … ≤ … * (y 0 * (y 1 * y 2)) ^ (-99 / 100)
  generalize y 0 * (y 1 * y 2) = P at *
  --> P : ℝ;  P0 : 0 < P;  small : P ≤ 4 * η;  Pu : P ≤ u 0 * (u 1 * u 2)
  --> ⊢ G 0 * G 1 * G 2 * (R * R / vol (u 0) (u 1) (u 2)) ≤ Γ ^ 3 * M ^ 2 * U * (4 * η) ^ (49 / 100) * P ^ (-99 / 100)
  obtain ⟨ρ, e, r0, r1, r2, v⟩ := vol_ge u0.le u1.le u2.le
  --> ρ : ℝ;  e : ρ = u 0 ∨ ρ = u 1 ∨ ρ = u 2;  r0 : u 0 ≤ ρ;  r1 : u 1 ≤ ρ;  r2 : u 2 ≤ ρ
  --> v : ρ ^ 3 * (u 0 * u 1 * u 2) ≤ vol (u 0) (u 1) (u 2) ^ 2
  have ρU : ρ ≤ U := by rcases e with rfl | rfl | rfl <;> assumption
  have ρ0 := u0.trans_le r0
  --> ρ0 : 0 < ρ
  have a : ρ ^ 2 * √P ≤ U * vol (u 0) (u 1) (u 2) := le_of_sq_le_sq (by
    --> ⊢ (ρ ^ 2 * √P) ^ 2 ≤ (U * vol (u 0) (u 1) (u 2)) ^ 2
    rw [mul_pow, sq_sqrt P0.le]
    --> ⊢ (ρ ^ 2) ^ 2 * P ≤ (U * vol (u 0) (u 1) (u 2)) ^ 2
    linear_combination ρ ^ 4 * Pu + ρ * v + vol (u 0) (u 1) (u 2) ^ 2 * (ρU + U * hU)) (by positivity)
  have b : R * R / vol (u 0) (u 1) (u 2) ≤ M ^ 2 * U / √P := by
    rw [div_le_div_iff₀ vp (by positivity)]
    --> ⊢ R * R * √P ≤ M ^ 2 * U * vol (u 0) (u 1) (u 2)
    linear_combination M ^ 2 * a + √P * (le_abs_self _).trans (abs_mul_le (hR ρ r0 r1 r2 ρU) (hR ρ r0 r1 r2 ρU))
  have c : (√P)⁻¹ = P ^ (49 / 100 : ℝ) * P ^ (-99 / 100 : ℝ) := by rw [← rpow_add P0, sqrt_eq_rpow, ← rpow_neg P0.le]; /-> ⊢ P ^ (-(1 / 2)) = P ^ (49 / 100 + -99 / 100) -/ norm_num
  calc _ ≤ Γ * Γ * Γ * (M ^ 2 * U / √P) := by gcongr ?_ * ?_ * ?_ * ?_
    _ = Γ ^ 3 * M ^ 2 * U * P ^ (49 / 100 : ℝ) * P ^ (-99 / 100 : ℝ) := by rw [div_eq_mul_inv, c]; /-> ⊢ Γ * Γ * Γ * (M ^ 2 * U * (P ^ (49 / 100) * P ^ (-99 / 100))) = … -/ ring
    _ ≤ _ := by gcongr _ * ?_ ^ _ * _

def resB (V u v w : ℝ) (J : Jets) : ℝ := V * vol u v w * J 0 0 0 + cf u v w * J 2 0 0 + cf v u w * J 0 2 0 + cf w u v * J 0 0 2
  + (u * J 1 0 0 + v * J 0 1 0 + w * J 0 0 1 + (u + v) * J 1 1 0 + (u + w) * J 1 0 1 + (v + w) * J 0 1 1)

lemma res_an {τ V' u' v' w' : ℝ} {V u v w : ℝ → ℝ} {J : ℝ → Jets} {J' : Jets} (hV : An τ V V') (hu : An τ u u') (hv : An τ v v') (hw : An τ w w')
    (hJ : ∀ a b c, An τ (J · a b c) (J' a b c)) : An τ (fun x => resV (V x) (u x) (v x) (w x) (J x)) (resB V' u' v' w' J') := by
  unfold resV resB vol cf
  repeat' with_reducible first | assumption | apply hJ | apply An.sub | apply An.add | apply An.mul

lemma res_small {V V' u v w ρ U : ℝ} {J J' : Jets} (hV : |V| ≤ V') (hu : |u| ≤ ρ) (hv : |v| ≤ ρ) (hw : |w| ≤ ρ) (hJ : ∀ a b c, |J a b c| ≤ J' a b c)
    (hρ : ρ ≤ U) : |resV V u v w J| ≤ ρ * (resB V' U U U J' / U) := by
  refine ((res_an (τ := 0) (J := fun _ => J) (.const hV) (.const hu) (.const hv) (.const hw) fun a b c => .const (hJ a b c)).le le_rfl (x := 0) (by simp)).trans ?_
  --> ⊢ resB V' ρ ρ ρ J' ≤ ρ * (resB V' U U U J' / U)
  have p := fun a b c => (abs_nonneg _).trans (hJ a b c)
  --> p : ∀ (a b c : Fin 3), 0 ≤ J' a b c
  have := (abs_nonneg _).trans hV; have := p 0 0 0; have := p 2 0 0; have := p 0 2 0; have := p 0 0 2
  --> this✝³ : 0 ≤ V';  this✝² : 0 ≤ J' 0 0 0;  this✝¹ : 0 ≤ J' 2 0 0;  this✝ : 0 ≤ J' 0 2 0
  --> this : 0 ≤ J' 0 0 2
  rcases ((abs_nonneg _).trans hu).eq_or_lt with rfl | r
  --> hu : |u| ≤ 0;  hv : |v| ≤ 0;  hw : |w| ≤ 0;  hρ : 0 ≤ U
  --> ⊢ resB V' 0 0 0 J' ≤ 0 * (resB V' U U U J' / U)
  · simp [resB, vol, cf]
  --> r : 0 < ρ
  have U0 := r.trans_le hρ
  --> U0 : 0 < U
  rw [← mul_div_assoc, le_div_iff₀ U0]
  --> ⊢ resB V' ρ ρ ρ J' * U ≤ ρ * resB V' U U U J'
  unfold resB vol cf
  linear_combination ρ * U * (8 * V' * J' 0 0 0 * (ρ + U) + 5 * (J' 2 0 0 + J' 0 2 0 + J' 0 0 2)) * hρ

/-- A third of the residual, in terms of the products `K i j k a b c = u ^ i * v ^ j * w ^ k * J a b c`. -/
def part (P E s : ℝ) (K : Fin 3 → Fin 3 → Fin 3 → Jets) : ℝ :=
  P * (K 2 0 0 0 0 0 + K 1 1 0 0 0 0 + K 1 0 1 0 0 0 + K 0 1 1 0 0 0) + E * (K 2 1 0 0 0 0 + K 2 0 1 0 0 0 + 2 / 3 * K 1 1 1 0 0 0)
  + (K 1 1 0 2 0 0 + K 1 0 1 2 0 0 + K 0 2 0 2 0 0 + K 0 1 1 2 0 0 + K 0 0 2 2 0 0) + s * (K 1 0 0 1 0 0 + K 0 1 0 0 1 1 + K 0 0 1 0 1 1)

lemma part_an {τ P' : ℝ} (E : ℝ) {P : ℝ → ℝ} {K : ℝ → Fin 3 → Fin 3 → Fin 3 → Jets} {K' : Fin 3 → Fin 3 → Fin 3 → Jets} (hP : An τ P P')
    (hK : ∀ i j k a b c, An τ (K · i j k a b c) (K' i j k a b c)) : An τ (fun x => part (P x) E (-1) (K x)) (part P' |E| 1 K') := by
  have := An.const (τ := τ) (le_refl |E|)
  --> this : An τ (fun x => E) |E|
  have := An.const (τ := τ) (by simp : |(-1 : ℝ)| ≤ 1)
  --> this : An τ (fun x => -1) 1
  have := An.const (τ := τ) (abs_of_pos (by norm_num : (0 : ℝ) < 2 / 3)).le
  --> this : An τ (fun x => 2 / 3) (2 / 3)
  unfold part
  repeat' with_reducible first | assumption | apply hK | apply An.add | apply An.mul

lemma Rule.tilt {τ ε ε' Λ δ N K : ℝ} {m : ℕ} {x w : ℕ → ℝ} {η : ℝ} (r : Rule τ m x (fun i => w i * (1 - x i)) (fun _ => 1) ε' 3 ∧ Rule τ m x w (fun y => (1 - y + η)⁻¹) ε Λ)
    (hτ : 0 ≤ τ) (hη : 0 < η) (hδ : 0 ≤ δ) (hN : 0 ≤ N) (hk : An τ (fun y => N * (δ + 1 - y)) K) :
    Rule τ m x (fun i => w i * (N * (δ + 1 - x i))) (fun y => (1 - y + η)⁻¹ * (N * (δ + 1 - y))) (ε * K) (N * (δ * Λ + 3)) := by
  have h := r.2.mul hτ hk (by fun_prop)
  --> h : Rule τ m x (fun i => w i * (N * (δ + 1 - x i))) (fun y => (1 - y + η)⁻¹ * (N * (δ + 1 - y))) (ε * K) (Λ * K)
  refine ⟨h.mem, h.int, ?_, ?_, h.err⟩
  --> ⊢ ∫ (y : ℝ) in Icc (-1) 1, |(1 - y + η)⁻¹ * (N * (δ + 1 - y))| ≤ N * (δ * Λ + 3)
  · have i := r.2.int.abs.const_mul δ
    --> i : Integrable (fun x => δ * |(1 - x + η)⁻¹|) (volume.restrict (Icc (-1) 1))
    refine (setIntegral_mono_on h.int.abs ((i.fun_add (integrable_const 1)).const_mul N) measurableSet_Icc fun y hy => ?_).trans ?_
    --> y : ℝ;  hy : y ∈ Icc (-1) 1  ⊢ |(1 - y + η)⁻¹ * (N * (δ + 1 - y))| ≤ N * (δ * |(1 - y + η)⁻¹| + 1)
    · have y0 := sub_nonneg.2 hy.2
      --> y0 : 0 ≤ 1 - y
      rw [add_sub_assoc, abs_of_nonneg (by positivity), abs_of_nonneg (by positivity)]
      --> ⊢ (1 - y + η)⁻¹ * (N * (δ + (1 - y))) ≤ N * (δ * (1 - y + η)⁻¹ + 1)
      linear_combination N * div_le_one_of_le₀ (le_add_of_nonneg_right hη.le : 1 - y ≤ _) (by positivity)
    --> ⊢ ∫ (x : ℝ) in Icc (-1) 1, N * (δ * |(1 - x + η)⁻¹| + 1) ≤ N * (δ * Λ + 3)
    · rw [integral_const_mul, integral_add i (integrable_const 1), integral_const_mul]
      --> ⊢ N * ((δ * ∫ (a : ℝ) in Icc (-1) 1, |(1 - a + η)⁻¹|) + ∫ (a : ℝ) in Icc (-1) 1, 1) ≤ N * (δ * Λ + 3)
      gcongr
      --> ⊢ ∫ (a : ℝ) in Icc (-1) 1, |(1 - a + η)⁻¹| ≤ Λ
      exacts [r.2.mass, by norm_num]
  --> ⊢ ∑ i ∈ Finset.range m, |w i * (N * (δ + 1 - x i))| ≤ N * (δ * Λ + 3)
  · refine le_trans (b := N * (δ * ∑ i ∈ Finset.range m, |w i| + ∑ i ∈ Finset.range m, |w i * (1 - x i)|)) ?_ (by gcongr; /-> ⊢ ∑ i ∈ Finset.range m, |w i| ≤ Λ -/ exacts [r.2.total, r.1.total])
    --> ⊢ … ≤ N * (δ * ∑ i ∈ Finset.range m, |w i| + ∑ i ∈ Finset.range m, |w i * (1 - x i)|)
    simp only [Finset.mul_sum, ← Finset.sum_add_distrib]
    --> ⊢ ∑ i ∈ Finset.range m, |w i * (N * (δ + 1 - x i))| ≤ ∑ i ∈ Finset.range m, N * (δ * |w i| + |w i * (1 - x i)|)
    refine Finset.sum_le_sum fun i _ => le_of_eq_of_le (congrArg _ (by ring))
      (abs_mul_le (abs_of_nonneg hN).le ((abs_add_le _ _).trans (add_le_add (abs_mul_le (abs_of_nonneg hδ).le le_rfl) le_rfl)))

lemma ten_sym {n : ℕ} {C : ℕ → ℕ → ℕ → ℝ} (hC : Sym C) : Sym (ten n C) := fun f g h => by
  --> ⊢ ten n C f g h = ten n C g f h ∧ ten n C f g h = ten n C f h g
  unfold ten
  --> ⊢ ∑ r ∈ Finset.range n, ∑ q ∈ Finset.range n, ∑ p ∈ Finset.range n, C r q p * (f p * g q * h r) = ∑ r ∈ Finset.range n, ∑ q ∈ Finset.range n, ∑ p ∈ Finset.range n, C r q p * (g p * f q * h r) ∧ ∑ r ∈ Finset.range n, ∑ q ∈ Finset.range n, ∑ p ∈ Finset.range n, C r q p * (f p * g q * h r) = ∑ r ∈ Finset.range n, ∑ q ∈ Finset.range n, ∑ p ∈ Finset.range n, C r q p * (f p * h q * g r)
  constructor
  --> ⊢ ∑ r ∈ Finset.range n, ∑ q ∈ Finset.range n, ∑ p ∈ Finset.range n, C r q p * (f p * g q * h r) = ∑ r ∈ Finset.range n, ∑ q ∈ Finset.range n, ∑ p ∈ Finset.range n, C r q p * (g p * f q * h r)
  · refine Finset.sum_congr rfl fun r _ => ?_
    --> r : ℕ;  x✝ : r ∈ Finset.range n
    --> ⊢ ∑ q ∈ Finset.range n, ∑ p ∈ Finset.range n, C r q p * (f p * g q * h r) = ∑ q ∈ Finset.range n, ∑ p ∈ Finset.range n, C r q p * (g p * f q * h r)
    rw [Finset.sum_comm]
    --> ⊢ ∑ y ∈ Finset.range n, ∑ x ∈ Finset.range n, C r x y * (f y * g x * h r) = …
    exact Finset.sum_congr rfl fun q _ => Finset.sum_congr rfl fun p _ => by rw [(hC r q p).2]; /-> q : ℕ;  x✝¹ : q ∈ Finset.range n;  p : ℕ;  x✝ : p ∈ Finset.range n  ⊢ C r p q * (f q * g p * h r) = C r p q * (g p * f q * h r) -/ ring
  --> ⊢ ∑ r ∈ Finset.range n, ∑ q ∈ Finset.range n, ∑ p ∈ Finset.range n, C r q p * (f p * g q * h r) = ∑ r ∈ Finset.range n, ∑ q ∈ Finset.range n, ∑ p ∈ Finset.range n, C r q p * (f p * h q * g r)
  · rw [Finset.sum_comm]
    --> ⊢ ∑ y ∈ Finset.range n, ∑ x ∈ Finset.range n, ∑ p ∈ Finset.range n, C x y p * (f p * g y * h x) = …
    exact Finset.sum_congr rfl fun r _ => Finset.sum_congr rfl fun q _ => Finset.sum_congr rfl fun p _ => by rw [(hC r q p).1]; /-> r : ℕ;  x✝² : r ∈ Finset.range n;  q : ℕ;  x✝¹ : q ∈ Finset.range n;  p : ℕ;  x✝ : p ∈ Finset.range n  ⊢ C q r p * (f p * g r * h q) = C q r p * (f p * h q * g r) -/ ring

/-- A trial function: the map `u = a sinh (cheb d p x)`, `n` polynomials `cheb l (B j)`, and their core tensor `C`. -/
structure Trial where
  (a : ℝ) (d : ℕ) (p : ℕ → ℝ) (l : ℕ) (B : ℕ → ℕ → ℝ) (n : ℕ) (C : ℕ → ℕ → ℕ → ℝ)

namespace Trial
variable (T : Trial)
def g (x : ℝ) : ℝ := T.a * sinh (cheb T.d T.p x)
def G (x : ℝ) : ℝ := -T.a * cosh (cheb T.d T.p x) * cheb T.d (der T.d T.p) x
def e (o : Fin 3) (x : ℝ) (j : ℕ) : ℝ :=
  let s := (cosh (cheb T.d T.p x))⁻¹
  let i := (cheb T.d (der T.d T.p) x)⁻¹
  let h := sinh (cheb T.d T.p x) / cosh (cheb T.d T.p x) * i
  ![cheb T.l (T.B j) x, h * cheb T.l (der T.l (T.B j)) x,
    (h * cheb T.l (der T.l (der T.l (T.B j))) x + (s * s - h * cheb T.d (der T.d (der T.d T.p)) x * i) * cheb T.l (der T.l (T.B j)) x) * (s * i * T.a⁻¹)] o
def gB (τ : ℝ) : ℝ := T.a * cosh (nrm T.d T.p τ)
/-- A bound on `g ^ k` times a Chebyshev sum. -/
def wn (τ : ℝ) (c : ℕ → ℝ) (k : Fin 3) : ℝ :=
  let c1 := mulc 56 T.l (sinhc T.d T.p T.a) c
  let ε := sinhErr T.d T.p T.a τ
  ![nrm T.l c τ, nrm (56 + T.l) c1 τ + ε * nrm T.l c τ,
    nrm (56 + (56 + T.l)) (mulc 56 (56 + T.l) (sinhc T.d T.p T.a) c1) τ + ε * nrm (56 + T.l) c1 τ + T.gB τ * (ε * nrm T.l c τ)] k
def eB (τ σ δ : ℝ) (k o : Fin 3) (j : ℕ) : ℝ :=
  let h := σ⁻¹ * δ⁻¹
  ![T.wn τ (T.B j) k, h * T.wn τ (der T.l (T.B j)) k,
    (h * T.wn τ (der T.l (der T.l (T.B j))) k + (σ⁻¹ * σ⁻¹ + h * nrm T.d (der T.d (der T.d T.p)) τ * δ⁻¹) * T.wn τ (der T.l (T.B j)) k) * (h * T.a⁻¹)] o
def GB (τ : ℝ) : ℝ := T.gB τ * nrm T.d (der T.d T.p) τ
def κ (δ x : ℝ) : ℝ := nrm T.d (der T.d T.p) 0 * (δ⁻¹ + 1 - x)
def ψ (x y z : ℝ) : ℝ := jets T.n T.C T.e x y z 0 0 0
def R (E x y z : ℝ) : ℝ := res E (T.g x) (T.g y) (T.g z) (jets T.n T.C T.e x y z)

lemma ψ_sym (h : Sym T.C) : Sym T.ψ := fun _ _ _ => ten_sym h _ _ _
lemma R_sym (h : Sym T.C) (E : ℝ) : Sym (T.R E) := fun x y z => by
  --> ⊢ T.R E x y z = T.R E y x z ∧ T.R E x y z = T.R E x z y
  have a : ∀ a b c, jets T.n T.C T.e y x z a b c = jets T.n T.C T.e x y z b a c := fun _ _ _ => (ten_sym h _ _ _).1
  have b : ∀ a b c, jets T.n T.C T.e x z y a b c = jets T.n T.C T.e x y z a c b := fun _ _ _ => (ten_sym h _ _ _).2
  simp only [R, res, resV, vol, cf, a, b, add_comm (T.g y) (T.g x), add_comm (T.g z) (T.g y)]
  constructor <;> ring
lemma vol_sym : Sym fun x y z => vol (T.g x) (T.g y) (T.g z) := fun _ _ _ => by simp only [vol]; /-> ⊢ (T.g x✝¹ + T.g x✝) * (T.g x✝² + T.g x✝) * (T.g x✝² + T.g x✝¹) = (T.g x✝² + T.g x✝) * (T.g x✝¹ + T.g x✝) * (T.g x✝¹ + T.g x✝²) ∧ (T.g x✝¹ + T.g x✝) * (T.g x✝² + T.g x✝) * (T.g x✝² + T.g x✝¹) = (T.g x✝ + T.g x✝¹) * (T.g x✝² + T.g x✝¹) * (T.g x✝² + T.g x✝) -/ constructor <;> ring
lemma _root_.Efimov.Sym.mul {f g : ℝ → ℝ → ℝ → ℝ} (h : Sym f) (k : Sym g) : Sym fun x y z => f x y z * g x y z := fun x y z =>
  ⟨congrArg₂ _ (h x y z).1 (k x y z).1, congrArg₂ _ (h x y z).2 (k x y z).2⟩

lemma wn_an {τ : ℝ} (a0 : 0 < T.a) (h : nrm T.d T.p τ ≤ 32) (k : Fin 3) (c : ℕ → ℝ) : An τ (fun x => T.g x ^ k.val * cheb T.l c x) (T.wn τ c k) := by
  have e := sinh_approx a0 h
  --> e : An τ (fun x => T.a * sinh (cheb T.d T.p x) - cheb 56 (sinhc T.d T.p T.a) x) (sinhErr T.d T.p T.a τ)
  obtain rfl | rfl | rfl : k = 0 ∨ k = 1 ∨ k = 2 := by omega
  --> ⊢ An τ (fun x => T.g x ^ ↑0 * cheb T.l c x) (T.wn τ c 0)
  all_goals simp only [wn, g, gB, Matrix.cons_val, Fin.val_zero, Fin.val_one, Fin.val_two]
  --> ⊢ An τ (fun x => (T.a * sinh (cheb T.d T.p x)) ^ 0 * cheb T.l c x) (nrm T.l c τ)
  · exact (cheb_an _ _ _).congr (fun _ _ => by simp) le_rfl
  --> ⊢ An τ (fun x => (T.a * sinh (cheb T.d T.p x)) ^ 1 * cheb T.l c x) (nrm (56 + T.l) (mulc 56 T.l (sinhc T.d T.p T.a) c) τ + sinhErr T.d T.p T.a τ * nrm T.l c τ)
  · exact ((cheb_an _ _ _).add (e.mul (cheb_an _ _ _))).congr (fun _ _ => by simp only [cheb_mul le_rfl]; ring) le_rfl
  --> ⊢ An τ (fun x => (T.a * sinh (cheb T.d T.p x)) ^ 2 * cheb T.l c x) (nrm (56 + (56 + T.l)) (mulc 56 (56 + T.l) (sinhc T.d T.p T.a) (mulc 56 T.l (sinhc T.d T.p T.a) c)) τ + sinhErr T.d T.p T.a τ * nrm (56 + T.l) (mulc 56 T.l (sinhc T.d T.p T.a) c) τ + T.a * cosh (nrm T.d T.p τ) * (sinhErr T.d T.p T.a τ * nrm T.l c τ))
  · exact (((cheb_an _ _ _).add (e.mul (cheb_an _ _ _))).add (((An.const (abs_of_pos a0).le).mul sinh_an).mul (e.mul (cheb_an _ _ _)))).congr
      (fun _ _ => by simp only [cheb_mul le_rfl]; ring) le_rfl

lemma e_an {τ H σ δ : ℝ} (s : Strip T.d T.p τ H σ δ) (a0 : 0 < T.a) (h : nrm T.d T.p τ ≤ 32) (k o : Fin 3) (j : ℕ) :
    An τ (fun x => T.g x ^ k.val * T.e o x j) (T.eB τ σ δ k o j) := by
  have w := T.wn_an a0 h k
  --> w : ∀ (c : ℕ → ℝ), An τ (fun x => T.g x ^ ↑k * cheb T.l c x) (T.wn τ c k)
  have h := s.tanh.mul s.inv
  --> h : An τ (fun x => sinh (cheb T.d T.p x) / cosh (cheb T.d T.p x) * (cheb T.d (der T.d T.p) x)⁻¹) (σ⁻¹ * δ⁻¹)
  obtain rfl | rfl | rfl : o = 0 ∨ o = 1 ∨ o = 2 := by omega
  --> ⊢ An τ (fun x => T.g x ^ ↑k * T.e 0 x j) (T.eB τ σ δ k 0 j)
  all_goals simp only [e, eB, Matrix.cons_val]
  --> ⊢ An τ (fun x => T.g x ^ ↑k * cheb T.l (T.B j) x) (T.wn τ (T.B j) k)
  · exact w _
  --> ⊢ An τ (fun x => T.g x ^ ↑k * (sinh (cheb T.d T.p x) / cosh (cheb T.d T.p x) * (cheb T.d (der T.d T.p) x)⁻¹ * cheb T.l (der T.l (T.B j)) x)) (σ⁻¹ * δ⁻¹ * T.wn τ (der T.l (T.B j)) k)
  · exact (h.mul (w _)).congr (fun _ _ => by ring) le_rfl
  · exact (((h.mul (w _)).add (((s.sech.mul s.sech).sub ((h.mul (cheb_an _ _ _)).mul s.inv)).mul (w _))).mul
      ((s.sech.mul s.inv).mul (An.const (abs_of_pos (inv_pos.2 a0)).le))).congr (fun _ _ => by ring) le_rfl

lemma g_deriv (x : ℝ) : HasDerivAt T.g (-T.G x) x := by
  have := cheb_deriv; unfold g G; diff; /-> this : ∀ (n : ℕ) (c : ℕ → ℝ) (x : ℝ), HasDerivAt (cheb n c) (cheb n (der n c) x) x  ⊢ 0 * sinh (cheb T.d T.p x) + T.a * (cosh (cheb T.d T.p x) * cheb T.d (der T.d T.p) x) = -(-T.a * cosh (cheb T.d T.p x) * cheb T.d (der T.d T.p) x) -/ ring

lemma e_deriv (a0 : 0 < T.a) (j : ℕ) {x : ℝ} (h : cheb T.d (der T.d T.p) x ≠ 0) :
    (∃ d, HasDerivAt (T.e 0 · j) d x ∧ T.e 1 x j * -T.G x = T.g x * d) ∧ HasDerivAt (T.e 1 · j) (T.e 2 x j * -T.G x) x := by
  have c := cosh_pos (cheb T.d T.p x)
  --> c : 0 < cosh (cheb T.d T.p x)
  simp only [e, Matrix.cons_val, g, G]
  refine ⟨⟨_, cheb_deriv _ _ x, by field_simp⟩, ?_⟩
  refine ((((cheb_deriv _ _ x).sinh.fun_div (cheb_deriv _ _ x).cosh c.ne').fun_mul ((cheb_deriv _ _ x).fun_inv h)).fun_mul (cheb_deriv _ _ x)).congr_deriv ?_
  rw [show cosh (cheb T.d T.p x) * cheb T.d (der T.d T.p) x * cosh (cheb T.d T.p x) - sinh (cheb T.d T.p x) * (sinh (cheb T.d T.p x) * cheb T.d (der T.d T.p) x)
    = cheb T.d (der T.d T.p) x by linear_combination cheb T.d (der T.d T.p) x * cosh_sq (cheb T.d T.p x)]
  field_simp; ring

lemma jets_meas (a b c : Fin 3) : Measurable fun p : R3 => jets T.n T.C T.e p.1 p.2.1 p.2.2 a b c := by
  have := fun n c => (cheb_cont n c).measurable
  --> this : ∀ (n : ℕ) (c : ℕ → ℝ), Measurable (cheb n c)
  have m : ∀ o j, Measurable (T.e o · j) := fun o j => by
    --> o : Fin 3;  j : ℕ  ⊢ Measurable fun x => T.e o x j
    obtain rfl | rfl | rfl : o = 0 ∨ o = 1 ∨ o = 2 := by omega
    --> ⊢ Measurable fun x => T.e 0 x j
    all_goals simp only [e, Matrix.cons_val]; fun_prop
  unfold jets ten
  --> ⊢ Measurable fun p => ∑ r ∈ Finset.range T.n, ∑ q ∈ Finset.range T.n, ∑ p_1 ∈ Finset.range T.n, T.C r q p_1 * (T.e a p.1 p_1 * T.e b p.2.1 q * T.e c p.2.2 r)
  exact Finset.measurable_sum _ fun r _ => Finset.measurable_sum _ fun q _ => Finset.measurable_sum _ fun p _ =>
    ((((m a p).comp measurable_fst).mul ((m b q).comp measurable_snd.fst)).mul ((m c r).comp measurable_snd.snd)).const_mul _

lemma layer : IntegrableOn (fun x : ℝ => (1 - x) ^ (-99 / 100 : ℝ)) II ∧ |∫ x in II, (1 - x) ^ (-99 / 100 : ℝ)| ≤ 200 := by
  have e : ∫ x in II, (1 - x) ^ (-99 / 100 : ℝ) = 100 * (2 : ℝ) ^ (1 / 100 : ℝ) := by
    rw [integral_Icc_eq_integral_Ioc, ← intervalIntegral.integral_of_le (by norm_num), intervalIntegral.integral_comp_sub_left fun y : ℝ => y ^ (-99 / 100 : ℝ),
      integral_rpow (by norm_num)]
    --> ⊢ ((1 - -1) ^ (-99 / 100 + 1) - (1 - 1) ^ (-99 / 100 + 1)) / (-99 / 100 + 1) = 100 * 2 ^ (1 / 100)
    norm_num; /-> ⊢ 2 ^ (1 / 100) / (1 / 100) = 100 * 2 ^ (1 / 100) -/ ring
  refine ⟨.of_integral_ne_zero (by rw [e]; positivity), ?_⟩
  --> ⊢ |∫ (x : ℝ) in Icc (-1) 1, (1 - x) ^ (-99 / 100)| ≤ 200
  rw [e, abs_of_pos (by positivity)]
  --> ⊢ 100 * 2 ^ (1 / 100) ≤ 200
  linarith [rpow_le_self_of_one_le one_le_two (by norm_num : (1 / 100 : ℝ) ≤ 1)]

theorem gap {τ H σ δ H₀ σ₀ δ₀ c ζ η ε₁ ε₂ Λ L E₀ E s₂ s₃ : ℝ} {m : ℕ} {x w : ℕ → ℝ} (hτ : 0 ≤ τ) (sc : Strip T.d T.p τ H σ δ) (sr : Strip T.d T.p 0 H₀ σ₀ δ₀)
    (nc : nrm T.d T.p τ ≤ 32) (nr : nrm T.d T.p 0 ≤ 32)
    (a0 : 0 < T.a) (aδ : 1 ≤ T.a * δ₀) (t1 : ∑ k ∈ Finset.range T.d, T.p k = 0) (hC : Sym T.C)
    (hB : ∀ j < T.n, ∑ k ∈ Finset.range T.l, T.B j k * (-1) ^ k = 0 ∧ ∑ k ∈ Finset.range T.l, der T.l (T.B j) k * (-1) ^ k = 0)
    (c0 : 0 < c) (ζ0 : 0 < ζ) (h1 : T.a * cosh c ≤ π) (h2 : ζ ≤ cos (T.a * cosh c)) (h3 : ζ ≤ T.a * (c * cos H)) (hη : 0 < η)
    (rules : Rule τ m x (fun i => w i * (1 - x i)) (fun _ => 1) ε₁ 3 ∧ Rule τ m x w (fun y => (1 - y + η)⁻¹) ε₂ Λ) (hL : L ≤ E₀) (hE : E₀ ≤ E)
    (S2 : sum3 m x (fun i => w i * T.κ δ₀ (x i)) (fun x y z => T.R E₀ x y z * T.R E₀ x y z) ≤ s₂)
    (S3 : s₃ ≤ sum3 m x (fun i => w i * (1 - x i) * T.G (x i)) fun x y z => vol (T.g x) (T.g y) (T.g z) * (T.ψ x y z * T.ψ x y z))
    {K : Fin 3 → Fin 3 → Fin 3 → Jets}
    (hK : ∀ i j k a b c, K i j k a b c = ten T.n (fun r q p => |T.C r q p|) (T.eB τ σ δ i a) (T.eB 0 σ₀ δ₀ j b) (T.eB 0 σ₀ δ₀ k c))
    {J : Jets} {V P M : ℝ} (hJ : J = K 0 0 0) (hV : V = 3 * depth + |E₀|) (hP : P = depth * (1 + (cos H)⁻¹ + T.a * cosh c / ζ) / ζ)
    (hM : M = part depth |E₀| 1 K + part P |E₀| 1 (fun i j k a b c => K j i k b a c) + part P |E₀| 1 fun i j k a b c => K j k i b c a)
    (final : s₂ + 3 * ε₂ * (δ₀⁻¹ * Λ + 3) ^ 2 * nrm T.d (der T.d T.p) 0 ^ 3 * (δ₀⁻¹ + 1 + cosh τ) * M ^ 2
      + T.GB 0 ^ 3 * (resB V (T.gB 0) (T.gB 0) (T.gB 0) J / T.gB 0) ^ 2 * T.gB 0 * (4 * η) ^ (49 / 100 : ℝ) * 200 ^ 3
      + (L + E - 2 * E₀) * sum3 m x (fun i => w i * (1 - x i) * T.G (x i)) (fun x y z => T.R E₀ x y z * T.ψ x y z)
      + |L + E - 2 * E₀| * (27 * ε₁ * T.GB τ ^ 3 * M * J 0 0 0)
      < (E₀ - L) * (E - E₀) * (s₃ - 27 * ε₁ * T.GB τ ^ 3 * vol (T.gB τ) (T.gB 0) (T.gB 0) * J 0 0 0 ^ 2)) : Gap L E := by
  have slope : ∀ x ∈ II, cheb T.d (der T.d T.p) x ≤ -δ₀ := fun x hx => by simpa [chebC_real] using sr.slope x (ell_real le_rfl hx)
  have d0 := sr.δ0
  --> d0 : 0 < δ₀
  have t1 : cheb T.d T.p 1 = 0 := by simpa [cheb, Tn] using t1
  have G1 : ∀ x ∈ II, 1 ≤ T.G x := fun x hx => by
    --> rules : Rule τ m x✝ (fun i => w i * (1 - x✝ i)) (fun x => 1) ε₁ 3 ∧ Rule τ m x✝ w (fun y => (1 - y + η)⁻¹) ε₂ Λ
    --> S2 : (sum3 m x✝ (fun i => w i * T.κ δ₀ (x✝ i)) fun x y z => T.R E₀ x y z * T.R E₀ x y z) ≤ s₂
    --> S3 : s₃ ≤ sum3 m x✝ (fun i => w i * (1 - x✝ i) * T.G (x✝ i)) …
    --> final : (… + (L + E - 2 * E₀) * sum3 m x✝ (fun i => w i * (1 - x✝ i) * T.G (x✝ i)) …) + … < …;  x : ℝ
    --> hx : x ∈ Icc (-1) 1  ⊢ 1 ≤ T.G x
    have := cosh_pos (cheb T.d T.p x)
    --> this : 0 < cosh (cheb T.d T.p x)
    unfold G; /-> ⊢ 1 ≤ -T.a * cosh (cheb T.d T.p x) * cheb T.d (der T.d T.p) x -/ linear_combination aδ + T.a * cosh (cheb T.d T.p x) * slope x hx + T.a * δ₀ * one_le_cosh (cheb T.d T.p x)
  refine gap_of_cube T.n T.C (e := T.e) T.g_deriv (by unfold G; fun_prop) G1 (by simp [g, t1]) (fun j => ?_)
    (fun j x hx => T.e_deriv a0 j ((slope x hx).trans_lt (neg_neg_of_pos d0)).ne) ?_
  --> j : ℕ  ⊢ ∃ P, ContDiff ℝ (↑⊤) P ∧ (j < T.n → ∀ (x : ℝ), T.e 0 x j = (1 + x) ^ 2 * P x)
  · by_cases h : j < T.n
    --> h : j < T.n
    · exact (cheb_double (hB j h).1 (hB j h).2).imp fun P h => ⟨h.1, fun _ => h.2⟩
    --> h : ¬j < T.n
    · exact ⟨fun _ => 0, contDiff_const, fun k => (h k).elim⟩
  --> ⊢ ∫ (p : R3), T.G p.1 * T.G p.2.1 * T.G p.2.2 * (res L (T.g p.1) (T.g p.2.1) (T.g p.2.2) (jets T.n T.C T.e p.1 p.2.1 p.2.2) * res E (T.g p.1) (T.g p.2.1) (T.g p.2.2) (jets T.n T.C T.e p.1 p.2.1 p.2.2) / vol (T.g p.1) (T.g p.2.1) (T.g p.2.2)) ∂cube < 0
  have ag : ∀ τ, An τ T.g (T.gB τ) := fun τ => (An.const (abs_of_pos a0).le).mul sinh_an
  have aG : ∀ τ, An τ T.G (T.GB τ) := fun τ => ((An.const (by rw [abs_neg, abs_of_pos a0])).mul cosh_an).mul (cheb_an _ _ _)
  have N0 : 0 ≤ nrm T.d (der T.d T.p) 0 := by unfold nrm; /-> ⊢ 0 ≤ ∑ k ∈ Finset.range T.d, |der T.d T.p k| * cosh (↑k * 0) -/ positivity
  have aκ : An τ (T.κ δ₀) (nrm T.d (der T.d T.p) 0 * (δ₀⁻¹ + 1 + cosh τ)) :=
    (An.const (abs_of_nonneg N0).le).mul ((An.const (abs_of_pos (by positivity)).le).sub
      ((cheb_an 2 (fun k => k) τ).congr (by simp [cheb, Finset.sum_range_succ, Tn]) (by simp [nrm, Finset.sum_range_succ])))
  have gy : ∀ x ∈ II, T.a * δ₀ * (1 - x) ≤ T.g x ∧ 0 ≤ cheb T.d T.p x := fun x hx => by
    --> rules : Rule τ m x✝ (fun i => w i * (1 - x✝ i)) (fun x => 1) ε₁ 3 ∧ Rule τ m x✝ w (fun y => (1 - y + η)⁻¹) ε₂ Λ
    --> S2 : (sum3 m x✝ (fun i => w i * T.κ δ₀ (x✝ i)) fun x y z => T.R E₀ x y z * T.R E₀ x y z) ≤ s₂
    --> S3 : s₃ ≤ sum3 m x✝ (fun i => w i * (1 - x✝ i) * T.G (x✝ i)) …
    --> final : (… + (L + E - 2 * E₀) * sum3 m x✝ (fun i => w i * (1 - x✝ i) * T.G (x✝ i)) …) + … < …;  x : ℝ
    --> hx : x ∈ Icc (-1) 1  ⊢ T.a * δ₀ * (1 - x) ≤ T.g x ∧ 0 ≤ cheb T.d T.p x
    have := ftc_le hx.2 (cheb_deriv T.d T.p) continuous_const fun y hy => slope y ⟨hx.1.trans hy.1.le, hy.2.le⟩
    --> this : cheb T.d T.p 1 - cheb T.d T.p x ≤ ∫ (x : ℝ) in x..1, -δ₀
    simp only [t1, intervalIntegral.integral_const, smul_eq_mul] at this
    --> this : 0 - cheb T.d T.p x ≤ (1 - x) * -δ₀
    have p : 0 ≤ cheb T.d T.p x := by linear_combination this + δ₀ * hx.2
    exact ⟨by unfold g; linear_combination T.a * (this + self_le_sinh_iff.2 p), p⟩
  have yg : ∀ x ∈ II, 1 - x ≤ T.g x := fun x hx => (le_mul_of_one_le_left (sub_nonneg.2 hx.2) aδ).trans (gy x hx).1
  have g0 : ∀ x ∈ II, 0 ≤ T.g x := fun x hx => (sub_nonneg.2 hx.2).trans (yg x hx)
  have cg : ∀ y ∈ II, An τ (fun _ => T.g y) (T.gB 0) := fun y hy => .const ((ag 0).le le_rfl hy)
  --> cg : ∀ y ∈ Icc (-1) 1, An τ (fun x => T.g y) (T.gB 0)
  have aK : ∀ y ∈ II, ∀ z ∈ II, ∀ i j k a b c : Fin 3, An τ (fun x => T.g x ^ i.val * T.g y ^ j.val * T.g z ^ k.val * jets T.n T.C T.e x y z a b c) (K i j k a b c) := by
    intro y hy z hz i j k a b c
    --> c0 : 0 < c✝;  h1 : T.a * cosh c✝ ≤ π;  h2 : ζ ≤ cos (T.a * cosh c✝);  h3 : ζ ≤ T.a * (c✝ * cos H)
    --> hP : P = depth * (1 + (cos H)⁻¹ + T.a * cosh c✝ / ζ) / ζ;  y : ℝ;  hy : y ∈ Icc (-1) 1;  z : ℝ
    --> hz : z ∈ Icc (-1) 1;  i j k a b c : Fin 3
    rw [hK]; simp only [jets, ten, Finset.mul_sum]
    --> ⊢ An τ (fun x => ∑ x_1 ∈ Finset.range T.n, ∑ x_2 ∈ Finset.range T.n, ∑ i_1 ∈ Finset.range T.n, … * (T.C x_1 x_2 i_1 * (T.e a x i_1 * T.e b y x_2 * T.e c z x_1))) (∑ x ∈ Finset.range T.n, ∑ x_1 ∈ Finset.range T.n, ∑ x_2 ∈ Finset.range T.n, |T.C x x_1 x_2| * (T.eB τ σ δ i a x_2 * T.eB 0 σ₀ δ₀ j b x_1 * T.eB 0 σ₀ δ₀ k c x))
    exact .sum fun r => .sum fun q => .sum fun p => ((An.const le_rfl).mul (((T.e_an sc a0 nc i a p).mul (.const ((T.e_an sr a0 nr j b q).le le_rfl hy))).mul
      (.const ((T.e_an sr a0 nr k c r).le le_rfl hz)))).congr (fun _ _ => by ring) le_rfl
  have aJ : ∀ y ∈ II, ∀ z ∈ II, ∀ a b c, An τ (jets T.n T.C T.e · y z a b c) (J a b c) := fun y hy z hz a b c => by simpa [hJ] using aK y hy z hz 0 0 0 a b c
  have dp := depth_pos
  --> dp : 0 < depth
  have bV : ∀ a b c, |pp a + pp b + pp c + E₀| ≤ V := fun a b c => by
    --> c0 : 0 < c✝;  h1 : T.a * cosh c✝ ≤ π;  h2 : ζ ≤ cos (T.a * cosh c✝);  h3 : ζ ≤ T.a * (c✝ * cos H)
    --> hP : P = depth * (1 + (cos H)⁻¹ + T.a * cosh c✝ / ζ) / ζ;  a b : ℝ  ⊢ |pp a + pp b + pp c + E₀| ≤ V
    have : ∀ r, 0 ≤ pp r ∧ pp r ≤ depth := fun r => ⟨by unfold pp; positivity, div_le_self dp.le (one_le_pow₀ (one_le_cosh _))⟩
    rw [hV, abs_le]; /-> ⊢ -(3 * depth + |E₀|) ≤ pp a + pp b + pp c + E₀ ∧ pp a + pp b + pp c + E₀ ≤ 3 * depth + |E₀| -/ constructor <;> linarith only [this a, this b, this c, le_abs_self E₀, neg_abs_le E₀]
  have aR : ∀ y ∈ II, ∀ z ∈ II, An τ (T.R E₀ · y z) M := fun y hy z hz => by
    --> y : ℝ;  hy : y ∈ Icc (-1) 1;  z : ℝ;  hz : z ∈ Icc (-1) 1  ⊢ An τ (fun x => T.R E₀ x y z) M
    have p0 : ∀ r, 0 ≤ r → |r * pp r| ≤ depth := fun r h => by
      --> r : ℝ;  h : 0 ≤ r  ⊢ |r * pp r| ≤ depth
      rw [pp, abs_of_nonneg (by positivity), ← mul_div_assoc, div_le_iff₀ (by positivity)]
      --> ⊢ r * depth ≤ depth * cosh r ^ 2
      linear_combination depth * (self_le_sinh_iff.2 h + (sinh_lt_cosh r).le + cosh r * one_le_cosh r)
    have k := aK y hy z hz
    --> k : ∀ (i j k a b c : Fin 3), An τ (fun x => T.g x ^ ↑i * T.g y ^ ↑j * T.g z ^ ↑k * jets T.n T.C T.e x y z a b c) (K i j k a b c)
    refine (((part_an E₀ (.const (p0 _ (add_nonneg (g0 y hy) (g0 z hz)))) k).add (part_an E₀ (sc.pot a0 c0 ζ0 h1 h2 h3 (g0 z hz)) fun i j l a b c => k j i l b a c)).add
      (part_an E₀ (sc.pot a0 c0 ζ0 h1 h2 h3 (g0 y hy)) fun i j l a b c => k j l i b c a)).congr (fun x _ => ?_) (by rw [hM, hP])
    --> rules : Rule τ m x✝¹ (fun i => w i * (1 - x✝¹ i)) (fun x => 1) ε₁ 3 ∧ Rule τ m x✝¹ w (fun y => (1 - y + η)⁻¹) ε₂ Λ
    --> S2 : (sum3 m x✝¹ (fun i => w i * T.κ δ₀ (x✝¹ i)) fun x y z => T.R E₀ x y z * T.R E₀ x y z) ≤ s₂
    --> S3 : s₃ ≤ sum3 m x✝¹ (fun i => w i * (1 - x✝¹ i) * T.G (x✝¹ i)) …
    --> final : (… + (L + E - 2 * E₀) * sum3 m x✝¹ (fun i => w i * (1 - x✝¹ i) * T.G (x✝¹ i)) …) + … < …
    --> x : ℝ;  x✝ : x ∈ Icc (-1) 1  ⊢ (long)
    simp only [part, R, res, resV, vol, cf, pp, Fin.val_zero, Fin.val_one, Fin.val_two]
    generalize depth / cosh (T.g y + T.g z) ^ 2 = v0
    --> v0 : ℝ  ⊢ (long)
    simp only [show T.a * sinh (cheb T.d T.p x) = T.g x from rfl]
    ring
  have mJ := T.jets_meas
  --> mJ : ∀ (a b c : Fin 3), Measurable fun p => jets T.n T.C T.e p.1 p.2.1 p.2.2 a b c
  have mg : Measurable T.g := Continuous.measurable (by unfold g; /-> ⊢ Continuous fun x => T.a * sinh (cheb T.d T.p x) -/ fun_prop)
  have mR : Measurable fun p : R3 => T.R E₀ p.1 p.2.1 p.2.2 := by
    obtain ⟨K, e⟩ : ∃ K : Fin 3 → Fin 3 → Fin 3 → R3 → ℝ, ∀ (p : R3) a b c, jets T.n T.C T.e p.1 p.2.1 p.2.2 a b c = K a b c p := ⟨_, fun _ _ _ _ => rfl⟩
    simp only [R, res, resV, vol, cf, pp, e] at mJ ⊢
    --> mJ : ∀ (a b c : Fin 3), Measurable fun p => K a b c p  ⊢ (long)
    fun_prop
  have r1 := rules.1.mul hτ (aG τ) (by unfold G; /-> ⊢ Continuous fun x => -T.a * cosh (cheb T.d T.p x) * cheb T.d (der T.d T.p) x -/ fun_prop)
  --> r1 : Rule τ m x (fun i => w i * (1 - x i) * T.G (x i)) (fun y => 1 * T.G y) (ε₁ * T.GB τ) (3 * T.GB τ)
  have r2 : Rule τ m x (fun i => w i * T.κ δ₀ (x i)) (fun y => (1 - y + η)⁻¹ * T.κ δ₀ y) _ _ := Rule.tilt rules hτ hη (inv_pos.2 d0).le N0 aκ
  --> r2 : Rule τ m x (fun i => w i * T.κ δ₀ (x i)) (fun y => (1 - y + η)⁻¹ * T.κ δ₀ y) (ε₂ * (nrm T.d (der T.d T.p) 0 * (δ₀⁻¹ + 1 + cosh τ))) (nrm T.d (der T.d T.p) 0 * (δ₀⁻¹ * Λ + 3))
  obtain ⟨i1, q1⟩ := r1.three hτ _ ((T.R_sym hC E₀).mul (T.ψ_sym hC)) (mR.mul (mJ 0 0 0)) fun y hy z hz => (aR y hy z hz).mul (aJ y hy z hz 0 0 0)
  --> i1 : Integrable (fun p => 1 * T.G p.1 * (1 * T.G p.2.1 * (1 * T.G p.2.2 * (T.R E₀ p.1 p.2.1 p.2.2 * T.ψ p.1 p.2.1 p.2.2)))) cube
  --> q1 : |∫ (p : R3), 1 * T.G p.1 * (1 * T.G p.2.1 * (1 * T.G p.2.2 * (T.R E₀ p.1 p.2.1 p.2.2 * T.ψ p.1 p.2.1 p.2.2))) ∂cube - sum3 m x (fun i => w i * (1 - x i) * T.G (x i)) fun x y z => T.R E₀ x y z * T.ψ x y z| ≤ 3 * (ε₁ * T.GB τ) * (3 * T.GB τ) ^ 2 * (M * J 0 0 0)
  obtain ⟨i2, q2⟩ := r2.three hτ _ ((T.R_sym hC E₀).mul (T.R_sym hC E₀)) (mR.mul mR) fun y hy z hz => (aR y hy z hz).mul (aR y hy z hz)
  --> i2 : Integrable (fun p => (1 - p.1 + η)⁻¹ * T.κ δ₀ p.1 * ((1 - p.2.1 + η)⁻¹ * T.κ δ₀ p.2.1 * ((1 - p.2.2 + η)⁻¹ * T.κ δ₀ p.2.2 * (T.R E₀ p.1 p.2.1 p.2.2 * T.R E₀ p.1 p.2.1 p.2.2)))) cube
  --> q2 : |∫ (p : R3), (1 - p.1 + η)⁻¹ * T.κ δ₀ p.1 * ((1 - p.2.1 + η)⁻¹ * T.κ δ₀ p.2.1 * ((1 - p.2.2 + η)⁻¹ * T.κ δ₀ p.2.2 * (T.R E₀ p.1 p.2.1 p.2.2 * T.R E₀ p.1 p.2.1 p.2.2))) ∂cube - sum3 m x (fun i => w i * T.κ δ₀ (x i)) fun x y z => T.R E₀ x y z * T.R E₀ x y z| ≤ 3 * (ε₂ * (nrm T.d (der T.d T.p) 0 * (δ₀⁻¹ + 1 + cosh τ))) * (nrm T.d (der T.d T.p) 0 * (δ₀⁻¹ * Λ + 3)) ^ 2 * (M * M)
  obtain ⟨i3, q3⟩ := r1.three hτ _ (T.vol_sym.mul ((T.ψ_sym hC).mul (T.ψ_sym hC))) (M := vol (T.gB τ) (T.gB 0) (T.gB 0) * (J 0 0 0 * J 0 0 0))
    (.fun_mul (by unfold vol; fun_prop) ((mJ 0 0 0).mul (mJ 0 0 0))) fun y hy z hz =>
      ((((cg y hy).add (cg z hz)).mul ((ag τ).add (cg z hz))).mul ((ag τ).add (cg y hy))).mul ((aJ y hy z hz 0 0 0).mul (aJ y hy z hz 0 0 0))
  --> i3 : Integrable (fun p => 1 * T.G p.1 * (1 * T.G p.2.1 * (1 * T.G p.2.2 * (vol (T.g p.1) (T.g p.2.1) (T.g p.2.2) * (T.ψ p.1 p.2.1 p.2.2 * T.ψ p.1 p.2.1 p.2.2))))) cube
  --> q3 : |∫ (p : R3), 1 * T.G p.1 * (1 * T.G p.2.1 * (1 * T.G p.2.2 * (vol (T.g p.1) (T.g p.2.1) (T.g p.2.2) * (T.ψ p.1 p.2.1 p.2.2 * T.ψ p.1 p.2.1 p.2.2)))) ∂cube - sum3 m x (fun i => w i * (1 - x i) * T.G (x i)) fun x y z => vol (T.g x) (T.g y) (T.g z) * (T.ψ x y z * T.ψ x y z)| ≤ 3 * (ε₁ * T.GB τ) * (3 * T.GB τ) ^ 2 * (vol (T.gB τ) (T.gB 0) (T.gB 0) * (J 0 0 0 * J 0 0 0))
  obtain ⟨Y, i4, q4, eY⟩ : ∃ Y : R3 → ℝ, Integrable Y cube ∧ ∫ p, Y p ∂cube ≤ 200 * (200 * 200) ∧
      ∀ p, Y p = (1 - p.1) ^ (-99 / 100 : ℝ) * ((1 - p.2.1) ^ (-99 / 100 : ℝ) * (1 - p.2.2) ^ (-99 / 100 : ℝ)) := by
    obtain ⟨k, e⟩ : ∃ k : ℝ → ℝ, ∀ x, (1 - x) ^ (-99 / 100 : ℝ) = k x := ⟨_, fun _ => rfl⟩
    have l := layer
    --> l : IntegrableOn (fun x => (1 - x) ^ (-99 / 100)) (Icc (-1) 1) volume ∧ |∫ (x : ℝ) in Icc (-1) 1, (1 - x) ^ (-99 / 100)| ≤ 200
    simp only [e] at l ⊢
    --> l : IntegrableOn (fun x => k x) (Icc (-1) 1) volume ∧ |∫ (x : ℝ) in Icc (-1) 1, k x| ≤ 200
    --> ⊢ ∃ Y, Integrable Y cube ∧ … ∧ ∀ (p : R3), Y p = k p.1 * (k p.2.1 * k p.2.2)
    refine ⟨_, l.1.mul_prod (l.1.mul_prod l.1), ?_, fun _ => rfl⟩
    --> ⊢ ∫ (p : R3), k p.1 * (k p.2.1 * k p.2.2) ∂cube ≤ 200 * (200 * 200)
    rw [cube, integral_prod_mul k fun p : ℝ × ℝ => k p.1 * k p.2, integral_prod_mul]
    --> ⊢ (∫ (x : ℝ) in Icc (-1) 1, k x ∂volume) * ((∫ (x : ℝ) in Icc (-1) 1, k x) * ∫ (y : ℝ) in Icc (-1) 1, k y ∂volume) ≤ 200 * (200 * 200)
    exact (le_abs_self _).trans (abs_mul_le l.2 (abs_mul_le l.2 l.2))
  have U1 : 1 ≤ T.gB 0 := le_trans (by simpa using yg 0 (by simp)) ((le_abs_self _).trans ((ag 0).le le_rfl (x := 0) (by simp)))
  have Γ0 : 0 ≤ T.GB 0 := (abs_nonneg _).trans ((aG 0).le le_rfl (x := 0) (by simp))
  have j1 := i1.const_mul (L + E - 2 * E₀)
  --> j1 : Integrable (fun x => (L + E - 2 * E₀) * (1 * T.G x.1 * (1 * T.G x.2.1 * (1 * T.G x.2.2 * (T.R E₀ x.1 x.2.1 x.2.2 * T.ψ x.1 x.2.1 x.2.2))))) cube
  have j3 := i3.const_mul (-((E₀ - L) * (E - E₀)))
  --> j3 : Integrable (fun x => -((E₀ - L) * (E - E₀)) * (1 * T.G x.1 * (1 * T.G x.2.1 * (1 * T.G x.2.2 * (vol (T.g x.1) (T.g x.2.1) (T.g x.2.2) * (T.ψ x.1 x.2.1 x.2.2 * T.ψ x.1 x.2.1 x.2.2)))))) cube
  have j4 := i4.const_mul (T.GB 0 ^ 3 * (resB V (T.gB 0) (T.gB 0) (T.gB 0) J / T.gB 0) ^ 2 * T.gB 0 * (4 * η) ^ (49 / 100 : ℝ))
  --> j4 : Integrable (fun x => T.GB 0 ^ 3 * (resB V (T.gB 0) (T.gB 0) (T.gB 0) J / T.gB 0) ^ 2 * T.gB 0 * (4 * η) ^ (49 / 100) * Y x) cube
  have ae : ∀ᵐ p ∂cube, p ∈ Ioo (-1 : ℝ) 1 ×ˢ Ioo (-1 : ℝ) 1 ×ˢ Ioo (-1 : ℝ) 1 := by
    simp only [cube, ← restrict_Ioo_eq_restrict_Icc, Measure.prod_restrict]
    --> ⊢ ∀ᵐ (p : ℝ × ℝ × ℝ) ∂(volume.prod (volume.prod volume)).restrict (Ioo (-1) 1 ×ˢ Ioo (-1) 1 ×ˢ Ioo (-1) 1), …
    exact ae_restrict_mem (measurableSet_Ioo.prod (measurableSet_Ioo.prod measurableSet_Ioo))
  have key : ∀ {Z A B : R3 → ℝ}, Integrable A cube → Integrable B cube → Measurable Z → (∀ᵐ p ∂cube, ∃ z, 0 ≤ z ∧ z ≤ A p ∧ Z p = z + B p) →
      (∫ p, A p ∂cube) + ∫ p, B p ∂cube < 0 → ∫ p, Z p ∂cube < 0 := fun {Z A B} iA iB mZ h k => by
    --> Z A B : R3 → ℝ;  iA : Integrable A cube;  iB : Integrable B cube;  mZ : Measurable Z
    --> h : ∀ᵐ (p : R3) ∂cube, ∃ z, 0 ≤ z ∧ z ≤ A p ∧ Z p = z + B p
    --> k : ∫ (p : R3), A p ∂cube + ∫ (p : R3), B p ∂cube < 0  ⊢ ∫ (p : R3), Z p ∂cube < 0
    have up : ∀ᵐ p ∂cube, Z p ≤ A p + B p := h.mono fun p ⟨z, _, a, b⟩ => by linarith only [a, b]
    rw [← integral_add iA iB] at k
    --> k : ∫ (a : R3), A a + B a ∂cube < 0
    exact (integral_mono_ae (integrable_of_le_of_le mZ.aestronglyMeasurable (h.mono fun p ⟨z, a, _, b⟩ => by linarith only [a, b]) up iB (iA.add iB)) (iA.add iB) up).trans_lt k
  have shift : ∀ E x y z, res E (T.g x) (T.g y) (T.g z) (jets T.n T.C T.e x y z) = T.R E₀ x y z + (E - E₀) * vol (T.g x) (T.g y) (T.g z) * T.ψ x y z :=
    fun E x y z => by simp only [R, res, resV, ψ]; ring
  simp only [shift]
  --> ⊢ ∫ (p : R3), T.G p.1 * T.G p.2.1 * T.G p.2.2 * ((T.R E₀ p.1 p.2.1 p.2.2 + (L - E₀) * … * T.ψ p.1 p.2.1 p.2.2) * (T.R E₀ p.1 p.2.1 p.2.2 + (E - E₀) * vol (T.g p.1) (T.g p.2.1) (T.g p.2.2) * T.ψ p.1 p.2.1 p.2.2) / vol (T.g p.1) (T.g p.2.1) (T.g p.2.2)) ∂cube < 0
  refine key (i2.fun_add j4) (j1.fun_add j3) ?_ (ae.mono ?_) ?_
  --> ⊢ Measurable fun p => …
  · have mG : Measurable T.G := Continuous.measurable (by unfold G; fun_prop)
    have mv : Measurable fun p : R3 => vol (T.g p.1) (T.g p.2.1) (T.g p.2.2) := by unfold vol; /-> ⊢ Measurable fun p => (T.g p.2.1 + T.g p.2.2) * (T.g p.1 + T.g p.2.2) * (T.g p.1 + T.g p.2.1) -/ fun_prop
    exact .fun_mul (by fun_prop) (((mR.fun_add ((mv.const_mul _).fun_mul (mJ 0 0 0))).fun_mul (mR.fun_add ((mv.const_mul _).fun_mul (mJ 0 0 0)))).fun_div mv)
  · rintro ⟨x, y, z⟩ ⟨hx, hy, hz⟩
    --> rules : Rule τ m x✝ (fun i => w i * (1 - x✝ i)) (fun x => 1) ε₁ 3 ∧ Rule τ m x✝ w (fun y => (1 - y + η)⁻¹) ε₂ Λ
    --> S2 : (sum3 m x✝ (fun i => w i * T.κ δ₀ (x✝ i)) fun x y z => T.R E₀ x y z * T.R E₀ x y z) ≤ s₂
    --> S3 : s₃ ≤ sum3 m x✝ (fun i => w i * (1 - x✝ i) * T.G (x✝ i)) …
    --> final : (… + (L + E - 2 * E₀) * sum3 m x✝ (fun i => w i * (1 - x✝ i) * T.G (x✝ i)) …) + … < …
    --> r1 : Rule τ m x✝ (fun i => w i * (1 - x✝ i) * T.G (x✝ i)) (fun y => 1 * T.G y) (ε₁ * T.GB τ) (3 * T.GB τ)
    --> r2 : Rule τ m x✝ (fun i => w i * T.κ δ₀ (x✝ i)) (fun y => (1 - y + η)⁻¹ * T.κ δ₀ y) … …
    --> q1 : |… - sum3 m x✝ (fun i => w i * (1 - x✝ i) * T.G (x✝ i)) …| ≤ …
    --> q2 : |… - sum3 m x✝ (fun i => w i * T.κ δ₀ (x✝ i)) …| ≤ …
    --> q3 : |… - sum3 m x✝ (fun i => w i * (1 - x✝ i) * T.G (x✝ i)) …| ≤ …;  x y z : ℝ
    --> hx : (x, y, z).1 ∈ Ioo (-1) 1;  hy : (x, y, z).2.1 ∈ Ioo (-1) 1;  hz : (x, y, z).2.2 ∈ Ioo (-1) 1
    --> ⊢ (long)
    have one : ∀ x ∈ Ioo (-1 : ℝ) 1, 0 < 1 - x ∧ 1 - x ≤ 2 ∧ 1 - x ≤ T.g x ∧ T.g x ≤ T.gB 0 ∧ 0 ≤ T.G x ∧ T.G x ≤ T.GB 0 ∧ T.G x * (1 - x) ≤ T.g x * T.κ δ₀ x := by
      intro x h
      --> rules : Rule τ m x✝¹ (fun i => w i * (1 - x✝¹ i)) (fun x => 1) ε₁ 3 ∧ Rule τ m x✝¹ w (fun y => (1 - y + η)⁻¹) ε₂ Λ
      --> S2 : (sum3 m x✝¹ (fun i => w i * T.κ δ₀ (x✝¹ i)) fun x y z => T.R E₀ x y z * T.R E₀ x y z) ≤ s₂
      --> S3 : s₃ ≤ sum3 m x✝¹ (fun i => w i * (1 - x✝¹ i) * T.G (x✝¹ i)) …
      --> final : (… + (L + E - 2 * E₀) * sum3 m x✝¹ (fun i => w i * (1 - x✝¹ i) * T.G (x✝¹ i)) …) + … < …
      --> r1 : Rule τ m x✝¹ (fun i => w i * (1 - x✝¹ i) * T.G (x✝¹ i)) (fun y => 1 * T.G y) (ε₁ * T.GB τ) (3 * T.GB τ)
      --> r2 : Rule τ m x✝¹ (fun i => w i * T.κ δ₀ (x✝¹ i)) (fun y => (1 - y + η)⁻¹ * T.κ δ₀ y) … …
      --> q1 : |… - sum3 m x✝¹ (fun i => w i * (1 - x✝¹ i) * T.G (x✝¹ i)) …| ≤ …
      --> q2 : |… - sum3 m x✝¹ (fun i => w i * T.κ δ₀ (x✝¹ i)) …| ≤ …
      --> q3 : |… - sum3 m x✝¹ (fun i => w i * (1 - x✝¹ i) * T.G (x✝¹ i)) …| ≤ …
      --> hx : (x✝, y, z).1 ∈ Ioo (-1) 1;  hy : (x✝, y, z).2.1 ∈ Ioo (-1) 1;  hz : (x✝, y, z).2.2 ∈ Ioo (-1) 1
      --> h : x ∈ Ioo (-1) 1
      have hx := Ioo_subset_Icc_self h
      --> hx : x ∈ Icc (-1) 1
      have y0 := sub_pos.2 h.2
      --> y0 : 0 < 1 - x
      refine ⟨y0, by linarith only [h.1], yg x hx, (le_abs_self _).trans ((ag 0).le le_rfl hx), zero_le_one.trans (G1 x hx), (le_abs_self _).trans ((aG 0).le le_rfl hx), ?_⟩
      --> ⊢ T.G x * (1 - x) ≤ T.g x * T.κ δ₀ x
      have a := (abs_le.1 ((cheb_an T.d (der T.d T.p) 0).le le_rfl hx)).1
      --> a : -nrm T.d (der T.d T.p) 0 ≤ cheb T.d (der T.d T.p) x
      have b : cosh (cheb T.d T.p x) - sinh (cheb T.d T.p x) ≤ 1 := by simpa using (gy x hx).2
      have c : T.a * (1 - x) ≤ T.g x * δ₀⁻¹ := by rw [le_mul_inv_iff₀ d0]; /-> ⊢ T.a * (1 - x) * δ₀ ≤ T.g x -/ linarith only [(gy x hx).1]
      unfold G κ g at *
      --> S2 : (sum3 m x✝¹ (fun i => w i * (nrm T.d (der T.d T.p) 0 * (δ₀⁻¹ + 1 - x✝¹ i))) …) ≤ s₂
      --> S3 : s₃ ≤ sum3 m x✝¹ (fun i => w i * (1 - x✝¹ i) * (-T.a * cosh (cheb T.d T.p (x✝¹ i)) * cheb T.d (der T.d T.p) (x✝¹ i))) fun x y z => vol (T.a * sinh (cheb T.d T.p x)) (T.a * sinh (cheb T.d T.p y)) (T.a * sinh (cheb T.d T.p z)) * (T.ψ x y z * T.ψ x y z)
      --> final : (… + (L + E - 2 * E₀) * sum3 m x✝¹ (fun i => w i * (1 - x✝¹ i) * (-T.a * cosh (cheb T.d T.p (x✝¹ i)) * cheb T.d (der T.d T.p) (x✝¹ i))) …) + … < …
      --> G1 : ∀ x ∈ Icc (-1) 1, 1 ≤ -T.a * cosh (cheb T.d T.p x) * cheb T.d (der T.d T.p) x
      --> ag : ∀ (τ : ℝ), An τ (fun x => T.a * sinh (cheb T.d T.p x)) (T.gB τ)
      --> aG : ∀ (τ : ℝ), An τ (fun x => -T.a * cosh (cheb T.d T.p x) * cheb T.d (der T.d T.p) x) (T.GB τ)
      --> aκ : An τ (fun x => nrm T.d (der T.d T.p) 0 * (δ₀⁻¹ + 1 - x)) (nrm T.d (der T.d T.p) 0 * (δ₀⁻¹ + 1 + cosh τ))
      --> gy : ∀ x ∈ Icc (-1) 1, T.a * δ₀ * (1 - x) ≤ T.a * sinh (cheb T.d T.p x) ∧ 0 ≤ cheb T.d T.p x
      --> yg : ∀ x ∈ Icc (-1) 1, 1 - x ≤ T.a * sinh (cheb T.d T.p x)
      --> g0 : ∀ x ∈ Icc (-1) 1, 0 ≤ T.a * sinh (cheb T.d T.p x)
      --> cg : ∀ y ∈ Icc (-1) 1, An τ (fun x => T.a * sinh (cheb T.d T.p y)) (T.gB 0)
      --> aK : ∀ y ∈ Icc (-1) 1, ∀ z ∈ Icc (-1) 1, ∀ (i j k a b c : Fin 3), An τ (fun x => (T.a * sinh (cheb T.d T.p x)) ^ ↑i * (T.a * sinh (cheb T.d T.p y)) ^ ↑j * (T.a * sinh (cheb T.d T.p z)) ^ ↑k * jets T.n T.C T.e x y z a b c) (K i j k a b c)
      --> mg : Measurable fun x => T.a * sinh (cheb T.d T.p x)
      --> r1 : Rule τ m x✝¹ (fun i => w i * (1 - x✝¹ i) * (-T.a * cosh (cheb T.d T.p (x✝¹ i)) * cheb T.d (der T.d T.p) (x✝¹ i))) (fun y => 1 * (-T.a * cosh (cheb T.d T.p y) * cheb T.d (der T.d T.p) y)) (ε₁ * T.GB τ) (3 * T.GB τ)
      --> r2 : Rule τ m x✝¹ (fun i => w i * (nrm T.d (der T.d T.p) 0 * (δ₀⁻¹ + 1 - x✝¹ i))) (fun y => (1 - y + η)⁻¹ * (nrm T.d (der T.d T.p) 0 * (δ₀⁻¹ + 1 - y))) … …
      --> i1 : Integrable (fun p => 1 * (-T.a * cosh (cheb T.d T.p p.1) * cheb T.d (der T.d T.p) p.1) * (1 * (-T.a * cosh (cheb T.d T.p p.2.1) * cheb T.d (der T.d T.p) p.2.1) * (1 * (-T.a * cosh (cheb T.d T.p p.2.2) * cheb T.d (der T.d T.p) p.2.2) * …))) cube
      --> q1 : |∫ (p : R3), 1 * (-T.a * cosh (cheb T.d T.p p.1) * cheb T.d (der T.d T.p) p.1) * (1 * (-T.a * cosh (cheb T.d T.p p.2.1) * cheb T.d (der T.d T.p) p.2.1) * (1 * (-T.a * cosh (cheb T.d T.p p.2.2) * cheb T.d (der T.d T.p) p.2.2) * …)) ∂cube - sum3 m x✝¹ (fun i => w i * (1 - x✝¹ i) * (-T.a * cosh (cheb T.d T.p (x✝¹ i)) * cheb T.d (der T.d T.p) (x✝¹ i))) …| ≤ …
      --> i2 : Integrable (fun p => (1 - p.1 + η)⁻¹ * (nrm T.d (der T.d T.p) 0 * (δ₀⁻¹ + 1 - p.1)) * ((1 - p.2.1 + η)⁻¹ * (nrm T.d (der T.d T.p) 0 * (δ₀⁻¹ + 1 - p.2.1)) * ((1 - p.2.2 + η)⁻¹ * (nrm T.d (der T.d T.p) 0 * (δ₀⁻¹ + 1 - p.2.2)) * …))) cube
      --> q2 : |∫ (p : R3), (1 - p.1 + η)⁻¹ * (nrm T.d (der T.d T.p) 0 * (δ₀⁻¹ + 1 - p.1)) * ((1 - p.2.1 + η)⁻¹ * (nrm T.d (der T.d T.p) 0 * (δ₀⁻¹ + 1 - p.2.1)) * ((1 - p.2.2 + η)⁻¹ * (nrm T.d (der T.d T.p) 0 * (δ₀⁻¹ + 1 - p.2.2)) * …)) ∂cube - sum3 m x✝¹ (fun i => w i * (nrm T.d (der T.d T.p) 0 * (δ₀⁻¹ + 1 - x✝¹ i))) …| ≤ …
      --> i3 : Integrable (fun p => 1 * (-T.a * cosh (cheb T.d T.p p.1) * cheb T.d (der T.d T.p) p.1) * (1 * (-T.a * cosh (cheb T.d T.p p.2.1) * cheb T.d (der T.d T.p) p.2.1) * (1 * (-T.a * cosh (cheb T.d T.p p.2.2) * cheb T.d (der T.d T.p) p.2.2) * (vol (T.a * sinh (cheb T.d T.p p.1)) (T.a * sinh (cheb T.d T.p p.2.1)) (T.a * sinh (cheb T.d T.p p.2.2)) * …)))) cube
      --> j1 : Integrable (fun x => (L + E - 2 * E₀) * (1 * (-T.a * cosh (cheb T.d T.p x.1) * cheb T.d (der T.d T.p) x.1) * (1 * (-T.a * cosh (cheb T.d T.p x.2.1) * cheb T.d (der T.d T.p) x.2.1) * (1 * (-T.a * cosh (cheb T.d T.p x.2.2) * cheb T.d (der T.d T.p) x.2.2) * …)))) cube
      --> j3 : Integrable (fun x => -((E₀ - L) * (E - E₀)) * (1 * (-T.a * cosh (cheb T.d T.p x.1) * cheb T.d (der T.d T.p) x.1) * (1 * (-T.a * cosh (cheb T.d T.p x.2.1) * cheb T.d (der T.d T.p) x.2.1) * (1 * (-T.a * cosh (cheb T.d T.p x.2.2) * cheb T.d (der T.d T.p) x.2.2) * (vol (T.a * sinh (cheb T.d T.p x.1)) (T.a * sinh (cheb T.d T.p x.2.1)) (T.a * sinh (cheb T.d T.p x.2.2)) * …))))) cube
      --> shift : ∀ (E x y z : ℝ), res E (T.a * sinh (cheb T.d T.p x)) (T.a * sinh (cheb T.d T.p y)) (T.a * sinh (cheb T.d T.p z)) (jets T.n T.C T.e x y z) = T.R E₀ x y z + (E - E₀) * vol (T.a * sinh (cheb T.d T.p x)) (T.a * sinh (cheb T.d T.p y)) (T.a * sinh (cheb T.d T.p z)) * T.ψ x y z
      --> c : T.a * (1 - x) ≤ T.a * sinh (cheb T.d T.p x) * δ₀⁻¹
      --> ⊢ -T.a * cosh (cheb T.d T.p x) * cheb T.d (der T.d T.p) x * (1 - x) ≤ T.a * sinh (cheb T.d T.p x) * (nrm T.d (der T.d T.p) 0 * (δ₀⁻¹ + 1 - x))
      linear_combination T.a * cosh (cheb T.d T.p x) * mul_le_mul_of_nonneg_left a y0.le + nrm T.d (der T.d T.p) 0 * (T.a * mul_le_mul_of_nonneg_left b y0.le + c)
    have ix := Ioo_subset_Icc_self hx; have iy := Ioo_subset_Icc_self hy; have iz := Ioo_subset_Icc_self hz
    --> ix : (x, y, z).1 ∈ Icc (-1) 1;  iy : (x, y, z).2.1 ∈ Icc (-1) 1;  iz : (x, y, z).2.2 ∈ Icc (-1) 1
    --> ⊢ (long)
    dsimp only at hx hy hz ix iy iz ⊢
    --> hx : x ∈ Ioo (-1) 1;  hy : y ∈ Ioo (-1) 1;  hz : z ∈ Ioo (-1) 1;  ix : x ∈ Icc (-1) 1
    --> iy : y ∈ Icc (-1) 1;  iz : z ∈ Icc (-1) 1  ⊢ (long)
    have gp : ∀ {x}, x ∈ Ioo (-1 : ℝ) 1 → 0 < T.g x := fun h => (one _ h).1.trans_le (one _ h).2.2.1
    have vp : 0 < vol (T.g x) (T.g y) (T.g z) := by have := gp hx; have := gp hy; have := gp hz; unfold vol; /-> this✝¹ : 0 < T.g x;  this✝ : 0 < T.g y;  this : 0 < T.g z  ⊢ 0 < (T.g y + T.g z) * (T.g x + T.g z) * (T.g x + T.g y) -/ positivity
    have W := weight_le (u := fun i => T.g (![x, y, z] i)) (y := fun i => 1 - ![x, y, z] i) (G := fun i => T.G (![x, y, z] i)) (κ := fun i => T.κ δ₀ (![x, y, z] i))
      (R := T.R E₀ x y z) hη U1 (fun i => one _ (by fin_cases i <;> assumption)) fun ρ a b c d =>
        res_small (bV _ _ _) ((abs_of_pos (gp hx)).trans_le a) ((abs_of_pos (gp hy)).trans_le b) ((abs_of_pos (gp hz)).trans_le c)
          (fun a b c => (aJ y iy z iz a b c).le hτ ix) d
    simp only [Matrix.cons_val] at W
    --> W : T.G x * T.G y * T.G z * (T.R E₀ x y z * T.R E₀ x y z / vol (T.g x) (T.g y) (T.g z)) ≤ (1 - x + η)⁻¹ * T.κ δ₀ x * ((1 - y + η)⁻¹ * T.κ δ₀ y * ((1 - z + η)⁻¹ * T.κ δ₀ z * (T.R E₀ x y z * T.R E₀ x y z))) + T.GB 0 ^ 3 * (resB V (T.gB 0) (T.gB 0) (T.gB 0) J / T.gB 0) ^ 2 * T.gB 0 * (4 * η) ^ (49 / 100) * ((1 - x) ^ (-99 / 100) * ((1 - y) ^ (-99 / 100) * (1 - z) ^ (-99 / 100)))
    --> ⊢ (long)
    rw [eY]
    refine ⟨_, ?_, W, by field_simp; /-> ⊢ T.G x * T.G y * T.G z * (T.R E₀ x y z + (L - E₀) * vol (T.g x) (T.g y) (T.g z) * T.ψ x y z) * (T.R E₀ x y z + vol (T.g x) (T.g y) (T.g z) * T.ψ x y z * (E - E₀)) = T.G x * T.G y * T.G z * (T.R E₀ x y z ^ 2 + vol (T.g x) (T.g y) (T.g z) * T.ψ x y z * (T.R E₀ x y z * (L + E - E₀ * 2) + -(vol (T.g x) (T.g y) (T.g z) * T.ψ x y z * (E - E₀) * (E₀ - L)))) -/ ring⟩
    --> ⊢ 0 ≤ T.G x * T.G y * T.G z * (T.R E₀ x y z * T.R E₀ x y z / vol (T.g x) (T.g y) (T.g z))
    have := G1 x ix; have := G1 y iy; have := G1 z iz; have := mul_self_nonneg (T.R E₀ x y z)
    --> this✝² : 1 ≤ T.G x;  this✝¹ : 1 ≤ T.G y;  this✝ : 1 ≤ T.G z;  this : 0 ≤ T.R E₀ x y z * T.R E₀ x y z
    positivity
  · rw [integral_add i2 j4, integral_add j1 j3, integral_const_mul, integral_const_mul, integral_const_mul]
    have p := mul_nonneg (sub_nonneg.2 hL) (sub_nonneg.2 hE)
    --> p : 0 ≤ (E₀ - L) * (E - E₀)  ⊢ (long)
    linear_combination final + S2 + (abs_le.1 q2).2 + (le_abs_self _).trans (abs_mul_le (x := L + E - 2 * E₀) le_rfl q1)
      + mul_le_mul_of_nonneg_left (add_le_add S3 (abs_le.1 q3).1) p
      + T.GB 0 ^ 3 * (resB V (T.gB 0) (T.gB 0) (T.gB 0) J / T.gB 0) ^ 2 * T.gB 0 * (4 * η) ^ (49 / 100 : ℝ) * q4

end Trial
end Efimov
end

/-! # What the numerical facts say -/
noncomputable section
set_option maxRecDepth 10000
namespace Efimov
open Set Real
open Numerics (shells st sb sU sigma sm mu nu sc se cells gn gc ga spot mix steps radius within field cut which cuts ceiling trials
  terms degree rank nodes moments scale corner zeta eta slack tau height delta angle weight chart reach hint centre upper lower big)

lemma ch_eq (x : ℝ) : Numerics.ch x = cosh x := by simp [Numerics.ch, cosh_eq]
lemma sh_eq (x : ℝ) : Numerics.sh x = sinh x := by simp [Numerics.sh, sinh_eq]
lemma strength_eq : Numerics.strength = depth := by norm_num [Numerics.strength, depth]
lemma well_eq (s : ℝ) : Numerics.well s = well s := by simp only [Numerics.well, well, ch_eq, strength_eq]
lemma top_eq' (j : ℕ) (h : ℝ) : Numerics.top j h = topB (mix j 0) (sc j) (st j) h := by
  simp only [Numerics.top, topB, nearest, Nat.cast_ofNat, Nat.cast_zero]

section
open Numerics (knots hN hn hd hG ea eb kt kk kb ks kw kv mean mean3 span)

lemma lapm_mul (f : Alg) (a b : ℕ) : Av (f * lapm a b) = 4 * (((a + b) * (a + b + 2) : ℕ) * Av (f * mon a b) - (a * (a - 1) : ℕ) * Av (f * mon (a - 1 - 1) b)
    - (b * (b - 1) : ℕ) * Av (f * mon a (b - 1 - 1)) + (a * b : ℕ) * Av (f * mon (a - 1) (b - 1))) := by
  simp only [lapm, drop, eig, mul_sub f, mul_add f, mul_smul_comm, map_sub, map_add, map_smul, smul_eq_mul, Nat.cast_mul, Nat.cast_add, Nat.cast_ofNat]; /-> ⊢ 4 * (↑a + ↑b) * (↑a + ↑b + 2) * Av (f * mon a b) - (4 * ↑a * ↑(a - 1) * Av (f * mon (a - 1 - 1) b) + 4 * ↑b * ↑(b - 1) * Av (f * mon a (b - 1 - 1)) - 4 * ↑a * ↑b * Av (f * mon (a - 1) (b - 1))) = 4 * ((↑a + ↑b) * (↑a + ↑b + 2) * Av (f * mon a b) - ↑a * ↑(a - 1) * Av (f * mon (a - 1 - 1) b) - ↑b * ↑(b - 1) * Av (f * mon a (b - 1 - 1)) + ↑a * ↑b * Av (f * mon (a - 1) (b - 1))) -/ ring

lemma mean_eq (a b : ℕ) : mean a b = Av (mon a b) := by
  induction h : a + b using Nat.strong_induction_on generalizing a b with | _ n ih => ?_
  --> n : ℕ;  ih : ∀ m < n, ∀ (a b : ℕ), a + b = m → mean a b = Av (mon a b);  h : a + b = n
  rw [mean]
  --> ⊢ (if a + b = 0 then 1 else (((if 0 < a then ↑(a * (a - 1)) * mean (a - 1 - 1) b else 0) + if 0 < b then ↑(b * (b - 1)) * mean a (b - 1 - 1) else 0) - if 0 < a then ↑(a * b) * mean (a - 1) (b - 1) else 0) / ↑((a + b) * (a + b + 2))) = Av (mon a b)
  by_cases z : a + b = 0
  --> z : a + b = 0
  · obtain ⟨rfl, rfl⟩ := Nat.add_eq_zero_iff.1 z; /-> h : 0 + 0 = n;  z : 0 + 0 = 0  ⊢ (if 0 + 0 = 0 then 1 else (((if 0 < 0 then ↑(0 * (0 - 1)) * mean (0 - 1 - 1) 0 else 0) + if 0 < 0 then ↑(0 * (0 - 1)) * mean 0 (0 - 1 - 1) else 0) - if 0 < 0 then ↑(0 * 0) * mean (0 - 1) (0 - 1) else 0) / ↑((0 + 0) * (0 + 0 + 2))) = Av (mon 0 0) -/ simp [mon, Av_one]
  --> z : ¬a + b = 0
  have l := lapm_mul 1 a b
  --> l : Av (1 * lapm a b) = 4 * (↑((a + b) * (a + b + 2)) * Av (1 * mon a b) - ↑(a * (a - 1)) * Av (1 * mon (a - 1 - 1) b) - ↑(b * (b - 1)) * Av (1 * mon a (b - 1 - 1)) + ↑(a * b) * Av (1 * mon (a - 1) (b - 1)))
  simp only [one_mul, lapm_av] at l
  --> l : 0 = 4 * (↑((a + b) * (a + b + 2)) * Av (mon a b) - ↑(a * (a - 1)) * Av (mon (a - 1 - 1) b) - ↑(b * (b - 1)) * Av (mon a (b - 1 - 1)) + ↑(a * b) * Av (mon (a - 1) (b - 1)))
  have t : ∀ c k p q : ℕ, (0 < c → p + q < n) → (if 0 < c then (c * k : ℕ) * mean p q else 0) = (c * k : ℕ) * Av (mon p q) := fun c k p q e => by
    --> c k p q : ℕ;  e : 0 < c → p + q < n
    --> ⊢ (if 0 < c then ↑(c * k) * mean p q else 0) = ↑(c * k) * Av (mon p q)
    rcases c.eq_zero_or_pos with rfl | c0
    --> e : 0 < 0 → p + q < n  ⊢ (if 0 < 0 then ↑(0 * k) * mean p q else 0) = ↑(0 * k) * Av (mon p q)
    exacts [by simp, by rw [if_pos c0, ih _ (e c0) p q rfl]]
  rw [if_neg z, t _ _ _ _ (by omega), t _ _ _ _ (by omega), t _ _ _ _ (by omega), div_eq_iff (Nat.cast_ne_zero.2 (by positivity))]
  --> ⊢ ↑(a * (a - 1)) * Av (mon (a - 1 - 1) b) + ↑(b * (b - 1)) * Av (mon a (b - 1 - 1)) - ↑(a * b) * Av (mon (a - 1) (b - 1)) = Av (mon a b) * ↑((a + b) * (a + b + 2))
  linarith

lemma mean3_eq (c : ℕ) : ∀ a b, a + b + c < span → mean3 c a b = Av (mon a b * zz ^ c) := by
  induction c with
  --> ⊢ ∀ (a b : ℕ), a + b + 0 < span → mean3 0 a b = Av (mon a b * zz ^ 0)
  | zero => intro a b _; rw [mean3]; /-> a b : ℕ;  a✝ : a + b + 0 < span  ⊢ (if 0 = 0 then mean a b else if a + b + 0 < span then -mean3 (0 - 1) (a + 1) b - mean3 (0 - 1) a (b + 1) else 0) = Av (mon a b * zz ^ 0) -/ simp [mean_eq]
  | succ c ih =>
    --> ih : ∀ (a b : ℕ), a + b + c < span → mean3 c a b = Av (mon a b * zz ^ c)
    --> ⊢ ∀ (a b : ℕ), a + b + (c + 1) < span → mean3 (c + 1) a b = Av (mon a b * zz ^ (c + 1))
    intro a b h
    --> a b : ℕ;  h : a + b + (c + 1) < span
    rw [mean3, if_neg (by omega), if_pos h, Nat.add_sub_cancel, ih _ _ (by omega), ih _ _ (by omega), ← map_neg, ← map_sub, pow_succ]
    --> ⊢ Av (-(mon (a + 1) b * zz ^ c) - mon a (b + 1) * zz ^ c) = Av (mon a b * (zz ^ c * zz))
    generalize zz ^ c = f
    --> f : Alg  ⊢ Av (-(mon (a + 1) b * f) - mon a (b + 1) * f) = Av (mon a b * (f * zz))
    congr 1; unfold mon zz; /-> ⊢ -(zx ^ (a + 1) * zy ^ b * f) - zx ^ a * zy ^ (b + 1) * f = zx ^ a * zy ^ b * (f * (-zx - zy)) -/ ring

lemma expand_eq (k : ℕ) : ∀ l, Numerics.expand k l = (Polynomial.Chebyshev.T ℝ k).coeff l := by
  induction k using Nat.twoStepInduction with
  --> ⊢ ∀ (l : ℕ), Numerics.expand 0 l = (Polynomial.Chebyshev.T ℝ ↑0).coeff l
  | zero => intro l; rw [Numerics.expand]; /-> l : ℕ  ⊢ (if 0 < 2 then ↑(if l = 0 then 1 else 0) else (if 0 < l then 2 * Numerics.expand (0 - 1) (l - 1) else 0) - Numerics.expand (0 - 2) l) = … -/ simp [Polynomial.coeff_one]
  --> ⊢ ∀ (l : ℕ), Numerics.expand 1 l = (Polynomial.Chebyshev.T ℝ ↑1).coeff l
  | one => intro l; rw [Numerics.expand]; /-> l : ℕ  ⊢ (if 1 < 2 then ↑(if l = 1 then 1 else 0) else (if 0 < l then 2 * Numerics.expand (1 - 1) (l - 1) else 0) - Numerics.expand (1 - 2) l) = … -/ simp [Polynomial.coeff_X, eq_comm]
  --> a : ∀ (l : ℕ), Numerics.expand k l = (Polynomial.Chebyshev.T ℝ ↑k).coeff l
  --> b : ∀ (l : ℕ), Numerics.expand (k + 1) l = (Polynomial.Chebyshev.T ℝ ↑(k + 1)).coeff l
  --> ⊢ ∀ (l : ℕ), Numerics.expand (k + 2) l = (Polynomial.Chebyshev.T ℝ ↑(k + 2)).coeff l
  | more k a b => intro l; rw [Numerics.expand, if_neg (by omega)]; /-> l : ℕ  ⊢ (if 0 < l then 2 * Numerics.expand (k + 2 - 1) (l - 1) else 0) - Numerics.expand (k + 2 - 2) l = … -/ rcases l with _ | l <;> simp [a, b, mul_assoc]

def wells (j : ℕ) : Alg := ∑ l ∈ Finset.range hd, kv j l • (zx ^ l + zy ^ l + zz ^ l)

lemma wells_eq (j : ℕ) (p : ℝ × ℝ) : wells j p = cheb hd (kw j) (zx p) + cheb hd (kw j) (zy p) + cheb hd (kw j) (zz p) := by
  have : ∀ x, cheb hd (kw j) x = ∑ l ∈ Finset.range hd, kv j l * x ^ l := fun x => by
    --> x : ℝ  ⊢ cheb hd (kw j) x = ∑ l ∈ Finset.range hd, kv j l * x ^ l
    simp only [kv, Finset.sum_mul, cheb]
    --> ⊢ ∑ k ∈ Finset.range hd, kw j k * Tn k x = ∑ l ∈ Finset.range hd, ∑ i ∈ Finset.range hd, kw j i * Numerics.expand i l * x ^ l
    rw [Finset.sum_comm]
    --> ⊢ … = ∑ y ∈ Finset.range hd, ∑ x_1 ∈ Finset.range hd, kw j y * Numerics.expand y x_1 * x ^ x_1
    refine Finset.sum_congr rfl fun k hk => ?_
    --> k : ℕ;  hk : k ∈ Finset.range hd
    --> ⊢ kw j k * Tn k x = ∑ x_1 ∈ Finset.range hd, kw j k * Numerics.expand k x_1 * x ^ x_1
    rw [Tn, Polynomial.eval_eq_sum_range' (n := hd) (by simpa using hk)]
    --> ⊢ kw j k * ∑ i ∈ Finset.range hd, (Polynomial.Chebyshev.T ℝ ↑k).coeff i * x ^ i = …
    simp only [expand_eq, Finset.mul_sum, mul_assoc]
  simp [this, wells, Finset.sum_add_distrib]

lemma wells_mul (j c a b : ℕ) : Av (mon a b * zz ^ c * wells j) =
    ∑ l ∈ Finset.range hd, kv j l * (Av (mon (a + l) b * zz ^ c) + Av (mon a (b + l) * zz ^ c) + Av (mon a b * zz ^ (c + l))) := by
  simp only [wells, Finset.mul_sum, map_sum, mul_smul_comm, map_smul, smul_eq_mul, ← map_add]
  --> ⊢ ∑ x ∈ Finset.range hd, kv j x * Av (mon a b * zz ^ c * (zx ^ x + zy ^ x + zz ^ x)) = ∑ x ∈ Finset.range hd, kv j x * Av (mon (a + x) b * zz ^ c + mon a (b + x) * zz ^ c + mon a b * zz ^ (c + x))
  exact Finset.sum_congr rfl fun l _ => by congr 2; unfold mon; /-> l : ℕ;  x✝ : l ∈ Finset.range hd  ⊢ zx ^ a * zy ^ b * zz ^ c * (zx ^ l + zy ^ l + zz ^ l) = zx ^ (a + l) * zy ^ b * zz ^ c + zx ^ a * zy ^ (b + l) * zz ^ c + zx ^ a * zy ^ b * zz ^ (c + l) -/ ring

lemma once_eq (j : ℕ) {c a b : ℕ} (h : a + b + c + hd < span) : Numerics.once j c a b = Av (mon a b * zz ^ c * wells j) := by
  rw [wells_mul, Numerics.once]
  --> ⊢ ∑ l ∈ Finset.range hd, kv j l * (mean3 c (a + l) b + mean3 c a (b + l) + mean3 (c + l) a b) = ∑ l ∈ Finset.range hd, kv j l * (Av (mon (a + l) b * zz ^ c) + Av (mon a (b + l) * zz ^ c) + Av (mon a b * zz ^ (c + l)))
  refine Finset.sum_congr rfl fun l hl => ?_
  --> l : ℕ;  hl : l ∈ Finset.range hd
  --> ⊢ kv j l * (mean3 c (a + l) b + mean3 c a (b + l) + mean3 (c + l) a b) = kv j l * (Av (mon (a + l) b * zz ^ c) + Av (mon a (b + l) * zz ^ c) + Av (mon a b * zz ^ (c + l)))
  rw [Finset.mem_range] at hl
  --> hl : l < hd
  rw [mean3_eq, mean3_eq, mean3_eq] <;> omega

lemma meanW_eq (j : ℕ) {a b : ℕ} (h : a + b + hd < span) : Numerics.meanW j a b = Av (mon a b * wells j) := by
  rw [Numerics.meanW, if_pos h, once_eq j (c := 0) h]; /-> ⊢ Av (mon a b * zz ^ 0 * wells j) = Av (mon a b * wells j) -/ simp

lemma meanWW_eq (j : ℕ) {a b : ℕ} (h : a + b < 2 * hN) : Numerics.meanWW j a b = Av (mon a b * wells j * wells j) := by
  rw [Numerics.meanWW, if_pos h]
  --> ⊢ ∑ l ∈ Finset.range hd, kv j l * (Numerics.meanW j (a + l) b + Numerics.meanW j a (b + l) + Numerics.once j l a b) = Av (mon a b * wells j * wells j)
  nth_rw 2 [wells]
  --> ⊢ … = Av (mon a b * wells j * ∑ l ∈ Finset.range hd, kv j l • (zx ^ l + zy ^ l + zz ^ l))
  simp only [Finset.mul_sum, map_sum, mul_smul_comm, map_smul, smul_eq_mul]
  --> ⊢ … = ∑ x ∈ Finset.range hd, kv j x * Av (mon a b * wells j * (zx ^ x + zy ^ x + zz ^ x))
  refine Finset.sum_congr rfl fun l hl => ?_
  --> l : ℕ;  hl : l ∈ Finset.range hd  ⊢ … = kv j l * Av (mon a b * wells j * (zx ^ l + zy ^ l + zz ^ l))
  rw [Finset.mem_range] at hl
  --> hl : l < hd
  rw [meanW_eq, meanW_eq, once_eq, ← map_add, ← map_add]
  --> ⊢ kv j l * Av (mon (a + l) b * wells j + mon a (b + l) * wells j + mon a b * zz ^ l * wells j) = …
  · congr 2; unfold mon; /-> ⊢ zx ^ (a + l) * zy ^ b * wells j + zx ^ a * zy ^ (b + l) * wells j + zx ^ a * zy ^ b * zz ^ l * wells j = zx ^ a * zy ^ b * wells j * (zx ^ l + zy ^ l + zz ^ l) -/ ring
  --> ⊢ a + b + l + hd < span
  all_goals unfold span; omega

lemma knot_holds (F : Facts) {j : ℕ} (hj : j < knots) : 0 ≤ kt j ∧ Knot (kt j) (kk j) (kb j) (ks j) := by
  obtain ⟨-, -, -, -, -, -, -, -, -, -, -, -, -, -, -, -, ⟨low, N0, onto, Z⟩, K, -⟩ := F
  --> low : ∀ i < hn, ea i + eb i < hN;  N0 : 0 < hN
  --> onto : ∀ a < hN, ∀ b < hN - a, Numerics.index a b < hn ∧ ea (Numerics.index a b) = a ∧ eb (Numerics.index a b) = b
  --> Z : Numerics.psd hn fun i j => ↑(if i = j then 1 else 0) - ∑ p ∈ Finset.range hn, Numerics.ortho i p * Numerics.overlap j p
  specialize K j hj
  simp only [Nat.cast_ofNat, Nat.cast_zero, Nat.cast_one, well_eq] at K
  obtain ⟨t0, k0, γ0, ab, M⟩ := K
  --> t0 : 0 ≤ kt j;  k0 : 0 ≤ kk j;  γ0 : 0 < Numerics.kgap j
  --> ab : ∀ i < hG + 1, ∀ e < 2, well (kt j / 2 * (1 + Numerics.wave (i + e) 1)) + Numerics.sag j i ≤ Numerics.value j (i + e) ∧ (Numerics.wave (i + 1) 1 < -1 / 2 ∨ Numerics.value j (i + e) + Numerics.sag j i ≤ Numerics.cap j)
  --> M : Numerics.psd hn fun p q => kk j * Numerics.grand p q - Numerics.meanW j (ea p + ea q) (eb p + eb q) - kb j * mean (ea p + ea q) (eb p + eb q) + ks j * (mean (ea p) (eb p) * mean (ea q) (eb q)) - (Numerics.meanWW j (ea p + ea q) (eb p + eb q) - ∑ l ∈ Finset.range hn, Numerics.coupling j p l * Numerics.coupling j q l) / Numerics.kgap j
  have n0 : ∀ c, nrm hd c 0 = ∑ k ∈ Finset.range hd, |c k| := by simp [nrm]
  have W := majorant (d := hd) (G := hG) (c := kw j) (cap := Numerics.cap j) (S := fun i => Numerics.wave i 1) t0 (by simp [Numerics.wave])
    (by rw [Numerics.wave, mul_div_cancel_right₀ _ (by positivity)]; simp) (fun i => cos_mem_Icc _) fun i hi z hz => by
      --> i : ℕ;  hi : i < hG + 1;  z : ℝ;  hz : z = Numerics.wave i 1 ∨ z = Numerics.wave (i + 1) 1
      --> ⊢ well (kt j / 2 * (1 + z)) + nrm hd (der hd (der hd (kw j))) 0 * (Numerics.wave (i + 1) 1 - Numerics.wave i 1) ^ 2 / 8 ≤ cheb hd (kw j) z ∧ (Numerics.wave (i + 1) 1 < -1 / 2 ∨ cheb hd (kw j) z + nrm hd (der hd (der hd (kw j))) 0 * (Numerics.wave (i + 1) 1 - Numerics.wave i 1) ^ 2 / 8 ≤ Numerics.cap j)
      have v : ∀ i, Numerics.value j i = cheb hd (kw j) (Numerics.wave i 1) := fun i => by simp only [Numerics.value, Numerics.wave, cheb, Nat.cast_one, one_mul, Tn_cos]
      have b : Numerics.kbend j = nrm hd (der hd (der hd (kw j))) 0 := by
        simp only [n0, Numerics.kbend, Numerics.kw1, der, Nat.cast_ite, Nat.cast_ofNat, Nat.cast_zero, Nat.cast_one]
      simp only [Numerics.sag, v, b, Nat.cast_ofNat] at ab
      --> ab : ∀ i < hG + 1, ∀ e < 2, … + nrm hd (der hd (der hd (kw j))) 0 * (Numerics.wave (i + 1) 1 - Numerics.wave i 1) ^ 2 / 8 ≤ cheb hd (kw j) (Numerics.wave (i + e) 1) ∧ (Numerics.wave (i + 1) 1 < -1 / 2 ∨ cheb hd (kw j) (Numerics.wave (i + e) 1) + nrm hd (der hd (der hd (kw j))) 0 * (Numerics.wave (i + 1) 1 - Numerics.wave i 1) ^ 2 / 8 ≤ Numerics.cap j)
      rcases hz with rfl | rfl
      --> ⊢ well (kt j / 2 * (1 + Numerics.wave i 1)) + … ≤ cheb hd (kw j) (Numerics.wave i 1) ∧ (Numerics.wave (i + 1) 1 < -1 / 2 ∨ cheb hd (kw j) (Numerics.wave i 1) + … ≤ Numerics.cap j)
      exacts [ab i hi 0 two_pos, ab i hi 1 one_lt_two]
  --> W : ∀ (p : ℝ × ℝ), -shapePot (kt j) p ≤ cheb hd (kw j) (zx p) + cheb hd (kw j) (zy p) + cheb hd (kw j) (zz p) ∧ cheb hd (kw j) (zx p) + cheb hd (kw j) (zy p) + cheb hd (kw j) (zz p) ≤ nrm hd (kw j) 0 + 2 * Numerics.cap j
  simp only [← wells_eq] at W
  --> W : ∀ (p : ℝ × ℝ), -shapePot (kt j) p ≤ (wells j) p ∧ (wells j) p ≤ nrm hd (kw j) 0 + 2 * Numerics.cap j
  refine ⟨t0, knot_of_matrix Numerics.ortho _ N0 k0 γ0 (by simp [Numerics.kgap, eig, n0]) low (fun p q h => ⟨_, onto p (by omega) q (by omega)⟩) W (fun x => ?_) (fun _ _ => rfl) fun x => ?_⟩
  --> x : ℕ → ℝ
  · simpa only [Numerics.overlap, mean_eq, mon_mul, Nat.cast_ite, Nat.cast_zero, Nat.cast_one] using Z x
  --> x : ℕ → ℝ  ⊢ (long)
  have sp : span = 2 * hN + 2 * hd + 2 := rfl
  simp only [← Finset.mem_range (n := hn)] at low
  --> low : ∀ i ∈ Finset.range hn, ea i + eb i < hN  ⊢ (long)
  have c : ∀ i ∈ Finset.range hn, ∀ l, Numerics.coupling j i l = ∑ p ∈ Finset.range hn, Numerics.ortho l p * Av (mon (ea i + ea p) (eb i + eb p) * wells j) := fun i hi l => by
    --> i : ℕ;  hi : i ∈ Finset.range hn;  l : ℕ
    --> ⊢ Numerics.coupling j i l = ∑ p ∈ Finset.range hn, Numerics.ortho l p * Av (mon (ea i + ea p) (eb i + eb p) * wells j)
    unfold Numerics.coupling
    --> ⊢ ∑ p ∈ Finset.range hn, Numerics.ortho l p * Numerics.meanW j (ea i + ea p) (eb i + eb p) = …
    exact Finset.sum_congr rfl fun p hp => by rw [meanW_eq]; have := low i hi; have := low p hp; /-> p : ℕ;  hp : p ∈ Finset.range hn;  this✝ : ea i + eb i < hN;  this : ea p + eb p < hN  ⊢ ea i + ea p + (eb i + eb p) + hd < span -/ omega
  refine (M x).trans_eq (Finset.sum_congr rfl fun p hp => Finset.sum_congr rfl fun q hq => ?_)
  --> p : ℕ;  hp : p ∈ Finset.range hn;  q : ℕ;  hq : q ∈ Finset.range hn  ⊢ (long)
  have := low p hp; have := low q hq
  --> this✝ : ea p + eb p < hN;  this : ea q + eb q < hN  ⊢ (long)
  dsimp only
  rw [meanW_eq j (by omega), meanWW_eq j (by omega)]
  simp only [c p hp, c q hq, Numerics.grand, lapm_mul, mon_mul, mean_eq, Nat.cast_ofNat]

lemma harmonic_ang (F : Facts) {j : ℕ} (hj : j ≤ shells) (hh : 0 < Numerics.harmonic j) {t : ℝ} (h0 : st j ≤ t) (h1 : j < shells → t ≤ st (j + 1)) :
    Ang t (sb j + sU j * t) (sigma j) := by
  have K := @knot_holds F
  --> K : ∀ {j : ℕ}, j < knots → 0 ≤ kt j ∧ Knot (kt j) (kk j) (kb j) (ks j)
  obtain ⟨-, -, -, -, -, -, -, -, -, -, -, -, -, -, -, -, -, -, A, B, -⟩ := F
  --> A : ∀ h < knots - 1, kt h < kt (h + 1) ∧ kk h ≤ Numerics.km h * (2 - Numerics.km h * kt h) ∧ kk (h + 1) ≤ Numerics.km h * (2 - Numerics.km h * kt (h + 1))
  obtain ⟨fin, lt, lo, hi, C⟩ := (B j (Nat.lt_succ_of_le hj)).resolve_left hh.ne'
  --> fin : j < Numerics.last;  lt : Numerics.harmonic j < knots;  lo : kt (Numerics.harmonic j - 1) ≤ st j
  --> hi : st (j + 1) ≤ kt (Numerics.harmonic j)
  --> C : ∀ a < 2, ∀ b < 2, sb j + sU j * st (j + a) ≤ st (j + a) * (kb (Numerics.harmonic j - 1) + Numerics.share (Numerics.harmonic j) (st (j + b)) * (kb (Numerics.harmonic j) - kb (Numerics.harmonic j - 1))) ∧ st (j + a) * (ks (Numerics.harmonic j - 1) + Numerics.share (Numerics.harmonic j) (st (j + b)) * (ks (Numerics.harmonic j) - ks (Numerics.harmonic j - 1))) ≤ sigma j
  obtain ⟨h, e⟩ := Nat.exists_eq_add_one.2 hh
  --> h : ℕ;  e : Numerics.harmonic j = h + 1
  simp only [e, Numerics.share, Nat.add_sub_cancel] at lt lo hi C
  --> lt : h + 1 < knots;  lo : kt h ≤ st j;  hi : st (j + 1) ≤ kt (h + 1)
  --> C : ∀ a < 2, ∀ b < 2, sb j + sU j * st (j + a) ≤ st (j + a) * (kb h + (st (j + b) - kt h) / (kt (h + 1) - kt h) * (kb (h + 1) - kb h)) ∧ st (j + a) * (ks h + (st (j + b) - kt h) / (kt (h + 1) - kt h) * (ks (h + 1) - ks h)) ≤ sigma j
  obtain ⟨d, l0, l1⟩ := A h (by omega)
  --> d : kt h < kt (h + 1);  l0 : kk h ≤ Numerics.km h * (2 - Numerics.km h * kt h)
  --> l1 : kk (h + 1) ≤ Numerics.km h * (2 - Numerics.km h * kt (h + 1))
  have d := sub_pos.2 d
  --> d : 0 < kt (h + 1) - kt h
  have ht : t ∈ Icc (st (j + 0)) (st (j + 1)) := ⟨h0, h1 fin⟩
  have box : ∀ Y : ℝ → ℝ → ℝ, (∀ a < 2, ∀ b < 2, 0 ≤ Y (st (j + a)) (st (j + b))) →
      (∀ u v, Y u v = Y 0 v + u * (Y 1 v - Y 0 v) ∧ Y u v = Y u 0 + v * (Y u 1 - Y u 0)) → 0 ≤ Y t t := fun Y p l =>
    have := fun a ha => between (Y (st (j + a))) (fun v => (l _ v).2) ht (p a ha 0 two_pos) (p a ha 1 one_lt_two)
    between (Y · t) (fun u => (l u t).1) ht (this 0 two_pos) (this 1 one_lt_two)
  refine (K (j := h) (by omega)).2.between (K lt).2 (K (by omega)).1 (K lt).1 (x := (t - kt h) / (kt (h + 1) - kt h)) (div_nonneg (by linarith only [lo, h0]) d.le)
    (sub_nonneg.2 ((div_le_one d).2 (by linarith only [hi, ht.2]))) (by field_simp; ring) l0 l1 (sub_nonneg.1 ?_) (sub_nonneg.1 ?_)
  --> ⊢ 0 ≤ t * (kb h + (t - kt h) / (kt (h + 1) - kt h) * (kb (h + 1) - kb h)) - (sb j + sU j * t)
  · exact box (fun u v => u * (kb h + (v - kt h) / (kt (h + 1) - kt h) * (kb (h + 1) - kb h)) - (sb j + sU j * u))
      (fun a ha b hb => sub_nonneg.2 (C a ha b hb).1) fun u v => ⟨by ring, by ring⟩
  --> ⊢ 0 ≤ sigma j - t * (ks h + (t - kt h) / (kt (h + 1) - kt h) * (ks (h + 1) - ks h))
  · exact box (fun u v => sigma j - u * (ks h + (v - kt h) / (kt (h + 1) - kt h) * (ks (h + 1) - ks h)))
      (fun a ha b hb => sub_nonneg.2 (C a ha b hb).2) fun u v => ⟨by ring, by ring⟩
end

lemma shell_ang (F : Facts) {j : ℕ} (hj : j ≤ shells) {t : ℝ} (h0 : st j ≤ t) (h1 : j < shells → t ≤ st (j + 1)) : Ang t (sb j + sU j * t) (sigma j) := by
  by_cases hh : 0 < Numerics.harmonic j
  --> hh : 0 < Numerics.harmonic j
  · exact harmonic_ang F hj hh h0 h1
  --> hh : ¬0 < Numerics.harmonic j
  obtain ⟨pos, fin, lst, tail, sh, -⟩ := F
  --> pos : ∀ j < Numerics.last + 1, ∀ w < 2, ∀ k < gn j w, 0 ≤ gc j w k ∧ 0 ≤ ga j w k
  --> fin : ∀ j < Numerics.last, st (j + 1) < spot j (cells j) ∧ 0 ≤ st j ∧ 0 ≤ sigma j ∧ 0 ≤ sm j ∧ sm j ≤ 1
  --> lst : 0 ≤ st Numerics.last ∧ 0 < sc Numerics.last ∧ sU Numerics.last ≤ 0 ∧ sigma Numerics.last = 0 ∧ mu Numerics.last = 0 ∧ sb Numerics.last = 0
  --> tail : 8 * mix Numerics.last 0 1 (spot Numerics.last (cells Numerics.last) / 2) + Numerics.well (spot Numerics.last (cells Numerics.last)) * (3 * (sc Numerics.last + mix Numerics.last 0 0 0)) + sU Numerics.last * sc Numerics.last ≤ 0
  --> sh : ∀ j < Numerics.last + 1, 0 < Numerics.harmonic j ∨ Numerics.shell j = 1
  simp only [Numerics.last, Nat.cast_ofNat, Nat.cast_zero, Nat.cast_one, well_eq] at pos fin lst tail sh
  --> pos : ∀ j < shells + 1, ∀ w < 2, ∀ k < gn j w, 0 ≤ gc j w k ∧ 0 ≤ ga j w k
  --> fin : ∀ j < shells, st (j + 1) < spot j (cells j) ∧ 0 ≤ st j ∧ 0 ≤ sigma j ∧ 0 ≤ sm j ∧ sm j ≤ 1
  --> lst : 0 ≤ st shells ∧ 0 < sc shells ∧ sU shells ≤ 0 ∧ sigma shells = 0 ∧ mu shells = 0 ∧ sb shells = 0
  --> sh : ∀ j < shells + 1, 0 < Numerics.harmonic j ∨ Numerics.shell j = 1
  --> tail : 8 * mix shells 0 1 (spot shells (cells shells) / 2) + well (spot shells (cells shells)) * (3 * (sc shells + mix shells 0 0 0)) + sU shells * sc shells ≤ 0
  have cm : ∀ w < 2, CM (mix j w) := fun w hw => cm_mix _ _ _ (pos j (by omega) w hw)
  have S0 : spot j 0 = 0 := by simp [spot]
  have H := (sh j (by omega)).resolve_left hh
  --> H : Numerics.shell j = 1
  simp only [Numerics.shell, ite_eq_left_iff, zero_ne_one, imp_false, not_not, ← Numerics.mix.eq_1, top_eq', well_eq, Nat.cast_ofNat, Nat.cast_zero, Nat.cast_one] at H
  by_cases h : j < shells
  --> h : j < shells
  · obtain ⟨a, b, c, d, e⟩ := fin j h
    --> a : st (j + 1) < spot j (cells j);  b : 0 ≤ st j;  c : 0 ≤ sigma j;  d : 0 ≤ sm j;  e : sm j ≤ 1
    refine finite_shell (cm 0 two_pos) (cm 1 one_lt_two) (c := sc j) (μ := mu j) (ν := nu j) (e := se j) (spot j) _ S0 (fun _ => sq_nonneg _) a b c d e (fun i hi => ?_) ⟨h0, h1 h⟩
    --> i : ℕ;  hi : i < cells j  ⊢ (long)
    have H := H i hi
    simp only [h, if_true, le_min_iff] at H
    refine ⟨sub_nonneg.1 H.1.1, H.1.2, ?_⟩
    rintro _ (rfl | rfl)
    exacts [H.2.1, H.2.2]
  --> h : ¬j < shells
  · obtain rfl : j = shells := by omega
    --> ⊢ Ang t (sb shells + sU shells * t) (sigma shells)
    obtain ⟨a, b, c, d, e, f⟩ := lst
    --> a : 0 ≤ st shells;  b : 0 < sc shells;  c : sU shells ≤ 0;  d : sigma shells = 0;  e : mu shells = 0
    --> f : sb shells = 0
    simp only [h, if_false, le_min_iff, d, e] at H
    --> H : ∀ i < cells shells, 0 ≤ min (… + (1 * 0 / 3 + 0 * (1 * spot shells i - st shells / 2) - sU shells * st shells * sc shells - …)) (… + (1 * 0 / 3 + 0 * … - sU shells * st shells * sc shells - …)) - … ∧ 0 ≤ min (… + (0 * 0 / 3 + 0 * (0 * spot shells i - 1 / 2) - sU shells * sc shells - …)) (… + (0 * 0 / 3 + 0 * (0 * spot shells (i + 1) - 1 / 2) - sU shells * sc shells - …)) - …
    rw [d, f, zero_add]
    --> ⊢ Ang t (sU shells * t) 0
    exact last_shell (cm 0 two_pos) (spot shells) _ S0 (fun _ => sq_nonneg _) a b c H tail h0

/-- The hyperspherical adiabatic bound. -/
theorem adiabatic (F : Facts) : LevelAtLeast IsScalar cuts ceiling := by
  have ang := @shell_ang F
  --> ang : ∀ {j : ℕ}, j ≤ shells → ∀ {t : ℝ}, st j ≤ t → (j < shells → t ≤ st (j + 1)) → Ang t (sb j + sU j * t) (sigma j)
  obtain ⟨-, -, -, -, -, ⟨r0, wl, sl⟩, A, B, -⟩ := F
  --> r0 : radius 0 = 0;  wl : within steps = Numerics.last;  sl : ∀ w < 2, Numerics.slope w steps = 0
  --> A : ∀ j < steps + 1, within j ≤ Numerics.last ∧ st (within j) ≤ radius j ^ 2 ∧ ceiling ≤ sU (within j) ∧ ∀ w < 2, Numerics.riccati w j (radius j) ≤ Numerics.room w j
  --> B : ∀ j < steps, radius j ≤ radius (j + 1) ∧ (within j = Numerics.last ∨ radius (j + 1) ^ 2 ≤ st (within j + 1)) ∧ (∀ w < 2, Numerics.riccati w j (radius (j + 1)) ≤ Numerics.room w j) ∧ field 0 (j + 1) ≤ Numerics.arrival 0 j ∧ (field 1 (j + 1) ≤ Numerics.arrival 1 j ∨ which j < cuts ∧ cut (which j) = j + 1)
  simp only [Numerics.last, Nat.cast_zero] at r0 wl sl A B
  --> wl : within steps = shells;  A : ∀ j < steps + 1, within j ≤ shells ∧ …
  --> B : ∀ j < steps, radius j ≤ radius (j + 1) ∧ (within j = shells ∨ …) ∧ …
  refine count_levels _ steps _ radius (field 1) (Numerics.slope 1) (field 0) (Numerics.slope 0) cut r0 (fun j h => (B j h).1) (fun j hj r R0 lo hi => ?_)
    fun j h => ⟨(B j h).2.2.2.1, (B j h).2.2.2.2.imp id fun k => ⟨_, k⟩⟩
  --> j : ℕ;  hj : j ≤ steps;  r : ℝ;  R0 : 0 ≤ radius j;  lo : radius j < r
  --> hi : j < steps → r ≤ radius (j + 1)
  --> ⊢ ∃ b σ, Ang (r ^ 2) b σ ∧ r * Numerics.slope 1 j + 4 * (field 1 j + Numerics.slope 1 j * (r - radius j)) + (field 1 j + Numerics.slope 1 j * (r - radius j)) ^ 2 ≤ b - σ - ceiling * r ^ 2 ∧ r * Numerics.slope 0 j + 4 * (field 0 j + Numerics.slope 0 j * (r - radius j)) + (field 0 j + Numerics.slope 0 j * (r - radius j)) ^ 2 ≤ b - ceiling * r ^ 2
  obtain ⟨a, b, c, d⟩ := A j (by omega)
  --> a : within j ≤ shells;  b : st (within j) ≤ radius j ^ 2;  c : ceiling ≤ sU (within j)
  --> d : ∀ w < 2, Numerics.riccati w j (radius j) ≤ Numerics.room w j
  have sq : radius j ^ 2 ≤ r ^ 2 := by gcongr
  have key : ∀ w < 2, Numerics.riccati w j r ≤ Numerics.room w j := fun w hw => by
    --> w : ℕ;  hw : w < 2  ⊢ Numerics.riccati w j r ≤ Numerics.room w j
    have d := d w hw
    --> d : Numerics.riccati w j (radius j) ≤ Numerics.room w j
    rcases hj.eq_or_lt with rfl | h
    --> hj : steps ≤ steps;  R0 : 0 ≤ radius steps;  lo : radius steps < r
    --> hi : steps < steps → r ≤ radius (steps + 1);  a : within steps ≤ shells
    --> b : st (within steps) ≤ radius steps ^ 2;  c : ceiling ≤ sU (within steps)
    --> d✝ : ∀ w < 2, Numerics.riccati w steps (radius steps) ≤ Numerics.room w steps
    --> sq : radius steps ^ 2 ≤ r ^ 2;  d : Numerics.riccati w steps (radius steps) ≤ Numerics.room w steps
    --> ⊢ Numerics.riccati w steps r ≤ Numerics.room w steps
    · simpa [Numerics.riccati, sl w hw] using d
    --> h : j < steps
    have e := (B j h).2.2.1 w hw
    --> e : Numerics.riccati w j (radius (j + 1)) ≤ Numerics.room w j
    have p := sub_pos.2 lo; have q := sub_nonneg.2 (hi h)
    --> p : 0 < r - radius j;  q : 0 ≤ radius (j + 1) - r
    refine le_of_mul_le_mul_left ?_ (add_pos_of_pos_of_nonneg p q)
    --> ⊢ (r - radius j + (radius (j + 1) - r)) * Numerics.riccati w j r ≤ (r - radius j + (radius (j + 1) - r)) * Numerics.room w j
    simp only [Numerics.riccati] at d e ⊢
    --> d : radius j * Numerics.slope w j + 4 * (field w j + Numerics.slope w j * (radius j - radius j)) + (field w j + Numerics.slope w j * (radius j - radius j)) ^ 2 ≤ Numerics.room w j
    --> e : radius (j + 1) * Numerics.slope w j + 4 * (field w j + Numerics.slope w j * (radius (j + 1) - radius j)) + (field w j + Numerics.slope w j * (radius (j + 1) - radius j)) ^ 2 ≤ Numerics.room w j
    --> ⊢ … * (r * Numerics.slope w j + 4 * (field w j + Numerics.slope w j * (r - radius j)) + (field w j + Numerics.slope w j * (r - radius j)) ^ 2) ≤ …
    linear_combination mul_le_mul_of_nonneg_left d q + mul_le_mul_of_nonneg_left e p.le + Numerics.slope w j ^ 2 * mul_nonneg (mul_nonneg p.le q) (add_nonneg p.le q)
  have k0 := key 0 two_pos; have k1 := key 1 one_lt_two
  --> k0 : Numerics.riccati 0 j r ≤ Numerics.room 0 j;  k1 : Numerics.riccati 1 j r ≤ Numerics.room 1 j
  simp only [Numerics.riccati, Numerics.room, Nat.cast_ofNat, Nat.cast_zero, Nat.cast_one] at k0 k1
  --> k0 : r * Numerics.slope 0 j + 4 * (field 0 j + Numerics.slope 0 j * (r - radius j)) + (field 0 j + Numerics.slope 0 j * (r - radius j)) ^ 2 ≤ sb (within j) - 0 * sigma (within j) + (sU (within j) - ceiling) * radius j ^ 2
  --> k1 : r * Numerics.slope 1 j + 4 * (field 1 j + Numerics.slope 1 j * (r - radius j)) + (field 1 j + Numerics.slope 1 j * (r - radius j)) ^ 2 ≤ sb (within j) - 1 * sigma (within j) + (sU (within j) - ceiling) * radius j ^ 2
  have := mul_le_mul_of_nonneg_left sq (sub_nonneg.2 c)
  --> this : (sU (within j) - ceiling) * radius j ^ 2 ≤ (sU (within j) - ceiling) * r ^ 2
  refine ⟨_, _, ang a (b.trans sq) fun h => ?_, by linarith only [k1, this], by linarith only [k0, this]⟩
  --> h : within j < shells  ⊢ r ^ 2 ≤ st (within j + 1)
  have l : j < steps := hj.lt_of_ne fun e => h.ne (e ▸ wl)
  exact (pow_le_pow_left₀ (R0.trans lo.le) (hi l) 2).trans ((B j l).2.1.resolve_left h.ne)

@[simps -fullyApplied] def trial (s : ℕ) : Trial := ⟨scale s, terms s, chart s, degree s, Numerics.B0 s, rank s, Numerics.C s⟩
def node (s i : ℕ) : ℝ := cos (angle s i)

section
variable (s : ℕ)
lemma C_sym : Sym (Numerics.C s) := fun a b c => by unfold Numerics.C; /-> ⊢ Numerics.sorted s (max a (max b c)) (min a (min b c)) (a + b + c) = Numerics.sorted s (max b (max a c)) (min b (min a c)) (b + a + c) ∧ Numerics.sorted s (max a (max b c)) (min a (min b c)) (a + b + c) = Numerics.sorted s (max a (max c b)) (min a (min c b)) (a + c + b) -/ constructor <;> congr 1 <;> omega
lemma B1_eq (j : ℕ) : der (degree s) (Numerics.B0 s j) = Numerics.B1 s j := by ext; /-> ⊢ der (degree s) (Numerics.B0 s j) x✝ = Numerics.B1 s j x✝ -/ simp [der, Numerics.B1]
lemma B2_eq (j : ℕ) : der (degree s) (Numerics.B1 s j) = Numerics.B2 s j := by ext; simp [der, Numerics.B2]
lemma c1_eq : der (terms s) (chart s) = Numerics.chart1 s := by ext; /-> ⊢ der (terms s) (chart s) x✝ = Numerics.chart1 s x✝ -/ simp [der, Numerics.chart1]
lemma c2_eq : der (terms s) (Numerics.chart1 s) = Numerics.chart2 s := by ext; /-> ⊢ der (terms s) (Numerics.chart1 s) x✝ = Numerics.chart2 s x✝ -/ simp [der, Numerics.chart2]
lemma T_eq (i k : ℕ) : Numerics.T s i k = Tn k (node s i) := (Tn_cos _ _).symm
lemma tt_eq (i : ℕ) : Numerics.tt s 0 i = cheb (terms s) (chart s) (node s i) ∧ Numerics.tt s 1 i = cheb (terms s) (Numerics.chart1 s) (node s i) ∧
    Numerics.tt s 2 i = cheb (terms s) (Numerics.chart2 s) (node s i) := by simp [Numerics.tt, cheb, T_eq]
lemma tB_eq (w : ℕ) : Numerics.tB s 0 w = nrm (terms s) (chart s) (tau s w) ∧ Numerics.tB s 1 w = nrm (terms s) (Numerics.chart1 s) (tau s w) ∧
    Numerics.tB s 2 w = nrm (terms s) (Numerics.chart2 s) (tau s w) := by simp [Numerics.tB, nrm, ch_eq]
lemma tau0 : tau s 0 = 0 := by simp [tau]
lemma uu_eq (i : ℕ) : Numerics.uu s i = (trial s).g (node s i) := by simp [Numerics.uu, Trial.g, tt_eq, sh_eq]
lemma gB_eq (w : ℕ) : Numerics.gB s w = (trial s).gB (tau s w) := by simp [Numerics.gB, Trial.gB, tB_eq, ch_eq]
lemma W1_eq : (fun i => weight s i * (1 - node s i) * (trial s).G (node s i)) = Numerics.W1 s := by
  ext; /-> ⊢ weight s x✝ * (1 - node s x✝) * (trial s).G (node s x✝) = Numerics.W1 s x✝ -/ simp [Numerics.W1, Numerics.gauss, Trial.G, tt_eq, ch_eq, c1_eq, node]
lemma W2_eq : (fun i => weight s i * (trial s).κ (delta s 0) (node s i)) = Numerics.W2 s := by
  ext; /-> ⊢ weight s x✝ * (trial s).κ (delta s 0) (node s x✝) = Numerics.W2 s x✝ -/ simp [Numerics.W2, Trial.κ, tB_eq, tau0, c1_eq, node]
lemma e_eq (i j : ℕ) : Numerics.e0 s i j = (trial s).e 0 (node s i) j ∧ Numerics.e1 s i j = (trial s).e 1 (node s i) j ∧
    Numerics.e2 s i j = (trial s).e 2 (node s i) j := by
  simp only [Numerics.e0, Numerics.e1, Numerics.e2, Numerics.d1, Numerics.hh, Numerics.sech, Trial.e, Matrix.cons_val, trial, tt_eq, ch_eq, sh_eq, T_eq,
    B1_eq, B2_eq, c1_eq, c2_eq, Nat.cast_one, one_div, ← cheb.eq_1, and_self]
lemma power_eq (N : ℕ) : Numerics.power s N = powc (terms s) (chart s) N := by
  induction N with
  --> ⊢ Numerics.power s 0 = powc (terms s) (chart s) 0
  | zero => ext k; rw [Numerics.power]; /-> k : ℕ  ⊢ (long) -/ simp [powc]
  --> ih : Numerics.power s N = powc (terms s) (chart s) N
  --> ⊢ Numerics.power s (N + 1) = powc (terms s) (chart s) (N + 1)
  | succ N ih => ext k; rw [Numerics.power]; simp only [Nat.add_sub_cancel, ih, powc, mulc, twoSided, Nat.succ_ne_zero, if_false, Nat.cast_ite, Nat.cast_ofNat, Nat.cast_zero]
lemma gamma_eq : Numerics.gamma s = sinhc (terms s) (chart s) (scale s) := by
  ext; /-> ⊢ Numerics.gamma s x✝ = sinhc (terms s) (chart s) (scale s) x✝ -/ simp only [Numerics.gamma, sinhc, power_eq, Nat.cast_ofNat, Nat.cast_one]
lemma wn_eq (w o j : ℕ) (d : Fin 3) : Numerics.wn s w d o j =
    (trial s).wn (tau s w) (fun k => if o = 0 then Numerics.B0 s j k else if o = 1 then Numerics.B1 s j k else Numerics.B2 s j k) d := by
  have m : Numerics.miss s w = sinhErr (terms s) (chart s) (scale s) (tau s w) := by
    simp only [Numerics.miss, sinhErr, tB_eq, Numerics.growth, ch_eq, gamma_eq, Nat.cast_ofNat, Nat.cast_zero, nrm]
  obtain rfl | rfl | rfl : d = 0 ∨ d = 1 ∨ d = 2 := by omega
  --> ⊢ Numerics.wn s w (↑0) o j = (trial s).wn (tau s w) … 0
  all_goals simp only [Numerics.wn, Trial.wn, m, gB_eq, Numerics.uuB, Numerics.side1, Numerics.uB, Numerics.side0, gamma_eq, Numerics.growth, ch_eq, nrm, mulc, twoSided,
    Nat.cast_ite, Nat.cast_ofNat, Nat.cast_zero, Matrix.cons_val, Fin.val_zero, Fin.val_one, Fin.val_two, if_true, if_false, Nat.reduceEqDiff, one_ne_zero,
    trial_l, trial_d, trial_p, trial_a]
lemma eB_eq (w : ℕ) (d o : Fin 3) (j : ℕ) : Numerics.eB s w d o j = (trial s).eB (tau s w) (Numerics.near s w 0) (delta s w) d o j := by
  simp only [Numerics.eB, wn_eq, Trial.eB, trial_l, trial_d, trial_p, trial_a, trial_B, tB_eq, B1_eq, B2_eq, c1_eq, c2_eq, Nat.cast_one, one_div]
  fin_cases o <;> simp

lemma slice_eq (hr : ∀ r < rank s, ∀ q < rank s, reach s r q ≤ rank s ∧ ∀ p < rank s, p < reach s r q ∨ Numerics.C s r q p = 0) (i : ℕ) :
    let S (w : ℕ → ℝ) (f : ℝ → ℝ → ℝ → ℝ) := ∑ j ∈ Finset.range (nodes s), ∑ k ∈ Finset.range (nodes s), mult i j k * (w i * w j * w k * f (node s i) (node s j) (node s k))
    let T := trial s
    Numerics.slice s i = if S (Numerics.W2 s) (fun x y z => T.R (centre s) x y z * T.R (centre s) x y z) ≤ hint s 0 i ∧
      hint s 1 i ≤ S (Numerics.W1 s) (fun x y z => vol (T.g x) (T.g y) (T.g z) * (T.ψ x y z * T.ψ x y z))
      then S (Numerics.W1 s) fun x y z => T.R (centre s) x y z * T.ψ x y z else 2 := by
  intro S T
  --> S : (ℕ → ℝ) → (ℝ → ℝ → ℝ → ℝ) → ℝ;  T : Trial
  --> ⊢ Numerics.slice s i = if (S (Numerics.W2 s) fun x y z => T.R (centre s) x y z * T.R (centre s) x y z) ≤ hint s 0 i ∧ hint s 1 i ≤ S (Numerics.W1 s) fun x y z => vol (T.g x) (T.g y) (T.g z) * (T.ψ x y z * T.ψ x y z) then S (Numerics.W1 s) fun x y z => T.R (centre s) x y z * T.ψ x y z else 2
  unfold Numerics.slice
  extract_lets n m u A0 A Y Z P residual R S1 S2 S3
  --> n m : ℕ;  u : ℝ;  A0 A Y Z : ℕ → ℕ → ℕ → ℝ;  P residual R : ℕ → ℕ → ℝ;  S1 S2 S3 : ℝ
  --> ⊢ (if S2 ≤ hint s 0 i ∧ hint s 1 i ≤ S3 then S1 else 2) = …
  have hm : Numerics.mult = mult := rfl
  have hv : Numerics.vol = vol := rfl
  have tr : ∀ x c, Numerics.trim x c = x := add_sub_cancel_right
  have e_eq : ∀ i j, Numerics.ee s i 0 j = (trial s).e 0 (node s i) j ∧ Numerics.ee s i 1 j = (trial s).e 1 (node s i) j ∧
      Numerics.ee s i 2 j = (trial s).e 2 (node s i) j := fun i j => by simp [Numerics.ee, tr, e_eq]
  have hA0 : ∀ r < n, ∀ q ≤ r, ∀ a : Fin 3, A0 r q a = ∑ p ∈ Finset.range n, Numerics.C s r q p * T.e a (node s i) p := fun r h q hq a => by
    --> r : ℕ;  h : r < n;  q : ℕ;  hq : q ≤ r;  a : Fin 3
    --> ⊢ A0 r q ↑a = ∑ p ∈ Finset.range n, Numerics.C s r q p * T.e a (node s i) p
    obtain ⟨l, z⟩ := hr r h q (hq.trans_lt h)
    --> l : reach s r q ≤ rank s;  z : ∀ p < rank s, p < reach s r q ∨ Numerics.C s r q p = 0
    simp only [A0, hq, if_true]
    --> ⊢ ∑ p ∈ Finset.range (reach s r q), Numerics.C s r q p * Numerics.ee s i (↑a) p = …
    refine Finset.sum_subset_zero_on_sdiff (Finset.range_subset_range.2 l) (fun p hp => ?_) fun p _ => by fin_cases a <;> simp [e_eq, T]
    --> p : ℕ;  hp : p ∈ Finset.range n \ Finset.range (reach s r q)
    --> ⊢ Numerics.C s r q p * T.e a (node s i) p = 0
    simp only [Finset.mem_sdiff, Finset.mem_range] at hp
    --> hp : p < n ∧ ¬p < reach s r q
    rw [(z p hp.1).resolve_left hp.2, zero_mul]
  have hA : ∀ j k (a b c : Fin 3), jets T.n T.C T.e (node s i) (node s j) (node s k) a b c =
      ∑ r ∈ Finset.range n, (∑ q ∈ Finset.range n, A r a q * T.e b (node s j) q) * T.e c (node s k) r := fun j k a b c => by
    --> j k : ℕ;  a b c : Fin 3
    --> ⊢ jets T.n T.C T.e (node s i) (node s j) (node s k) a b c = ∑ r ∈ Finset.range n, (∑ q ∈ Finset.range n, A r (↑a) q * T.e b (node s j) q) * T.e c (node s k) r
    simp only [jets, ten, Finset.sum_mul]
    --> ⊢ ∑ r ∈ Finset.range T.n, ∑ q ∈ Finset.range T.n, ∑ p ∈ Finset.range T.n, T.C r q p * (T.e a (node s i) p * T.e b (node s j) q * T.e c (node s k) r) = ∑ x ∈ Finset.range n, ∑ i ∈ Finset.range n, A x (↑a) i * T.e b (node s j) i * T.e c (node s k) x
    refine Finset.sum_congr rfl fun r h => Finset.sum_congr rfl fun q hq => ?_
    --> r : ℕ;  h : r ∈ Finset.range n;  q : ℕ;  hq : q ∈ Finset.range n
    --> ⊢ … = A r (↑a) q * T.e b (node s j) q * T.e c (node s k) r
    simp only [A, tr]
    --> ⊢ … = (if q ≤ r then A0 r q ↑a else A0 q r ↑a) * T.e b (node s j) q * T.e c (node s k) r
    split_ifs with l
    --> l : q ≤ r  ⊢ … = A0 r q ↑a * T.e b (node s j) q * T.e c (node s k) r
    · simp only [hA0 r (Finset.mem_range.1 h) q l, Finset.sum_mul, mul_assoc]; /-> ⊢ ∑ x ∈ Finset.range T.n, T.C r q x * (T.e a (node s i) x * (T.e b (node s j) q * T.e c (node s k) r)) = ∑ x ∈ Finset.range n, Numerics.C s r q x * (T.e a (node s i) x * (T.e b (node s j) q * T.e c (node s k) r)) -/ rfl
    --> l : ¬q ≤ r  ⊢ … = A0 q r ↑a * T.e b (node s j) q * T.e c (node s k) r
    · simp only [hA0 q (Finset.mem_range.1 hq) r (by omega), Finset.sum_mul, mul_assoc, (C_sym s q r _).1]; rfl
  clear_value A
  have live : ∀ {j k}, mult i j k ≠ 0 → mult i j j ≠ 0 := fun {j k} => by clear * -; unfold mult; /-> j k : ℕ  ⊢ (if j ≤ i ∧ (i + j) % 2 = 0 then if (i + k) % 2 = 1 ∨ k < j then if i = j then 3 else 6 else if k = j then if i = j then 1 else 3 else 0 else 0) ≠ 0 → (if j ≤ i ∧ (i + j) % 2 = 0 then if (i + j) % 2 = 1 ∨ j < j then if i = j then 3 else 6 else if j = j then if i = j then 1 else 3 else 0 else 0) ≠ 0 -/ grind
  have hP : ∀ j k, mult i j k ≠ 0 → P j k = T.ψ (node s i) (node s j) (node s k) := fun j k h => by
    --> j k : ℕ;  h : mult i j k ≠ 0  ⊢ P j k = T.ψ (node s i) (node s j) (node s k)
    simp [Trial.ψ, hA, P, Z, Y, tr, hm, h, live h, e_eq]; /-> ⊢ ∑ x ∈ Finset.range n, (∑ x_1 ∈ Finset.range n, A x 0 x_1 * (trial s).e 0 (node s j) x_1) * (trial s).e 0 (node s k) x = ∑ x ∈ Finset.range n, (∑ x_1 ∈ Finset.range n, A x 0 x_1 * T.e 0 (node s j) x_1) * T.e 0 (node s k) x -/ rfl
  have hR : ∀ j k, mult i j k ≠ 0 → R j k = T.R (centre s) (node s i) (node s j) (node s k) := fun j k h => by
    --> j k : ℕ;  h : mult i j k ≠ 0  ⊢ R j k = T.R (centre s) (node s i) (node s j) (node s k)
    simp only [Trial.R, res, resV, hA]
    simp only [R, residual, P, Z, Y, tr, hm, hv, h, live h, e_eq, if_false, if_true, Nat.reduceLT, Nat.reduceEqDiff, Nat.reduceSub, Numerics.pair, Numerics.energy, Numerics.cf,
      cf, strength_eq, ch_eq, pp, uu_eq, u, T, Fin.val_zero, Fin.val_one, Fin.val_two, OfNat.ofNat_ne_zero, OfNat.ofNat_ne_one, one_ne_zero]
    obtain ⟨y, hy⟩ : ∃ y : ℕ → ℕ → Fin 3 → ℝ, ∀ r a b, ∑ q ∈ Finset.range n, A r a q * (trial s).e b (node s j) q = y r a b := ⟨_, fun _ _ _ => rfl⟩
    simp only [hy]
    simp only [Finset.mul_sum, ← Finset.sum_add_distrib, ← Finset.sum_sub_distrib]
    exact Finset.sum_congr rfl fun r _ => by ring
  clear_value R P
  have e : S1 = S (Numerics.W1 s) (fun x y z => T.R (centre s) x y z * T.ψ x y z) ∧ S2 = S (Numerics.W2 s) (fun x y z => T.R (centre s) x y z * T.R (centre s) x y z) ∧
      S3 = S (Numerics.W1 s) (fun x y z => vol (T.g x) (T.g y) (T.g z) * (T.ψ x y z * T.ψ x y z)) := by
    refine ⟨?_, ?_, ?_⟩ <;> refine Finset.sum_congr rfl fun j _ => Finset.sum_congr rfl fun k _ => ?_ <;> by_cases h : mult i j k = 0 <;>
      first | simp only [hm, h, if_false, hP j k h, hR j k h, hv, u, uu_eq, T] | simp [hm, h]
  simp only [e, Nat.cast_ofNat]
end

theorem lehmann (F : Facts) {s : ℕ} (hs : s < trials) {L E : ℝ} (hL : L < centre s) (hE : centre s < E) (h : Numerics.lehmann s L E < 0) : Gap L E := by
  obtain ⟨-, -, -, -, -, -, -, -, rch, dbl, str, knb, quad, sl, -⟩ := F
  --> rch : ∀ s < trials, ∀ r < rank s, ∀ q < rank s, reach s r q ≤ rank s ∧ ∀ p < rank s, p < reach s r q ∨ Numerics.C s r q p = 0
  --> dbl : ∀ s < trials, ∀ j < rank s, ∑ k ∈ Finset.range (degree s), Numerics.B0 s j k * (-1) ^ k = 0 ∧ ∑ k ∈ Finset.range (degree s), Numerics.B1 s j k * (-1) ^ k = 0
  --> knb : ∀ s < trials, 0 < tau s 1 ∧ 0 < scale s ∧ 1 ≤ scale s * delta s 0 ∧ ∑ k ∈ Finset.range (terms s), chart s k = 0 ∧ 0 < corner s ∧ 0 < zeta s ∧ scale s * Numerics.ch (corner s) ≤ π ∧ zeta s ≤ cos (scale s * Numerics.ch (corner s)) ∧ zeta s ≤ scale s * (corner s * cos (height s 1))
  --> quad : ∀ s < trials, eta s * (Numerics.mass s + 1) ≤ slack s ∧ ∑ i ∈ Finset.range (nodes s), |weight s i| ≤ Numerics.mass s + 1 ∧ ∑ i ∈ Finset.range (nodes s), |Numerics.gauss s i| ≤ 3 ∧ |Numerics.mass s - ∑ i ∈ Finset.range (nodes s), weight s i| ≤ slack s ∧ ∀ k < moments s, |(if k = 1 then 0 else (1 + (-1) ^ k) / (1 - ↑k ^ 2)) - ∑ i ∈ Finset.range (nodes s), Numerics.gauss s i * Numerics.T s i k| ≤ slack s
  --> sl : ∀ s < trials, ∀ i < nodes s, Numerics.slices i s < 2
  specialize rch s hs; specialize dbl s hs; specialize str s hs; specialize knb s hs; specialize quad s hs; specialize sl s hs
  --> rch : ∀ r < rank s, ∀ q < rank s, reach s r q ≤ rank s ∧ ∀ p < rank s, p < reach s r q ∨ Numerics.C s r q p = 0
  --> dbl : ∀ j < rank s, ∑ k ∈ Finset.range (degree s), Numerics.B0 s j k * (-1) ^ k = 0 ∧ ∑ k ∈ Finset.range (degree s), Numerics.B1 s j k * (-1) ^ k = 0
  --> knb : 0 < tau s 1 ∧ 0 < scale s ∧ 1 ≤ scale s * delta s 0 ∧ ∑ k ∈ Finset.range (terms s), chart s k = 0 ∧ 0 < corner s ∧ 0 < zeta s ∧ scale s * Numerics.ch (corner s) ≤ π ∧ zeta s ≤ cos (scale s * Numerics.ch (corner s)) ∧ zeta s ≤ scale s * (corner s * cos (height s 1))
  --> quad : eta s * (Numerics.mass s + 1) ≤ slack s ∧ ∑ i ∈ Finset.range (nodes s), |weight s i| ≤ Numerics.mass s + 1 ∧ ∑ i ∈ Finset.range (nodes s), |Numerics.gauss s i| ≤ 3 ∧ |Numerics.mass s - ∑ i ∈ Finset.range (nodes s), weight s i| ≤ slack s ∧ ∀ k < moments s, |(if k = 1 then 0 else (1 + (-1) ^ k) / (1 - ↑k ^ 2)) - ∑ i ∈ Finset.range (nodes s), Numerics.gauss s i * Numerics.T s i k| ≤ slack s
  --> sl : ∀ i < nodes s, Numerics.slices i s < 2
  simp only [Nat.cast_ofNat, Nat.cast_zero, Nat.cast_one, ch_eq, T_eq] at rch dbl str knb quad sl
  --> knb : 0 < tau s 1 ∧ 0 < scale s ∧ 1 ≤ scale s * delta s 0 ∧ … ∧ 0 < corner s ∧ 0 < zeta s ∧ scale s * cosh (corner s) ≤ π ∧ zeta s ≤ cos (scale s * cosh (corner s)) ∧ …
  --> quad : … ∧ … ∧ … ∧ … ∧ ∀ k < moments s, |… - ∑ x ∈ Finset.range (nodes s), Numerics.gauss s x * Tn k (node s x)| ≤ slack s
  obtain ⟨τ0, a0, aδ, t1, c0, ζ0, h1, h2, h3⟩ := knb
  --> τ0 : 0 < tau s 1;  a0 : 0 < scale s;  aδ : 1 ≤ scale s * delta s 0
  --> t1 : ∑ k ∈ Finset.range (terms s), chart s k = 0;  c0 : 0 < corner s;  ζ0 : 0 < zeta s
  --> h1 : scale s * cosh (corner s) ≤ π;  h2 : zeta s ≤ cos (scale s * cosh (corner s))
  --> h3 : zeta s ≤ scale s * (corner s * cos (height s 1))
  obtain ⟨q1, q2, q3, q4, q5⟩ := quad
  --> q1 : eta s * (Numerics.mass s + 1) ≤ slack s
  --> q2 : ∑ i ∈ Finset.range (nodes s), |weight s i| ≤ Numerics.mass s + 1
  --> q3 : ∑ i ∈ Finset.range (nodes s), |Numerics.gauss s i| ≤ 3
  --> q4 : |Numerics.mass s - ∑ i ∈ Finset.range (nodes s), weight s i| ≤ slack s
  --> q5 : ∀ k < moments s, |(if k = 1 then 0 else (1 + (-1) ^ k) / (1 - ↑k ^ 2)) - ∑ x ∈ Finset.range (nodes s), Numerics.gauss s x * Tn k (node s x)| ≤ slack s
  have η0 : 0 < eta s := by unfold eta; /-> ⊢ 0 < rexp (Numerics.knob s 3) / 4 -/ positivity
  have rules := two_rules (x := node s) τ0 (fun i => cos_mem_Icc _) η0 (lt_add_one (Numerics.mass s)).le q1 q2 q3 q4 q5
  --> rules : Rule (tau s 1) (nodes s) (node s) (fun i => weight s i * (1 - node s i)) (fun x => 1) (2 * (slack s + 2 * 3 * rexp (-tau s 1) ^ moments s) / (1 - rexp (-tau s 1))) 3 ∧ Rule (tau s 1) (nodes s) (node s) (weight s) (fun y => (1 - y + eta s)⁻¹) (2 * ((1 + 2 * ↑(moments s) ^ 2) * slack s + 2 * (Numerics.mass s + 1) * rexp (-tau s 1) ^ moments s) / (1 - rexp (-tau s 1))) (Numerics.mass s + 1)
  have strip : ∀ w < 2, Strip (terms s) (chart s) (tau s w) (height s w) (Numerics.near s w 0) (delta s w) ∧ nrm (terms s) (chart s) (tau s w) ≤ 32 := fun w hw => by
    --> w : ℕ;  hw : w < 2
    --> ⊢ Strip (terms s) (chart s) (tau s w) (height s w) (Numerics.near s w 0) (delta s w) ∧ nrm (terms s) (chart s) (tau s w) ≤ 32
    have := str w hw
    simp only [Numerics.half, ch_eq, sh_eq, if_true, one_ne_zero, if_false, Nat.cast_ofNat, Nat.cast_pow, ← c1_eq] at this
    obtain ⟨a, b, c, d, e, f, g, i, n0, n1, n2, n3, n4, n5, n6, n7⟩ := this
    --> a : 0 ≤ height s w;  b : height s w < π / 2;  c : 0 < delta s w
    --> d : ∀ i < Numerics.grid + 1, ∑ x ∈ Finset.range (terms s), chart s x * (0 * cosh (↑x * tau s w) * cos (↑x * (↑i * (2 * π / ↑Numerics.grid))) - 1 * sinh (↑x * tau s w) * sin (↑x * (↑i * (2 * π / ↑Numerics.grid)))) + (∑ x ∈ Finset.range (terms s), |chart s x * ↑x ^ 2| * (|0 * cosh (↑x * tau s w)| + |1 * sinh (↑x * tau s w)|)) * (2 * π / ↑Numerics.grid) ^ 2 / 8 ≤ height s w
    --> e : ∀ i < Numerics.grid + 1, ∑ x ∈ Finset.range (terms s), chart s x * (0 * cosh (↑x * tau s w) * cos (↑x * (↑i * (2 * π / ↑Numerics.grid))) - -1 * sinh (↑x * tau s w) * sin (↑x * (↑i * (2 * π / ↑Numerics.grid)))) + (∑ x ∈ Finset.range (terms s), |chart s x * ↑x ^ 2| * (|0 * cosh (↑x * tau s w)| + |-1 * sinh (↑x * tau s w)|)) * (2 * π / ↑Numerics.grid) ^ 2 / 8 ≤ height s w
    --> f : ∀ i < Numerics.grid + 1, ∑ x ∈ Finset.range (terms s), chart s x * (-1 * cosh (↑x * tau s w) * cos (↑x * (↑i * (2 * π / ↑Numerics.grid))) - 1 * sinh (↑x * tau s w) * sin (↑x * (↑i * (2 * π / ↑Numerics.grid)))) + (∑ x ∈ Finset.range (terms s), |chart s x * ↑x ^ 2| * (|-1 * cosh (↑x * tau s w)| + |1 * sinh (↑x * tau s w)|)) * (2 * π / ↑Numerics.grid) ^ 2 / 8 ≤ π / 2
    --> g : ∀ i < Numerics.grid + 1, ∑ x ∈ Finset.range (terms s), chart s x * (-1 * cosh (↑x * tau s w) * cos (↑x * (↑i * (2 * π / ↑Numerics.grid))) - -1 * sinh (↑x * tau s w) * sin (↑x * (↑i * (2 * π / ↑Numerics.grid)))) + (∑ x ∈ Finset.range (terms s), |chart s x * ↑x ^ 2| * (|-1 * cosh (↑x * tau s w)| + |-1 * sinh (↑x * tau s w)|)) * (2 * π / ↑Numerics.grid) ^ 2 / 8 ≤ π / 2
    --> i : ∀ i < Numerics.grid + 1, ∑ x ∈ Finset.range (terms s), der (terms s) (chart s) x * (1 * cosh (↑x * tau s w) * cos (↑x * (↑i * (2 * π / ↑Numerics.grid))) - 0 * sinh (↑x * tau s w) * sin (↑x * (↑i * (2 * π / ↑Numerics.grid)))) + (∑ x ∈ Finset.range (terms s), |der (terms s) (chart s) x * ↑x ^ 2| * (|1 * cosh (↑x * tau s w)| + |0 * sinh (↑x * tau s w)|)) * (2 * π / ↑Numerics.grid) ^ 2 / 8 ≤ -delta s w
    --> n0 : 0 < Numerics.near s w 0;  n1 : 0 ≤ Numerics.near s w 1
    --> n2 : Numerics.near s w 2 + Numerics.near s w 1 * Numerics.near s w 3 ≤ π
    --> n3 : Numerics.near s w 0 ≤ cos (Numerics.near s w 2 + Numerics.near s w 1 * Numerics.near s w 3)
    --> n4 : Numerics.near s w 0 * cosh (Numerics.near s w 3) ≤ sinh (Numerics.near s w 3)
    --> n5 : ∀ i < Numerics.grid + 1, ∑ x ∈ Finset.range (terms s), chart s x * (-Numerics.near s w 1 * cosh (↑x * tau s w) * cos (↑x * (↑i * (2 * π / ↑Numerics.grid))) - 1 * sinh (↑x * tau s w) * sin (↑x * (↑i * (2 * π / ↑Numerics.grid)))) + (∑ x ∈ Finset.range (terms s), |chart s x * ↑x ^ 2| * (|-Numerics.near s w 1 * cosh (↑x * tau s w)| + |1 * sinh (↑x * tau s w)|)) * (2 * π / ↑Numerics.grid) ^ 2 / 8 ≤ Numerics.near s w 2
    --> n6 : ∀ i < Numerics.grid + 1, ∑ x ∈ Finset.range (terms s), chart s x * (-Numerics.near s w 1 * cosh (↑x * tau s w) * cos (↑x * (↑i * (2 * π / ↑Numerics.grid))) - -1 * sinh (↑x * tau s w) * sin (↑x * (↑i * (2 * π / ↑Numerics.grid)))) + (∑ x ∈ Finset.range (terms s), |chart s x * ↑x ^ 2| * (|-Numerics.near s w 1 * cosh (↑x * tau s w)| + |-1 * sinh (↑x * tau s w)|)) * (2 * π / ↑Numerics.grid) ^ 2 / 8 ≤ Numerics.near s w 2
    --> n7 : ∑ x ∈ Finset.range (terms s), |chart s x| * cosh (↑x * tau s w) ≤ 32
    have N : 0 < Numerics.grid := by norm_num [Numerics.grid]
    exact ⟨strip_of N a b c d e f g i n0 (near_of N n1 n2 n3 n4 n5 n6), n7⟩
  have hsl := fun i (hi : i < nodes s) => by
    --> i : ℕ;  hi : i < nodes s  ⊢ ?m.445 i hi
    have a := sl (nodes s - 1 - i) (by omega)
    --> a : Numerics.slices (nodes s - 1 - i) s < 2
    rw [Numerics.slices, if_pos (by omega), show nodes s - 1 - (nodes s - 1 - i) = i by omega] at a
    --> a : Numerics.slice s i < 2
    exact (show ∀ {x y : ℝ} {p : Prop} [Decidable p], x < 2 → x = (if p then y else 2) → p ∧ x = y by grind) a (slice_eq s rch i)
  have sR := (trial s).R_sym (C_sym s) (centre s)
  --> sR : Sym ((trial s).R (centre s))
  have sψ := (trial s).ψ_sym (C_sym s)
  --> sψ : Sym (trial s).ψ
  have S1 : sum3 (nodes s) (node s) (Numerics.W1 s) (fun x y z => (trial s).R (centre s) x y z * (trial s).ψ x y z) = ∑ i ∈ Finset.range (nodes s), Numerics.slices i s := by
    rw [sum3_eq _ _ _ (sR.mul sψ), ← Finset.sum_range_reflect]
    --> ⊢ ∑ j ∈ Finset.range (nodes s), ∑ j_1 ∈ Finset.range (nodes s), ∑ k ∈ Finset.range (nodes s), ↑(mult (nodes s - 1 - j) j_1 k) * (Numerics.W1 s (nodes s - 1 - j) * Numerics.W1 s j_1 * Numerics.W1 s k * ((trial s).R (centre s) (node s (nodes s - 1 - j)) (node s j_1) (node s k) * (trial s).ψ (node s (nodes s - 1 - j)) (node s j_1) (node s k))) = …
    refine Finset.sum_congr rfl fun i hi => ?_
    --> i : ℕ;  hi : i ∈ Finset.range (nodes s)
    --> ⊢ ∑ j ∈ Finset.range (nodes s), ∑ k ∈ Finset.range (nodes s), ↑(mult (nodes s - 1 - i) j k) * (Numerics.W1 s (nodes s - 1 - i) * Numerics.W1 s j * Numerics.W1 s k * ((trial s).R (centre s) (node s (nodes s - 1 - i)) (node s j) (node s k) * (trial s).ψ (node s (nodes s - 1 - i)) (node s j) (node s k))) = Numerics.slices i s
    have hi := Finset.mem_range.1 hi
    --> hi : i < nodes s
    rw [Numerics.slices, if_pos hi, (hsl _ (by omega)).2]
  refine (trial s).gap (s₂ := ∑ i ∈ Finset.range (nodes s), hint s 0 i) (s₃ := ∑ i ∈ Finset.range (nodes s), hint s 1 i) (K := fun i j k a b c => Numerics.J s i j k a b c)
    τ0.le (strip 1 one_lt_two).1 (tau0 s ▸ strip 0 two_pos).1 (strip 1 one_lt_two).2 (tau0 s ▸ strip 0 two_pos).2
    a0 aδ t1 (C_sym s) (by simpa only [trial, B1_eq] using dbl) c0 ζ0 h1 h2 h3 η0 rules hL.le hE.le ?_ ?_ ?_ rfl rfl rfl rfl ?_
  --> ⊢ (sum3 (nodes s) (node s) (fun i => weight s i * (trial s).κ (delta s 0) (node s i)) fun x y z => (trial s).R (centre s) x y z * (trial s).R (centre s) x y z) ≤ ∑ i ∈ Finset.range (nodes s), hint s 0 i
  · rw [W2_eq, sum3_eq _ _ _ (sR.mul sR)]
    --> ⊢ ∑ i ∈ Finset.range (nodes s), ∑ j ∈ Finset.range (nodes s), ∑ k ∈ Finset.range (nodes s), ↑(mult i j k) * (Numerics.W2 s i * Numerics.W2 s j * Numerics.W2 s k * ((trial s).R (centre s) (node s i) (node s j) (node s k) * (trial s).R (centre s) (node s i) (node s j) (node s k))) ≤ …
    exact Finset.sum_le_sum fun i hi => (hsl i (Finset.mem_range.1 hi)).1.1
  --> ⊢ ∑ i ∈ Finset.range (nodes s), hint s 1 i ≤ sum3 (nodes s) (node s) (fun i => weight s i * (1 - node s i) * (trial s).G (node s i)) fun x y z => vol ((trial s).g x) ((trial s).g y) ((trial s).g z) * ((trial s).ψ x y z * (trial s).ψ x y z)
  · rw [W1_eq, sum3_eq _ _ _ ((trial s).vol_sym.mul (sψ.mul sψ))]
    --> ⊢ … ≤ ∑ i ∈ Finset.range (nodes s), ∑ j ∈ Finset.range (nodes s), ∑ k ∈ Finset.range (nodes s), ↑(mult i j k) * (Numerics.W1 s i * Numerics.W1 s j * Numerics.W1 s k * (vol ((trial s).g (node s i)) ((trial s).g (node s j)) ((trial s).g (node s k)) * ((trial s).ψ (node s i) (node s j) (node s k) * (trial s).ψ (node s i) (node s j) (node s k))))
    exact Finset.sum_le_sum fun i hi => (hsl i (Finset.mem_range.1 hi)).1.2
  --> ⊢ ∀ (i j k a b c : Fin 3), Numerics.J s ↑i ↑j ↑k ↑a ↑b ↑c = ten (trial s).n (fun r q p => |(trial s).C r q p|) ((trial s).eB (tau s 1) (Numerics.near s 1 0) (delta s 1) i a) ((trial s).eB 0 (Numerics.near s 0 0) (delta s 0) j b) ((trial s).eB 0 (Numerics.near s 0 0) (delta s 0) k c)
  · intro i j k a b c
    --> i j k a b c : Fin 3
    have : ∀ r q, (if q ≤ r then Numerics.partB s r q i a else Numerics.partB s q r i a) = ∑ p ∈ Finset.range (rank s), |Numerics.C s r q p| * Numerics.eB s 1 i a p := fun r q => by
      --> r q : ℕ
      --> ⊢ (if q ≤ r then Numerics.partB s r q ↑i ↑a else Numerics.partB s q r ↑i ↑a) = ∑ p ∈ Finset.range (rank s), |Numerics.C s r q p| * Numerics.eB s 1 (↑i) (↑a) p
      split_ifs with l
      --> l : q ≤ r
      --> ⊢ Numerics.partB s r q ↑i ↑a = ∑ p ∈ Finset.range (rank s), |Numerics.C s r q p| * Numerics.eB s 1 (↑i) (↑a) p
      · rw [Numerics.partB, if_pos l]
      --> l : ¬q ≤ r
      --> ⊢ Numerics.partB s q r ↑i ↑a = ∑ p ∈ Finset.range (rank s), |Numerics.C s r q p| * Numerics.eB s 1 (↑i) (↑a) p
      · simp only [Numerics.partB, (not_le.1 l).le, if_true, (C_sym s q r _).1]
    simp only [Numerics.J, this, eB_eq, tau0, ten, trial_n, trial_C, Finset.sum_mul, mul_assoc]
  · have e : (4 * eta s) ^ (49 / 100 : ℝ) = exp (Numerics.knob s 3 * (49 / 100)) := by rw [exp_mul, eta]; congr 1; /-> ⊢ 4 * (rexp (Numerics.knob s 3) / 4) = rexp (Numerics.knob s 3) -/ ring
    have r : ∀ u v w, Numerics.resB s u v w = resB (3 * depth + |centre s|) u v w fun a b c => Numerics.J s 0 0 0 a b c :=
      fun u v w => by rw [← strength_eq]; /-> u v w : ℝ  ⊢ Numerics.resB s u v w = resB (3 * Numerics.strength + |centre s|) u v w fun a b c => Numerics.J s 0 0 0 ↑a ↑b ↑c -/ rfl
    have pt : ∀ P, Numerics.part s 0 P = part P |centre s| 1 (fun i j k a b c => Numerics.J s i j k a b c) ∧
        Numerics.part s 1 P = part P |centre s| 1 (fun i j k a b c => Numerics.J s j i k b a c) ∧
        Numerics.part s 2 P = part P |centre s| 1 (fun i j k a b c => Numerics.J s j k i b c a) := fun P => by simp [Numerics.part, part]
    rw [W1_eq, S1, e]
    simp only [Numerics.lehmann, r, pt, strength_eq, Nat.cast_one, one_div, gB_eq, tB_eq, tau0, ch_eq, show Numerics.vol = vol from rfl] at h
    push_cast at h
    simp only [Trial.GB, trial_a, trial_d, trial_p, c1_eq, Fin.val_zero]
    generalize part depth _ _ _ + part _ _ _ _ + part _ _ _ _ = M at h ⊢
    --> M : ℝ  ⊢ (long)
    linear_combination h

/-- With one more level under the adiabatic bound than asked for, the trial functions enclose the level. -/
theorem enclosure (F : Facts) {n : ℕ} (ht : trials = n + 1) (hc : cuts = n + 1) : LevelAtLeast IsScalar n lower ∧ ¬LevelAtLeast IsScalar n (upper (n + 1)) := by
  have gap := @lehmann F
  --> gap : ∀ {s : ℕ}, s < trials → ∀ {L E : ℝ}, L < centre s → centre s < E → Numerics.lehmann s L E < 0 → Gap L E
  have adi := hc ▸ adiabatic F
  --> adi : LevelAtLeast IsScalar (n + 1) ceiling
  obtain ⟨-, -, -, -, -, -, -, -, -, -, -, -, -, -, up, lo, -⟩ := F
  --> up : ∀ s < trials, upper s < centre s ∧ centre s < upper (s + 1) ∧ Numerics.lehmann s (upper s) (upper (s + 1)) < 0
  --> lo : trials = 0 ∨ lower < centre big ∧ centre big < ceiling ∧ Numerics.lehmann big lower ceiling < 0
  obtain ⟨a, b, c⟩ := lo.resolve_left (by omega)
  --> a : lower < centre big;  b : centre big < ceiling;  c : Numerics.lehmann big lower ceiling < 0
  have chain : ∀ s ≤ trials, Below s (upper s) := fun s => by
    --> s : ℕ  ⊢ s ≤ trials → Below s (upper s)
    induction s with
    --> ⊢ 0 ≤ trials → Below 0 (upper 0)
    | zero => exact fun _ => below_zero _
    --> ih : s ≤ trials → Below s (upper s)  ⊢ s + 1 ≤ trials → Below (s + 1) (upper (s + 1))
    | succ s ih => intro h; obtain ⟨a, b, c⟩ := up s h; /-> h : s + 1 ≤ trials;  a : upper s < centre s;  b : centre s < upper (s + 1);  c : Numerics.lehmann s (upper s) (upper (s + 1)) < 0 -/ exact (ih (by omega)).step (a.trans b) (gap h a b c)
  refine ⟨by_contra fun h => ?_, (below_iff _ _).1 (chain _ ht.ge)⟩
  --> h : ¬LevelAtLeast IsScalar n lower  ⊢ False
  exact (below_iff _ _).1 (((below_iff _ _).2 h).step (a.trans b) (gap (by unfold big; omega) a b c)) adi

end Efimov
end

theorem main : Facts → Claim (-0.00026459365826170702518658422652357644897984744921791331388031448541356165257485831183970271487638082038755775199) ∧ ¬Claim (-0.0002645936582617070251865842265235764489798474492179133138803144854135616525748583118397027148763808203875577295680) := fun F => by
  have h := Efimov.enclosure F (n := 1) rfl rfl
  simp only [Numerics.lower, Numerics.upper, Nat.reduceAdd, Nat.reduceEqDiff, if_false] at h
  exact h
```
